# Entropy of crossing-free straight-line graphs on the square grid: bounds proved in Lean

## Problem

Take an L by L square array of points. Let N(L) be the number of sets of straight segments between them, of any lengths and directions, in which no segment passes through a third point and no two segments cross. Segments may share an end. The number is the entropy per point: the limit of log N(L) / L², with the natural logarithm.

## Result

The exact value is between 3.2679 and 3.27193624. The gap is 0.12% of its size. The lower bound is probabilistic: some of the numerical facts use random numbers, and the proof shows that the chance of a false bound passing is at most 10⁻⁹.

## The claim in Lean 4

```lean
import Mathlib

namespace Problem

noncomputable section

abbrev Site := ℤ × ℤ

def square (L : ℕ) : Finset Site := Finset.Ico (0 : ℤ) L ×ˢ Finset.Ico (0 : ℤ) L

def point (x : Site) : ℝ × ℝ := (x.1, x.2)

/-- The straight line from `x` to `y`, without its ends. -/
def line (x y : Site) : Set (ℝ × ℝ) := openSegment ℝ (point x) (point y)

/-- No edge passes through a site or meets another edge, except at its ends. -/
def Plane {L : ℕ} (G : SimpleGraph (square L)) : Prop :=
  ∀ a b : square L, G.Adj a b → (∀ x : Site, point x ∉ line a b) ∧
    ∀ c d : square L, G.Adj c d → s(a, b) ≠ s(c, d) → Disjoint (line a b) (line c d)

def count (L : ℕ) : ℕ := Nat.card {G : SimpleGraph (square L) // Plane G}

end

end Problem

noncomputable def value : ℝ :=
  Filter.limsup (fun L : ℕ => Real.log (Problem.count L) / (L : ℝ) ^ 2) Filter.atTop

def Lower (b : ℝ) : Prop := b ≤ value

def Upper (b : ℝ) : Prop := value ≤ b
```

## Numerical facts for the lower bound

The proof assumes some finite numerical facts, as the proposition `Facts`, with their definitions in the namespace `Numerics`. They were checked in ball arithmetic by a generated program, which isn't shown.

Some assertions are random. `Passes d` says that those hold for a draw `d` of independent uniform numbers, whose law is `Chance.law`. Of them, `Facts` says only that they hold with probability above 10⁻⁹.

## Proof for the lower bound

Comments that start with `-->` or `/->` are Lean's own output: what is new in the first goal and its hypotheses before the next tactic, apart from very long entries. In them, … is a subterm that hasn't changed since that goal or hypothesis was last shown.

```lean
section -- Common.Geo


/-! Lattice geometry. Points are ordered by a generic linear form `X`.
The triangle above an edge is decided by the edges that *cover* it. -/

namespace Up
noncomputable section

abbrev V := ℤ × ℤ

def det (u w : V) : ℤ := u.1 * w.2 - u.2 * w.1

/-- A generic direction. -/
class Dir where
  θ : ℝ
  irr : Irrational θ

variable [Dir]

def X (v : V) : ℝ := v.1 + Dir.θ * v.2

@[simp] theorem X_add (u v : V) : X (u + v) = X u + X v := by simp [X]; /-> ⊢ ↑u.1 + ↑v.1 + Dir.θ * (↑u.2 + ↑v.2) = ↑u.1 + Dir.θ * ↑u.2 + (↑v.1 + Dir.θ * ↑v.2) -/ ring
@[simp] theorem X_sub (u v : V) : X (u - v) = X u - X v := by simp [X]; /-> ⊢ ↑u.1 - ↑v.1 + Dir.θ * (↑u.2 - ↑v.2) = ↑u.1 + Dir.θ * ↑u.2 - (↑v.1 + Dir.θ * ↑v.2) -/ ring
@[simp] theorem X_zero : X 0 = 0 := by simp [X]

theorem X_inj {u v : V} (h : X u = X v) : u = v := by
  unfold X at h
  --> h : ↑u.1 + Dir.θ * ↑u.2 = ↑v.1 + Dir.θ * ↑v.2
  have h2 : u.2 = v.2 := by
    by_contra hne
    --> hne : ¬u.2 = v.2  ⊢ False
    refine (Dir.irr.mul_intCast (sub_ne_zero.2 hne)).ne_int (v.1 - u.1) ?_
    --> ⊢ Dir.θ * ↑(u.2 - v.2) = ↑(v.1 - u.1)
    push_cast; /-> ⊢ Dir.θ * (↑u.2 - ↑v.2) = ↑v.1 - ↑u.1 -/ linarith
  rw [h2] at h
  --> h : ↑u.1 + Dir.θ * ↑v.2 = ↑v.1 + Dir.θ * ↑v.2
  exact Prod.ext (by exact_mod_cast add_right_cancel h) h2

def slp (s t : V) : ℝ := (t.2 - s.2) / (X t - X s)

/-- The height of `w` above the line through `s` and `t`. -/
def H (s t w : V) : ℝ := w.2 - s.2 - slp s t * (X w - X s)

theorem slp_mul (s t : V) : slp s t * (X t - X s) = t.2 - s.2 := by
  by_cases h : X t = X s
  --> h : X t = X s
  · simp [X_inj h]
  --> h : ¬X t = X s
  · exact div_mul_cancel₀ _ (sub_ne_zero.2 h)

@[simp] theorem H_left (s t : V) : H s t s = 0 := by simp [H]
@[simp] theorem H_right (s t : V) : H s t t = 0 := by simp [H, slp_mul]

theorem H_det (s t w : V) : (X t - X s) * H s t w = det (t - s) (w - s) := by
  have := slp_mul s t
  --> this : slp s t * (X t - X s) = ↑t.2 - ↑s.2
  simp only [H, det, X, Prod.fst_sub, Prod.snd_sub] at *
  --> this : slp s t * (↑t.1 + Dir.θ * ↑t.2 - (↑s.1 + Dir.θ * ↑s.2)) = ↑t.2 - ↑s.2
  --> ⊢ (↑t.1 + Dir.θ * ↑t.2 - (↑s.1 + Dir.θ * ↑s.2)) * (↑w.2 - ↑s.2 - slp s t * (↑w.1 + Dir.θ * ↑w.2 - (↑s.1 + Dir.θ * ↑s.2))) = ↑((t.1 - s.1) * (w.2 - s.2) - (t.2 - s.2) * (w.1 - s.1))
  push_cast
  --> ⊢ … = (↑t.1 - ↑s.1) * (↑w.2 - ↑s.2) - (↑t.2 - ↑s.2) * (↑w.1 - ↑s.1)
  linear_combination (-(w.1 + Dir.θ * w.2 - (s.1 + Dir.θ * s.2))) * this

theorem H_pos {s t w : V} (h : X s < X t) (d : det (t - s) (w - s) = 1) : 0 < H s t w := by
  have := H_det s t w
  --> this : (X t - X s) * H s t w = ↑(det (t - s) (w - s))
  rw [d] at this; push_cast at this; /-> this : (X t - X s) * H s t w = 1 -/ nlinarith

theorem H_neg {s t w : V} (h : X s < X t) (d : det (t - s) (w - s) = -1) : H s t w < 0 := by
  have := H_det s t w
  --> this : (X t - X s) * H s t w = ↑(det (t - s) (w - s))
  rw [d] at this; push_cast at this; /-> this : (X t - X s) * H s t w = -1 -/ nlinarith

/-- The edge `p q` is weakly below the edge `s t`, where both are present. -/
def Le (p q s t : V) : Prop :=
  ∀ w, X p ≤ X w → X w ≤ X q → X s ≤ X w → X w ≤ X t → H s t w ≤ H p q w

def Apex (p q z : V) : Prop := X p < X z ∧ X z < X q ∧ det (q - p) (z - p) = 1

/-- The edge `s t` passes between the edge `p q` and its apex. -/
def Cov (s t p q : V) : Prop :=
  X s ≤ X p ∧ X q ≤ X t ∧ H s t p ≤ 0 ∧ H s t q ≤ 0 ∧ ∃ z, Apex p q z ∧ 0 < H s t z

def Prim (s t : V) : Prop := X s < X t ∧ ∃ w, det (t - s) w = 1

variable {p q r s t s' t' z w a b : V}

theorem H_conv (h1 : X a ≤ X w) (h2 : X w ≤ X b) (ha : H s t a ≤ H p q a) (hb : H s t b ≤ H p q b) :
    H s t w ≤ H p q w := by
  unfold H at *
  --> ha : ↑a.2 - ↑s.2 - slp s t * (X a - X s) ≤ ↑a.2 - ↑p.2 - slp p q * (X a - X p)
  --> hb : ↑b.2 - ↑s.2 - slp s t * (X b - X s) ≤ ↑b.2 - ↑p.2 - slp p q * (X b - X p)
  --> ⊢ ↑w.2 - ↑s.2 - slp s t * (X w - X s) ≤ ↑w.2 - ↑p.2 - slp p q * (X w - X p)
  rcases le_total (slp s t) (slp p q) with h | h
  --> h : slp s t ≤ slp p q
  · nlinarith [mul_nonneg (sub_nonneg.2 h) (sub_nonneg.2 h1)]
  --> h : slp p q ≤ slp s t
  · nlinarith [mul_nonneg (sub_nonneg.2 h) (sub_nonneg.2 h2)]

theorem Le.below (h : Le p q s t) (hpq : X p < X q) (hw : w = p ∨ w = q) (h1 : X s ≤ X w)
    (h2 : X w ≤ X t) : H s t w ≤ 0 := by
  rcases hw with rfl | rfl
  --> h : Le w q s t;  hpq : X w < X q
  · simpa using h w le_rfl hpq.le h1 h2
  --> h : Le p w s t;  hpq : X p < X w
  · simpa using h w hpq.le le_rfl h1 h2

theorem Le.above (h : Le p q s t) (hst : X s < X t) (hw : w = s ∨ w = t) (h1 : X p ≤ X w)
    (h2 : X w ≤ X q) : 0 ≤ H p q w := by
  rcases hw with rfl | rfl
  --> h : Le p q w t;  hst : X w < X t
  · simpa using h w h1 h2 le_rfl hst.le
  --> h : Le p q s w;  hst : X s < X w
  · simpa using h w h1 h2 hst.le le_rfl

theorem le_of_ends (hb : ∀ w, w = p ∨ w = q → X s ≤ X w → X w ≤ X t → H s t w ≤ 0)
    (ha : ∀ w, w = s ∨ w = t → X p < X w → X w < X q → 0 ≤ H p q w) : Le p q s t := by
  have ha' : ∀ w, w = s ∨ w = t → X p ≤ X w → X w ≤ X q → 0 ≤ H p q w := by
    intro w hw h1 h2
    --> w : V;  hw : w = s ∨ w = t;  h1 : X p ≤ X w;  h2 : X w ≤ X q
    rcases h1.eq_or_lt with e | h1
    --> e : X p = X w
    · simp [X_inj e]
    --> h1 : X p < X w
    rcases h2.eq_or_lt with e | h2
    --> e : X w = X q
    · simp [X_inj e]
    --> h2 : X w < X q
    exact ha w hw h1 h2
  intro w h1 h2 h3 h4
  --> w : V;  h1 : X p ≤ X w;  h2 : X w ≤ X q;  h3 : X s ≤ X w;  h4 : X w ≤ X t  ⊢ H s t w ≤ H p q w
  obtain ⟨a, a1, a2⟩ : ∃ a, X a ≤ X w ∧ H s t a ≤ H p q a := by
    rcases le_total (X s) (X p) with h | h
    --> h : X s ≤ X p
    · exact ⟨p, h1, by simpa using hb p (.inl rfl) h (by linarith)⟩
    --> h : X p ≤ X s
    · exact ⟨s, h3, by simpa using ha' s (.inl rfl) h (by linarith)⟩
  rcases le_total (X q) (X t) with h | h
  --> h : X q ≤ X t
  · exact H_conv a1 h2 a2 (by simpa using hb q (.inr rfl) (by linarith) h)
  --> h : X t ≤ X q
  · exact H_conv a1 h4 a2 (by simpa using ha' t (.inr rfl) (by linarith) h)

theorem coords (d : det (q - p) (z - p) = 1) (w : V) : ∃ i j : ℤ,
    X w = X z + i * (X z - X p) + j * (X z - X q) ∧
    ∀ s t, H s t w = H s t z + i * (H s t z - H s t p) + j * (H s t z - H s t q) := by
  obtain ⟨i, j, h1, h2⟩ : ∃ i j : ℤ, w.1 = z.1 + i * (z.1 - p.1) + j * (z.1 - q.1) ∧
      w.2 = z.2 + i * (z.2 - p.2) + j * (z.2 - q.2) := by
    refine ⟨det (w - z) (z - q), det (z - p) (w - z), ?_, ?_⟩ <;>
      simp only [det, Prod.fst_sub, Prod.snd_sub] at *
    --> d : (q.1 - p.1) * (z.2 - p.2) - (q.2 - p.2) * (z.1 - p.1) = 1
    --> ⊢ w.1 = z.1 + ((w.1 - z.1) * (z.2 - q.2) - (w.2 - z.2) * (z.1 - q.1)) * (z.1 - p.1) + ((z.1 - p.1) * (w.2 - z.2) - (z.2 - p.2) * (w.1 - z.1)) * (z.1 - q.1)
    · linear_combination (z.1 - w.1) * d
    --> d : (q.1 - p.1) * (z.2 - p.2) - (q.2 - p.2) * (z.1 - p.1) = 1
    --> ⊢ w.2 = z.2 + ((w.1 - z.1) * (z.2 - q.2) - (w.2 - z.2) * (z.1 - q.1)) * (z.2 - p.2) + ((z.1 - p.1) * (w.2 - z.2) - (z.2 - p.2) * (w.1 - z.1)) * (z.2 - q.2)
    · linear_combination (z.2 - w.2) * d
  refine ⟨i, j, ?_, fun s t => ?_⟩ <;> simp only [H, X, h1, h2] <;> push_cast <;> ring

omit [Dir] in
theorem cone_aux {i j : ℤ} {a b c w e : ℝ} (h1 : a < b) (h2 : b < c) (h3 : a < w) (h4 : w < c)
    (hw : w = b + i * (b - a) + j * (b - c)) (he : 0 < e) (h : 0 ≤ e + i * e + j * e) :
    (0 : ℝ) ≤ i ∧ (0 : ℝ) ≤ j := by
  have h0 : (0 : ℝ) ≤ 1 + i + j := by by_contra! hc; /-> hc : 1 + ↑i + ↑j < 0  ⊢ False -/ nlinarith
  have key (k : ℤ) (hk : (k : ℝ) < 0) : (k : ℝ) ≤ -1 := by
    exact_mod_cast Int.le_sub_one_of_lt (by exact_mod_cast hk : k < 0)
  constructor <;> by_contra! hc <;> have := key _ hc
  --> hc : ↑i < 0;  this : ↑i ≤ -1  ⊢ False
  · have : (0 : ℝ) ≤ j := by linarith
    nlinarith
  --> hc : ↑j < 0;  this : ↑j ≤ -1  ⊢ False
  · have : (0 : ℝ) ≤ i := by linarith
    nlinarith

/-- The lattice points above an edge are in the cone above its apex. -/
theorem Apex.cone (hz : Apex p q z) (h1 : X p < X w) (h2 : X w < X q) (h : 0 ≤ H p q w)
    (hp : H s t p ≤ H s t z) (hq : H s t q ≤ H s t z) : H s t z ≤ H s t w := by
  obtain ⟨z1, z2, d⟩ := hz
  --> z1 : X p < X z;  z2 : X z < X q;  d : det (q - p) (z - p) = 1
  obtain ⟨i, j, hX, hH⟩ := coords d w
  --> i j : ℤ;  hX : X w = X z + ↑i * (X z - X p) + ↑j * (X z - X q)
  --> hH : ∀ (s t : V), H s t w = H s t z + ↑i * (H s t z - H s t p) + ↑j * (H s t z - H s t q)
  obtain ⟨hi, hj⟩ := cone_aux z1 z2 h1 h2 hX (H_pos (z1.trans z2) d) (by simpa [hH] using h)
  --> hi : 0 ≤ ↑i;  hj : 0 ≤ ↑j
  rw [hH]; /-> ⊢ H s t z ≤ H s t z + ↑i * (H s t z - H s t p) + ↑j * (H s t z - H s t q) -/ nlinarith

theorem Le.split (h : Le p q s t) (hz : Apex p q z) (hst : X s < X t) (hc : ¬ Cov s t p q) :
    Le p z s t ∧ Le z q s t := by
  have ⟨z1, z2, d⟩ := hz
  --> z1 : X p < X z;  z2 : X z < X q;  d : det (q - p) (z - p) = 1
  have hpq := z1.trans z2
  --> hpq : X p < X q
  have k1 (w) (hw : w = s ∨ w = t) (h1 : X p ≤ X w) (h2 : X w < X q) : 0 ≤ H p z w := by
    rcases h1.eq_or_lt with e | h1
    --> e : X p = X w
    · simp [X_inj e]
    --> h1 : X p < X w
    have : H p z q < 0 := H_neg z1 (by simp only [det, Prod.fst_sub, Prod.snd_sub] at *; /-> d : (q.1 - p.1) * (z.2 - p.2) - (q.2 - p.2) * (z.1 - p.1) = 1  ⊢ (z.1 - p.1) * (q.2 - p.2) - (z.2 - p.2) * (q.1 - p.1) = -1 -/ linarith)
    simpa using hz.cone (s := p) (t := z) h1 h2 (h.above hst hw h1.le h2.le) (by simp) (by simp [this.le])
  have k2 (w) (hw : w = s ∨ w = t) (h1 : X p < X w) (h2 : X w ≤ X q) : 0 ≤ H z q w := by
    rcases h2.eq_or_lt with e | h2
    --> e : X w = X q
    · simp [X_inj e]
    --> h2 : X w < X q
    have : H z q p < 0 := H_neg z2 (by simp only [det, Prod.fst_sub, Prod.snd_sub] at *; /-> d : (q.1 - p.1) * (z.2 - p.2) - (q.2 - p.2) * (z.1 - p.1) = 1  ⊢ (q.1 - z.1) * (p.2 - z.2) - (q.2 - z.2) * (p.1 - z.1) = -1 -/ linarith)
    simpa using hz.cone (s := z) (t := q) h1 h2 (h.above hst hw h1.le h2.le) (by simp [this.le]) (by simp)
  have k3 (h1 : X s ≤ X z) (h2 : X z ≤ X t) : H s t z ≤ 0 := by
    by_contra! hn
    --> hn : 0 < H s t z  ⊢ False
    have bp (e : X s ≤ X p) := h.below hpq (.inl rfl) e (by linarith)
    --> bp : X s ≤ X p → H s t p ≤ 0
    have bq (e : X q ≤ X t) := h.below hpq (.inr rfl) (by linarith) e
    --> bq : X q ≤ X t → H s t q ≤ 0
    have e1 : X s ≤ X p := by
      by_contra! e
      --> e : X p < X s  ⊢ False
      have a : H s t s ≤ H z q s := by simpa using k2 s (.inl rfl) e (by linarith)
      refine absurd (?_ : H s t z ≤ H z q z) (by simpa)
      --> ⊢ H s t z ≤ H z q z
      rcases le_total (X q) (X t) with c | c
      --> c : X q ≤ X t
      · exact H_conv h1 z2.le a (by simpa using bq c)
      --> c : X t ≤ X q
      · exact H_conv h1 h2 a (by simpa using k2 t (.inr rfl) (by linarith) c)
    have e2 : X q ≤ X t := by
      by_contra! e
      --> e : X t < X q  ⊢ False
      refine absurd (?_ : H s t z ≤ H p z z) (by simpa)
      --> ⊢ H s t z ≤ H p z z
      exact H_conv z1.le h2 (by simpa using bp e1) (by simpa using k1 t (.inr rfl) (by linarith) e)
    exact hc ⟨e1, e2, bp e1, bq e2, z, hz, hn⟩
  refine ⟨le_of_ends ?_ fun w hw h1 h2 => k1 w hw h1.le (h2.trans z2),
    le_of_ends ?_ fun w hw h1 h2 => k2 w hw (z1.trans h1) h2.le⟩ <;> rintro w (rfl | rfl)
  --> w : V;  h : Le w q s t;  hz : Apex w q z;  hc : ¬Cov s t w q;  z1 : X w < X z
  --> d : det (q - w) (z - w) = 1;  hpq : X w < X q
  --> k1 : ∀ (w_1 : V), w_1 = s ∨ w_1 = t → X w ≤ X w_1 → X w_1 < X q → 0 ≤ H w z w_1
  --> k2 : ∀ (w_1 : V), w_1 = s ∨ w_1 = t → X w < X w_1 → X w_1 ≤ X q → 0 ≤ H z q w_1
  --> ⊢ X s ≤ X w → X w ≤ X t → H s t w ≤ 0
  exacts [h.below hpq (.inl rfl), k3, k3, h.below hpq (.inr rfl)]

theorem Le.merge (h1 : Le p q s t) (h2 : Le q r s t) (hpq : X p < X q) (hqr : X q < X r)
    (hst : X s < X t) (d : det (q - p) (r - q) = 1) (hs : s ≠ q) (ht : t ≠ q) : Le p r s t := by
  refine le_of_ends ?_ fun w hw w1 w2 => ?_
  --> ⊢ ∀ (w : V), w = p ∨ w = r → X s ≤ X w → X w ≤ X t → H s t w ≤ 0
  · rintro w (rfl | rfl)
    --> w : V;  h1 : Le w q s t;  hpq : X w < X q;  d : det (q - w) (r - q) = 1
    exacts [h1.below hpq (.inl rfl), h2.below hqr (.inr rfl)]
  --> w : V;  hw : w = s ∨ w = t;  w1 : X p < X w;  w2 : X w < X r  ⊢ 0 ≤ H p r w
  by_contra! hn
  --> hn : H p r w < 0  ⊢ False
  simp only [det, Prod.fst_sub, Prod.snd_sub] at d
  --> d : (q.1 - p.1) * (r.2 - q.2) - (q.2 - p.2) * (r.1 - q.1) = 1
  obtain ⟨j, i, hX, hH⟩ := coords (p := r) (q := p) (z := q)
    (by simp only [det, Prod.fst_sub, Prod.snd_sub]; linarith) w
  --> j i : ℤ;  hX : X w = X q + ↑j * (X q - X r) + ↑i * (X q - X p)
  --> hH : ∀ (s t : V), H s t w = H s t q + ↑j * (H s t q - H s t r) + ↑i * (H s t q - H s t p)
  have a1 : H p r q < 0 := H_neg (hpq.trans hqr) (by simp only [det, Prod.fst_sub, Prod.snd_sub]; /-> ⊢ (r.1 - p.1) * (q.2 - p.2) - (r.2 - p.2) * (q.1 - p.1) = -1 -/ linarith)
  have a2 : 0 < H p q r := H_pos hpq (by simp only [det, Prod.fst_sub, Prod.snd_sub]; /-> ⊢ (q.1 - p.1) * (r.2 - p.2) - (q.2 - p.2) * (r.1 - p.1) = 1 -/ linarith)
  have a3 : 0 < H q r p := H_pos hqr (by simp only [det, Prod.fst_sub, Prod.snd_sub]; /-> ⊢ (r.1 - q.1) * (p.2 - q.2) - (r.2 - q.2) * (p.1 - q.1) = 1 -/ linarith)
  rw [hH, H_left, H_right] at hn
  --> hn : H p r q + ↑j * (H p r q - 0) + ↑i * (H p r q - 0) < 0
  obtain ⟨hi, hj⟩ := cone_aux (i := i) (j := j) hpq hqr w1 w2 (by linarith) (neg_pos.2 a1) (by linarith)
  --> hi : 0 ≤ ↑i;  hj : 0 ≤ ↑j
  suffices X w = X q by rcases hw with rfl | rfl; /-> this : X w = X q;  h1 : Le p q w t;  h2 : Le q r w t;  hst : X w < X t;  hs : w ≠ q -/ exacts [hs (X_inj this), ht (X_inj this)]
  rcases le_total (X w) (X q) with c | c
  --> c : X w ≤ X q
  · have := h1.above hst hw w1.le c
    --> this : 0 ≤ H p q w
    rw [hH, H_left, H_right] at this
    --> this : 0 ≤ 0 + ↑j * (0 - H p q r) + ↑i * (0 - 0)
    have e : (j : ℝ) = 0 := by nlinarith
    rw [e] at hX
    --> hX : X w = X q + 0 * (X q - X r) + ↑i * (X q - X p)
    exact c.antisymm (by nlinarith)
  --> c : X q ≤ X w
  · have := h2.above hst hw c w2.le
    --> this : 0 ≤ H q r w
    rw [hH, H_left, H_right] at this
    --> this : 0 ≤ 0 + ↑j * (0 - 0) + ↑i * (0 - H q r p)
    have e : (i : ℝ) = 0 := by nlinarith
    rw [e] at hX
    --> hX : X w = X q + ↑j * (X q - X r) + 0 * (X q - X p)
    exact c.antisymm' (by nlinarith)

theorem prim_mul {u v : V} {k : ℤ} (d : det v w = 1) (h : X v = k * X u) (hk : 0 ≤ k) : k = 1 := by
  obtain rfl : v = (k * u.1, k * u.2) := X_inj (by rw [h]; simp only [X]; push_cast; /-> ⊢ ↑k * (↑u.1 + Dir.θ * ↑u.2) = ↑k * ↑u.1 + Dir.θ * (↑k * ↑u.2) -/ ring)
  exact Int.eq_one_of_mul_eq_one_right (b := det u w) hk (by rw [← d]; simp only [det]; /-> ⊢ k * (u.1 * w.2 - u.2 * w.1) = k * u.1 * w.2 - k * u.2 * w.1 -/ ring)

/-- A cover parallel to an edge is that edge. -/
theorem Cov.eq (h : Cov s t p q) (hg : Prim s t) (e : H s t p = H s t q) : s = p ∧ t = q := by
  obtain ⟨h1, h2, h3, h4, z, ⟨z1, z2, d⟩, h5⟩ := h
  --> h1 : X s ≤ X p;  h2 : X q ≤ X t;  h3 : H s t p ≤ 0;  h4 : H s t q ≤ 0;  z : V;  h5 : 0 < H s t z
  --> z1 : X p < X z;  z2 : X z < X q;  d : det (q - p) (z - p) = 1
  have key (w) (hw : H s t w = 0) : ∃ k : ℤ, X w = X q + k * (X q - X p) := by
    obtain ⟨i, j, hX, hH⟩ := coords d w
    --> i j : ℤ;  hX : X w = X z + ↑i * (X z - X p) + ↑j * (X z - X q)
    --> hH : ∀ (s t : V), H s t w = H s t z + ↑i * (H s t z - H s t p) + ↑j * (H s t z - H s t q)
    rw [hH, e] at hw
    --> hw : H s t z + ↑i * (H s t z - H s t q) + ↑j * (H s t z - H s t q) = 0
    have a : (i + j : ℝ) < 0 := by by_contra! c; /-> c : 0 ≤ ↑i + ↑j  ⊢ False -/ nlinarith
    have b : -2 < (i + j : ℝ) := by by_contra! c; /-> c : ↑i + ↑j ≤ -2  ⊢ False -/ nlinarith
    norm_cast at a b
    --> a : i + j < 0;  b : Int.negSucc 1 < i + j
    obtain rfl : j = -1 - i := by omega
    exact ⟨i, by rw [hX]; push_cast; /-> ⊢ X z + ↑i * (X z - X p) + (-1 - ↑i) * (X z - X q) = X q + ↑i * (X q - X p) -/ ring⟩
  obtain ⟨i, hi⟩ := key s (by simp)
  --> i : ℤ;  hi : X s = X q + ↑i * (X q - X p)
  obtain ⟨j, hj⟩ := key t (by simp)
  --> j : ℤ;  hj : X t = X q + ↑j * (X q - X p)
  have a : (i : ℝ) ≤ -1 := by by_contra! c; /-> c : -1 < ↑i  ⊢ False -/ nlinarith
  have b : 0 ≤ (j : ℝ) := by by_contra! c; /-> c : ↑j < 0  ⊢ False -/ nlinarith
  norm_cast at a b
  --> a : i ≤ Int.negSucc 0;  b : 0 ≤ j
  obtain ⟨-, w, hw⟩ := hg
  --> w : V;  hw : det (t - s) w = 1
  have c : j - i = 1 := prim_mul (u := q - p) hw (by simp [hi, hj]; ring) (by omega)
  obtain rfl : i = -1 := by omega
  obtain rfl : j = 0 := by omega
  exact ⟨X_inj (by simp [hi]), X_inj (by simp [hj])⟩

omit [Dir] in
theorem wedge_aux {i j : ℤ} {a b c w p q z p' q' z' : ℝ} (h1 : a < b) (h2 : b < c) (h3 : c ≤ w)
    (hw : w = b + i * (b - a) + j * (b - c)) (g1 : q < p) (g2 : p ≤ 0) (g3 : 0 < z)
    (g : 0 ≤ z + i * (z - p) + j * (z - q)) (f1 : p' < q') (f2 : q' ≤ 0) (f3 : 0 < z')
    (f : z' + i * (z' - p') + j * (z' - q') ≤ 0) : False := by
  rcases le_or_gt 0 (i + j) with k | k
  --> k : 0 ≤ i + j
  · have k : (0 : ℝ) ≤ i + j := by exact_mod_cast k
    have hi : (0 : ℝ) ≤ i := by by_contra! c; /-> h2 : b < c✝;  h3 : c✝ ≤ w;  hw : w = b + ↑i * (b - a) + ↑j * (b - c✝);  c : ↑i < 0  ⊢ False -/ nlinarith
    nlinarith [mul_nonneg hi (sub_pos.2 f1).le, mul_nonneg k (by linarith : 0 ≤ z' - q')]
  --> k : i + j < 0
  · have k : (0 : ℝ) ≤ -1 - i - j := by exact_mod_cast (by omega : 0 ≤ -1 - i - j)
    have hi : (0 : ℝ) ≤ -1 - j := by by_contra! c; /-> h2 : b < c✝;  h3 : c✝ ≤ w;  hw : w = b + ↑i * (b - a) + ↑j * (b - c✝);  c : -1 - ↑j < 0  ⊢ False -/ nlinarith
    nlinarith [mul_nonneg hi (sub_pos.2 g1).le, mul_nonneg k (by linarith : 0 ≤ z - p)]

/-- An edge between an edge and its cover is a cover too. -/
theorem Cov.between (h : Cov s' t' p q) (l1 : Le p q s t) (l2 : Le s t s' t') (hst : X s < X t)
    (hs : X s < X q) (ht : X p < X t) : Cov s t p q ∧
      (H s' t' p < H s' t' q → H s t p ≤ H s t q) ∧ (H s' t' q < H s' t' p → H s t q ≤ H s t p) := by
  obtain ⟨h1, h2, h3, h4, z, hz, h5⟩ := h
  --> h1 : X s' ≤ X p;  h2 : X q ≤ X t';  h3 : H s' t' p ≤ 0;  h4 : H s' t' q ≤ 0;  z : V;  hz : Apex p q z
  --> h5 : 0 < H s' t' z
  have ⟨z1, z2, d⟩ := hz
  --> z1 : X p < X z;  z2 : X z < X q;  d : det (q - p) (z - p) = 1
  have hpq := z1.trans z2
  --> hpq : X p < X q
  have hst' : X s' < X t' := by linarith
  have key (w) (hw : w = s ∨ w = t) (w1 : X p < X w) (w2 : X w < X q) : False := by
    have := hz.cone w1 w2 (l1.above hst hw w1.le w2.le) (h3.trans h5.le) (h4.trans h5.le)
    --> this : H s' t' z ≤ H s' t' w
    linarith [l2.below hst hw (by linarith) (by linarith)]
  have e1 : X s ≤ X p := not_lt.1 fun c => key s (.inl rfl) c hs
  have e2 : X q ≤ X t := not_lt.1 fun c => key t (.inr rfl) ht c
  have e3 := l1.below hpq (.inl rfl) e1 ht.le
  --> e3 : H s t p ≤ 0
  have e4 := l1.below hpq (.inr rfl) hs.le e2
  --> e4 : H s t q ≤ 0
  have e5 := h5.trans_le (l2 z (by linarith) (by linarith) (by linarith) (by linarith))
  --> e5 : 0 < H s t z
  refine ⟨⟨e1, e2, e3, e4, z, hz, e5⟩, fun c => not_lt.1 fun n => ?_, fun c => not_lt.1 fun n => ?_⟩
  --> c : H s' t' p < H s' t' q;  n : H s t q < H s t p  ⊢ False
  · obtain ⟨w, w1, w2, w3⟩ : ∃ w, X q ≤ X w ∧ 0 ≤ H s t w ∧ H s' t' w ≤ 0 := by
      rcases le_total (X t) (X t') with k | k
      --> k : X t ≤ X t'
      · exact ⟨t, e2, by simp, l2.below hst (.inr rfl) (by linarith) k⟩
      --> k : X t' ≤ X t
      · exact ⟨t', h2, l2.above hst' (.inr rfl) (by linarith) k, by simp⟩
    obtain ⟨i, j, hX, hH⟩ := coords d w
    --> i j : ℤ;  hX : X w = X z + ↑i * (X z - X p) + ↑j * (X z - X q)
    --> hH : ∀ (s t : V), H s t w = H s t z + ↑i * (H s t z - H s t p) + ↑j * (H s t z - H s t q)
    exact wedge_aux z1 z2 w1 hX n e3 e5 (hH _ _ ▸ w2) c h4 h5 (hH _ _ ▸ w3)
  --> c : H s' t' q < H s' t' p;  n : H s t p < H s t q  ⊢ False
  · obtain ⟨w, w1, w2, w3⟩ : ∃ w, X w ≤ X p ∧ 0 ≤ H s t w ∧ H s' t' w ≤ 0 := by
      rcases le_total (X s') (X s) with k | k
      --> k : X s' ≤ X s
      · exact ⟨s, e1, by simp, l2.below hst (.inl rfl) k (by linarith)⟩
      --> k : X s ≤ X s'
      · exact ⟨s', h1, l2.above hst' (.inl rfl) k (by linarith), by simp⟩
    obtain ⟨i, j, hX, hH⟩ := coords d w
    --> i j : ℤ;  hX : X w = X z + ↑i * (X z - X p) + ↑j * (X z - X q)
    --> hH : ∀ (s t : V), H s t w = H s t z + ↑i * (H s t z - H s t p) + ↑j * (H s t z - H s t q)
    rw [hH] at w2 w3
    --> w3 : H s' t' z + ↑i * (H s' t' z - H s' t' p) + ↑j * (H s' t' z - H s' t' q) ≤ 0
    --> w2 : 0 ≤ H s t z + ↑i * (H s t z - H s t p) + ↑j * (H s t z - H s t q)
    exact wedge_aux (i := j) (j := i) (neg_lt_neg z2) (neg_lt_neg z1) (neg_le_neg w1) (by linarith)
      n e4 e5 (by linarith) c h3 h5 (by linarith)

/-- Two consecutive edges that dip below a common cover are two sides of a triangle. -/
theorem Cov.frame (hu : Cov s t p q) (hv : Cov s t q r) (cu : H s t q < H s t p)
    (cv : H s t q < H s t r) : det (q - p) (r - q) = 1 ∧ Cov s t p r := by
  obtain ⟨u1, -, u3, -, y, ⟨y1, y2, dy⟩, u5⟩ := hu
  --> u1 : X s ≤ X p;  u3 : H s t p ≤ 0;  y : V;  u5 : 0 < H s t y;  y1 : X p < X y;  y2 : X y < X q
  --> dy : det (q - p) (y - p) = 1
  obtain ⟨-, v2, -, v4, z, ⟨z1, z2, dz⟩, v5⟩ := hv
  --> v2 : X r ≤ X t;  v4 : H s t r ≤ 0;  z : V;  v5 : 0 < H s t z;  z1 : X q < X z;  z2 : X z < X r
  --> dz : det (r - q) (z - q) = 1
  have aux {i j : ℤ} {a b c w p q z r : ℝ} (h1 : a < b) (h2 : b < c) (h3 : c < w) (h4 : w - c ≤ c - a)
      (hw : w = b + i * (b - a) + j * (b - c)) (g1 : q < p) (g2 : p ≤ 0) (g3 : 0 < z) (g4 : q < r)
      (g5 : r ≤ 0) (g : r = z + i * (z - p) + j * (z - q)) : j = -1 ∧ 0 ≤ i := by
    have k : (0 : ℝ) ≤ i + j := by
      by_contra! k
      --> k : ↑i + ↑j < 0  ⊢ False
      have k : (0 : ℝ) ≤ -1 - i - j := by norm_cast at k ⊢; /-> k : i + j < 0  ⊢ 0 ≤ Int.negSucc 0 - i - j -/ omega
      have hi : (0 : ℝ) ≤ -1 - j := by by_contra! c; /-> h2 : b < c✝;  h3 : c✝ < w;  h4 : w - c✝ ≤ c✝ - a;  hw : w = b + ↑i * (b - a) + ↑j * (b - c✝);  c : -1 - ↑j < 0  ⊢ False -/ nlinarith
      nlinarith [mul_nonneg hi (sub_pos.2 g1).le, mul_nonneg k (by linarith : 0 ≤ z - p)]
    have hj : (0 : ℝ) ≤ -1 - j := by
      by_contra! c
      --> h2 : b < c✝;  h3 : c✝ < w;  h4 : w - c✝ ≤ c✝ - a;  hw : w = b + ↑i * (b - a) + ↑j * (b - c✝)
      --> c : -1 - ↑j < 0  ⊢ False
      have c : (0 : ℝ) ≤ j := by norm_cast at c ⊢; /-> c : Int.negSucc 0 - j < 0  ⊢ 0 ≤ j -/ omega
      nlinarith [mul_nonneg c (sub_pos.2 g1).le, mul_nonneg k (by linarith : 0 ≤ z - p)]
    have e1 : (-2 : ℝ) < j := by
      by_contra! n
      --> n : ↑j ≤ -2  ⊢ False
      nlinarith [mul_nonneg k (sub_pos.2 h1).le, mul_nonneg (sub_nonneg.2 n) (by linarith : 0 ≤ c - a)]
    norm_cast at k hj e1
    --> k : 0 ≤ i + j;  hj : 0 ≤ Int.negSucc 0 - j;  e1 : Int.negSucc 1 < j
    omega
  have fin (x : V) (hx : x = p + r - q) (d : det (q - p) (r - q) = 1) (h : 0 < H s t x) :
      det (q - p) (r - q) = 1 ∧ Cov s t p r := by
    subst hx
    --> h : 0 < H s t (p + r - q)
    refine ⟨d, u1, v2, u3, v4, _, ⟨by simp; linarith, by simp; linarith, ?_⟩, h⟩
    --> ⊢ det (r - p) (p + r - q - p) = 1
    simp only [det, Prod.fst_sub, Prod.snd_sub, Prod.fst_add, Prod.snd_add] at d ⊢; /-> d : (q.1 - p.1) * (r.2 - q.2) - (q.2 - p.2) * (r.1 - q.1) = 1  ⊢ (r.1 - p.1) * (p.2 + r.2 - q.2 - p.2) - (r.2 - p.2) * (p.1 + r.1 - q.1 - p.1) = 1 -/ linarith
  rcases le_total (X r - X q) (X q - X p) with c | c
  --> c : X r - X q ≤ X q - X p
  · obtain ⟨i, j, hX, hH⟩ := coords dy r
    --> i j : ℤ;  hX : X r = X y + ↑i * (X y - X p) + ↑j * (X y - X q)
    --> hH : ∀ (s t : V), H s t r = H s t y + ↑i * (H s t y - H s t p) + ↑j * (H s t y - H s t q)
    obtain ⟨rfl, hi⟩ := aux y1 y2 (z1.trans z2) c hX cu u3 u5 cv v4 (hH s t)
    --> hi : 0 ≤ i;  hX : X r = X y + ↑i * (X y - X p) + ↑(-1) * (X y - X q)
    --> hH : ∀ (s t : V), H s t r = H s t y + ↑i * (H s t y - H s t p) + ↑(-1) * (H s t y - H s t q)
    obtain rfl := prim_mul (u := y - p) dz (by simp [hX]; ring) hi
    --> hi : 0 ≤ 1;  hX : X r = X y + ↑1 * (X y - X p) + ↑(-1) * (X y - X q)
    --> hH : ∀ (s t : V), H s t r = H s t y + ↑1 * (H s t y - H s t p) + ↑(-1) * (H s t y - H s t q)
    have e : y = p + r - q := X_inj (by simp [hX]; /-> ⊢ X y = X p + (X y + (X y - X p) + (X q - X y)) - X q -/ ring)
    refine fin y e ?_ u5
    --> ⊢ det (q - p) (r - q) = 1
    simp only [e, det, Prod.fst_sub, Prod.snd_sub, Prod.fst_add, Prod.snd_add] at dy ⊢; /-> dy : (q.1 - p.1) * (p.2 + r.2 - q.2 - p.2) - (q.2 - p.2) * (p.1 + r.1 - q.1 - p.1) = 1  ⊢ (q.1 - p.1) * (r.2 - q.2) - (q.2 - p.2) * (r.1 - q.1) = 1 -/ linarith
  --> c : X q - X p ≤ X r - X q
  · obtain ⟨j, i, hX, hH⟩ := coords dz p
    --> j i : ℤ;  hX : X p = X z + ↑j * (X z - X q) + ↑i * (X z - X r)
    --> hH : ∀ (s t : V), H s t p = H s t z + ↑j * (H s t z - H s t q) + ↑i * (H s t z - H s t r)
    obtain ⟨rfl, hi⟩ := aux (i := i) (j := j) (neg_lt_neg z2) (neg_lt_neg z1) (neg_lt_neg (y1.trans y2))
      (by linarith) (by linarith) cv v4 v5 cu u3 (by linarith [hH s t])
    --> hi : 0 ≤ i;  hX : X p = X z + ↑(-1) * (X z - X q) + ↑i * (X z - X r)
    --> hH : ∀ (s t : V), H s t p = H s t z + ↑(-1) * (H s t z - H s t q) + ↑i * (H s t z - H s t r)
    obtain rfl := prim_mul (u := r - z) dy (by simp [hX]; ring) hi
    --> hi : 0 ≤ 1;  hX : X p = X z + ↑(-1) * (X z - X q) + ↑1 * (X z - X r)
    --> hH : ∀ (s t : V), H s t p = H s t z + ↑(-1) * (H s t z - H s t q) + ↑1 * (H s t z - H s t r)
    have e : z = p + r - q := X_inj (by simp [hX]; /-> ⊢ X z = X q + (X z - X r) + X r - X q -/ ring)
    refine fin z e ?_ v5
    --> ⊢ det (q - p) (r - q) = 1
    simp only [e, det, Prod.fst_sub, Prod.snd_sub, Prod.fst_add, Prod.snd_add] at dz ⊢; /-> dz : (r.1 - q.1) * (p.2 + r.2 - q.2 - q.2) - (r.2 - q.2) * (p.1 + r.1 - q.1 - q.1) = 1  ⊢ (q.1 - p.1) * (r.2 - q.2) - (q.2 - p.2) * (r.1 - q.1) = 1 -/ linarith

theorem Prim.apex (h : Prim p q) : ∃ z, Apex p q z := by
  obtain ⟨h, w, d⟩ := h
  --> h : X p < X q;  w : V;  d : det (q - p) w = 1
  obtain ⟨k, ⟨k1, k2⟩, -⟩ := existsUnique_add_zsmul_mem_Ico (sub_pos.2 h) (X w) 0
  --> k : ℤ;  k1 : 0 ≤ X w + k • (X q - X p);  k2 : X w + k • (X q - X p) < 0 + (X q - X p)
  let z : V := p + w + (k * (q.1 - p.1), k * (q.2 - p.2))
  have e : X z = X p + (X w + k • (X q - X p)) := by simp [z, X]; /-> ⊢ ↑p.1 + ↑w.1 + ↑k * (↑q.1 - ↑p.1) + Dir.θ * (↑p.2 + ↑w.2 + ↑k * (↑q.2 - ↑p.2)) = ↑p.1 + Dir.θ * ↑p.2 + (↑w.1 + Dir.θ * ↑w.2 + ↑k * (↑q.1 + Dir.θ * ↑q.2 - (↑p.1 + Dir.θ * ↑p.2))) -/ ring
  have dz : det (q - p) (z - p) = 1 := by rw [← d]; simp [det, z]; /-> ⊢ (q.1 - p.1) * (p.2 + w.2 + k * (q.2 - p.2) - p.2) - (q.2 - p.2) * (p.1 + w.1 + k * (q.1 - p.1) - p.1) = (q.1 - p.1) * w.2 - (q.2 - p.2) * w.1 -/ ring
  refine ⟨z, lt_of_le_of_ne (by linarith) fun c => ?_, by linarith, dz⟩
  --> c : X p = X z  ⊢ False
  simp [← X_inj c, det] at dz

/-! The link with `Problem.line`. -/

theorem prim_of_line (h : X p < X q) (n : ∀ x, Problem.point x ∉ Problem.line p q) : Prim p q := by
  have hg : 0 < Int.gcd (q.1 - p.1) (q.2 - p.2) := by
    rw [Int.gcd_pos_iff]; by_contra! c
    --> c : q.1 - p.1 = 0 ∧ q.2 - p.2 = 0  ⊢ False
    obtain rfl : p = q := Prod.ext (by omega) (by omega)
    simp at h
  obtain ⟨g, m, k, g0, c, e1, e2⟩ := Int.exists_gcd_one' hg
  --> g : ℕ;  m k : ℤ;  g0 : 0 < g;  c : m.gcd k = 1;  e1 : q.1 - p.1 = m * ↑g;  e2 : q.2 - p.2 = k * ↑g
  obtain rfl | g1 : g = 1 ∨ 1 < g := by omega
  · obtain ⟨a, b, c⟩ := Int.isCoprime_iff_gcd_eq_one.2 c
    --> a b : ℤ;  c : a * m + b * k = 1
    exact ⟨h, (-b, a), by simp [det, e1, e2]; /-> ⊢ m * a + k * b = 1 -/ linarith⟩
  have g1 : (1 : ℝ) < g := by exact_mod_cast g1
  have e1 : (q.1 : ℝ) = p.1 + m * g := by exact_mod_cast (by omega : q.1 = p.1 + m * g)
  have e2 : (q.2 : ℝ) = p.2 + k * g := by exact_mod_cast (by omega : q.2 = p.2 + k * g)
  refine (n (p + (m, k)) ⟨1 - (g : ℝ)⁻¹, (g : ℝ)⁻¹, sub_pos.2 (inv_lt_one_of_one_lt₀ g1), by positivity,
    by ring, ?_⟩).elim
  --> ⊢ (1 - (↑g)⁻¹) • Problem.point p + (↑g)⁻¹ • Problem.point q = Problem.point (p + (m, k))
  simp [Problem.point, e1, e2]
  --> ⊢ (1 - (↑g)⁻¹) * ↑p.1 + (↑g)⁻¹ * (↑p.1 + ↑m * ↑g) = ↑p.1 + ↑m ∧ (1 - (↑g)⁻¹) * ↑p.2 + (↑g)⁻¹ * (↑p.2 + ↑k * ↑g) = ↑p.2 + ↑k
  constructor <;> field_simp <;> ring

theorem mem_line {x y : ℝ} (h1 : X p < x) (h2 : x < X q) (hy : y = p.2 + slp p q * (x - X p)) :
    (x - Dir.θ * y, y) ∈ Problem.line p q := by
  obtain ⟨a, b, ha, hb, e, rfl⟩ := Ioo_subset_openSegment ⟨h1, h2⟩
  --> a b : ℝ;  ha : 0 < a;  hb : 0 < b;  e : a + b = 1;  h1 : X p < a • X p + b • X q
  --> h2 : a • X p + b • X q < X q;  hy : y = ↑p.2 + slp p q * (a • X p + b • X q - X p)
  --> ⊢ (a • X p + b • X q - Dir.θ * y, y) ∈ Problem.line p q
  refine ⟨a, b, ha, hb, e, ?_⟩
  --> ⊢ a • Problem.point p + b • Problem.point q = (a • X p + b • X q - Dir.θ * y, y)
  obtain rfl : a = 1 - b := by linarith
  --> ⊢ (1 - b) • Problem.point p + b • Problem.point q = ((1 - b) • X p + b • X q - Dir.θ * y, y)
  obtain rfl : y = (1 - b) * p.2 + b * q.2 := by
    simp only [smul_eq_mul] at hy
    --> hy : y = ↑p.2 + slp p q * ((1 - b) * X p + b * X q - X p)
    linear_combination hy + b * slp_mul p q
  --> ⊢ … = ((1 - b) • X p + b • X q - Dir.θ * ((1 - b) * ↑p.2 + b * ↑q.2), (1 - b) * ↑p.2 + b * ↑q.2)
  simp [Problem.point, X]; /-> ⊢ (1 - b) * ↑p.1 + b * ↑q.1 = (1 - b) * (↑p.1 + Dir.θ * ↑p.2) + b * (↑q.1 + Dir.θ * ↑q.2) - Dir.θ * ((1 - b) * ↑p.2 + b * ↑q.2) -/ ring

theorem le_total_of_disjoint (h : Disjoint (Problem.line p q) (Problem.line s t)) :
    Le p q s t ∨ Le s t p q := by
  by_contra! n
  --> n : ¬Le p q s t ∧ ¬Le s t p q  ⊢ False
  simp only [Le, not_forall, not_le] at n
  --> n : (∃ x, ∃ (_ : X p ≤ X x) (_ : X x ≤ X q) (_ : X s ≤ X x) (_ : X x ≤ X t), H p q x < H s t x) ∧ ∃ x, ∃ (_ : X s ≤ X x) (_ : X x ≤ X t) (_ : X p ≤ X x) (_ : X x ≤ X q), H s t x < H p q x
  obtain ⟨⟨a, a1, a2, a3, a4, a5⟩, b, b1, b2, b3, b4, b5⟩ := n
  --> a : V;  a1 : X p ≤ X a;  a2 : X a ≤ X q;  a3 : X s ≤ X a;  a4 : X a ≤ X t;  a5 : H p q a < H s t a
  --> b : V;  b1 : X s ≤ X b;  b2 : X b ≤ X t;  b3 : X p ≤ X b;  b4 : X b ≤ X q;  b5 : H s t b < H p q b
  obtain ⟨i, j, hi, hj, e, z⟩ := Ioo_subset_openSegment ⟨sub_neg.2 a5, sub_pos.2 b5⟩
  --> i j : ℝ;  hi : 0 < i;  hj : 0 < j;  e : i + j = 1
  --> z : i • (H p q a - H s t a) + j • (H p q b - H s t b) = 0
  obtain rfl : i = 1 - j := by linarith
  have ne : X a ≠ X b := fun c => by rw [X_inj c] at a5; /-> a5 : H p q b < H s t b;  c : X a = X b -/ linarith
  have bt : (X a < X a + j * (X b - X a) ∧ X a + j * (X b - X a) < X b) ∨
      (X b < X a + j * (X b - X a) ∧ X a + j * (X b - X a) < X a) := by
    rcases ne.lt_or_gt with c | c
    --> c : X a < X b
    · exact .inl ⟨by nlinarith, by nlinarith⟩
    --> c : X b < X a
    · exact .inr ⟨by nlinarith, by nlinarith⟩
  refine Set.disjoint_left.1 h (mem_line (x := X a + j * (X b - X a)) ?_ ?_ rfl) (mem_line ?_ ?_ ?_)
  --> ⊢ X p < X a + j * (X b - X a)
  iterate 4 rcases bt with c | c <;> linarith [c.1, c.2]
  --> ⊢ ↑p.2 + slp p q * (X a + j * (X b - X a) - X p) = ↑s.2 + slp s t * (X a + j * (X b - X a) - X s)
  simp only [H, smul_eq_mul] at z
  --> z : (1 - j) * (↑a.2 - ↑p.2 - slp p q * (X a - X p) - (↑a.2 - ↑s.2 - slp s t * (X a - X s))) + j * (↑b.2 - ↑p.2 - slp p q * (X b - X p) - (↑b.2 - ↑s.2 - slp s t * (X b - X s))) = 0
  linarith

end
end Up

end

section -- Common.Count


/-! The number of plane graphs above a labelled front, and its recursions (for any schedule). -/

namespace Up
noncomputable section

/-- What is known of the triangle above an edge: nothing, or that its apex is to the right,
in the middle, to the left. -/
inductive Lab | A | R | M | L

abbrev Front := List (V × Lab)

@[simp] def tot : Front → V
  | [] => 0
  | e :: F => e.1 + tot F

@[simp] theorem tot_append (α β : Front) : tot (α ++ β) = tot α + tot β := by
  induction α <;> simp [*, add_assoc]

/-- The number of triangles between a front and its chord. -/
@[simp] def area : Front → ℤ
  | [] => 0
  | e :: F => det e.1 (tot F) + area F

@[simp] theorem area_append (α β : Front) : area (α ++ β) = area α + area β + det (tot α) (tot β) := by
  induction α <;> simp [*, det]; ring

abbrev Gr := Finset (V × V)

def dbl (e : V × V) (T : Finset Gr) : Finset Gr := T ∪ T.image (insert e)

theorem card_dbl (e T) : (dbl e T).card ≤ 2 * T.card :=
  (Finset.card_union_le _ _).trans (by have := T.card_image_le (f := insert e); /-> this : (Finset.image (insert e) T).card ≤ T.card  ⊢ T.card + (Finset.image (insert e) T).card ≤ 2 * T.card -/ omega)

theorem mem_dbl {e T} {G : Gr} (h : G.erase e ∈ T) : G ∈ dbl e T := by
  by_cases c : e ∈ G
  --> c : e ∈ G
  · exact Finset.mem_union_right _ (Finset.mem_image.2 ⟨_, h, Finset.insert_erase c⟩)
  --> c : e ∉ G
  · exact Finset.mem_union_left _ (by rwa [Finset.erase_eq_of_notMem c] at h)

variable [Dir]

def Has (G : Gr) (p q : V) : Lab → Prop
  | .A => True
  | .R => ∃ s t, (s, t) ∈ G ∧ Cov s t p q ∧ H s t q < H s t p
  | .L => ∃ s t, (s, t) ∈ G ∧ Cov s t p q ∧ H s t p < H s t q
  | .M => ∀ s t, (s, t) ∈ G → ¬ Cov s t p q

structure Ok (G : Gr) (p q : V) (c : Lab) : Prop where
  lt : X p < X q
  nm : (p, q) ∉ G
  le : ∀ s t, (s, t) ∈ G → Le p q s t
  has : Has G p q c

def Fits (G : Gr) : V → Front → Prop
  | _, [] => True
  | p, e :: F => Ok G p (p + e.1) e.2 ∧ Fits G (p + e.1) F

/-- A top edge `P Q`, and the edges that are allowed below it. -/
structure Box where
  P : V
  Q : V
  U : Gr
  prim : ∀ s t, (s, t) ∈ U → Prim s t
  rng : ∀ s t, (s, t) ∈ U → X P ≤ X s ∧ X t ≤ X Q
  top : ∀ s t, (s, t) ∈ U → Le P Q s t → (s, t) = (P, Q)

structure Good (B : Box) (F : Front) (G : Gr) : Prop where
  sub : G ⊆ B.U
  top : (B.P, B.Q) ∈ G
  nc : ∀ p q s t, (p, q) ∈ G → (s, t) ∈ G → Le p q s t ∨ Le s t p q
  fin : B.P + tot F = B.Q
  fits : Fits G B.P F

def Fr (a b : V) : Prop := 0 < X a ∧ 0 < X b ∧ det a b = 1

variable {G G' : Gr} {B : Box} {F α β μ μ' : Front} {p q r a b v : V} {c : Lab}

theorem fits_append : Fits G p (α ++ β) ↔ Fits G p α ∧ Fits G (p + tot α) β := by
  induction α generalizing p <;> simp [*, Fits, add_assoc, and_assoc]

theorem Fits.pos (h : Fits G p F) : 0 ≤ X (tot F) ∧ (F ≠ [] → 0 < X (tot F)) := by
  induction F generalizing p with
  --> h : Fits G p []  ⊢ 0 ≤ X (tot []) ∧ ([] ≠ [] → 0 < X (tot []))
  | nil => simp
  --> e : V × Lab;  F : List (V × Lab)
  --> ih : ∀ {p : V}, Fits G p F → 0 ≤ X (tot F) ∧ (F ≠ [] → 0 < X (tot F));  h : Fits G p (e :: F)
  --> ⊢ 0 ≤ X (tot (e :: F)) ∧ (e :: F ≠ [] → 0 < X (tot (e :: F)))
  | cons e F ih => have := h.1.lt; have := (ih h.2).1; simp at *; /-> this✝ : 0 ≤ X (tot F);  ih : ∀ (a b : ℤ), Fits G (a, b) F → 0 ≤ X (tot F) ∧ (¬F = [] → 0 < X (tot F));  this : 0 < X e.1  ⊢ 0 ≤ X e.1 + X (tot F) ∧ 0 < X e.1 + X (tot F) -/ constructor <;> linarith

theorem Fits.mono (h : Fits G p F) (hs : G' ⊆ G)
    (hr : ∀ s t, (s, t) ∈ G → (s, t) ∉ G' → X t ≤ X p ∨ X p + X (tot F) ≤ X s) : Fits G' p F := by
  induction F generalizing p with
  --> h : Fits G p [];  hr : ∀ (s t : V), (s, t) ∈ G → (s, t) ∉ G' → X t ≤ X p ∨ X p + X (tot []) ≤ X s
  --> ⊢ Fits G' p []
  | nil => trivial
  | cons e F ih =>
    --> e : V × Lab;  F : List (V × Lab)
    --> ih : ∀ {p : V}, Fits G p F → (∀ (s t : V), (s, t) ∈ G → (s, t) ∉ G' → X t ≤ X p ∨ X p + X (tot F) ≤ X s) → Fits G' p F
    --> h : Fits G p (e :: F)
    --> hr : ∀ (s t : V), (s, t) ∈ G → (s, t) ∉ G' → X t ≤ X p ∨ X p + X (tot (e :: F)) ≤ X s
    --> ⊢ Fits G' p (e :: F)
    obtain ⟨v, c⟩ := e
    --> v : V;  c : Lab;  h : Fits G p ((v, c) :: F)
    --> hr : ∀ (s t : V), (s, t) ∈ G → (s, t) ∉ G' → X t ≤ X p ∨ X p + X (tot ((v, c) :: F)) ≤ X s
    --> ⊢ Fits G' p ((v, c) :: F)
    obtain ⟨⟨h1, h2, h3, h4⟩, h⟩ := h
    --> h : Fits G (p + (v, c).1) F;  h1 : X p < X (p + (v, c).1);  h2 : (p, p + (v, c).1) ∉ G
    --> h3 : ∀ (s t : V), (s, t) ∈ G → Le p (p + (v, c).1) s t;  h4 : Has G p (p + (v, c).1) (v, c).2
    have := h.pos.1
    --> this : 0 ≤ X (tot F)
    have k (s t) (m : (s, t) ∈ G) (c : Cov s t p (p + v)) : (s, t) ∈ G' := by
      by_contra n
      --> n : (s, t) ∉ G'  ⊢ False
      obtain ⟨c1, c2, -⟩ := c
      --> c : Lab;  hr : ∀ (s t : V), (s, t) ∈ G → (s, t) ∉ G' → X t ≤ X p ∨ X p + X (tot ((v, c) :: F)) ≤ X s
      --> h : Fits G (p + (v, c).1) F;  h1 : X p < X (p + (v, c).1);  h2 : (p, p + (v, c).1) ∉ G
      --> h3 : ∀ (s t : V), (s, t) ∈ G → Le p (p + (v, c).1) s t;  h4 : Has G p (p + (v, c).1) (v, c).2
      --> c1 : X s ≤ X p;  c2 : X (p + v) ≤ X t
      rcases hr s t m n with k | k <;> simp only [tot, X_add] at * <;> linarith
    refine ⟨⟨h1, fun m => h2 (hs m), fun s t m => h3 s t (hs m), ?_⟩, ih h fun s t m n => ?_⟩
    --> ⊢ Has G' p (p + (v, c).1) (v, c).2
    · cases c
      --> hr : ∀ (s t : V), (s, t) ∈ G → (s, t) ∉ G' → X t ≤ X p ∨ X p + X (tot ((v, Lab.A) :: F)) ≤ X s
      --> h : Fits G (p + (v, Lab.A).1) F;  h1 : X p < X (p + (v, Lab.A).1);  h2 : (p, p + (v, Lab.A).1) ∉ G
      --> h3 : ∀ (s t : V), (s, t) ∈ G → Le p (p + (v, Lab.A).1) s t
      --> h4 : Has G p (p + (v, Lab.A).1) (v, Lab.A).2  ⊢ Has G' p (p + (v, Lab.A).1) (v, Lab.A).2
      · trivial
      --> hr : ∀ (s t : V), (s, t) ∈ G → (s, t) ∉ G' → X t ≤ X p ∨ X p + X (tot ((v, Lab.R) :: F)) ≤ X s
      --> h : Fits G (p + (v, Lab.R).1) F;  h1 : X p < X (p + (v, Lab.R).1);  h2 : (p, p + (v, Lab.R).1) ∉ G
      --> h3 : ∀ (s t : V), (s, t) ∈ G → Le p (p + (v, Lab.R).1) s t
      --> h4 : Has G p (p + (v, Lab.R).1) (v, Lab.R).2  ⊢ Has G' p (p + (v, Lab.R).1) (v, Lab.R).2
      · obtain ⟨s, t, m, c⟩ := h4; /-> s t : V;  m : (s, t) ∈ G;  c : Cov s t p (p + (v, Lab.R).1) ∧ H s t (p + (v, Lab.R).1) < H s t p -/ exact ⟨s, t, k s t m c.1, c⟩
      --> hr : ∀ (s t : V), (s, t) ∈ G → (s, t) ∉ G' → X t ≤ X p ∨ X p + X (tot ((v, Lab.M) :: F)) ≤ X s
      --> h : Fits G (p + (v, Lab.M).1) F;  h1 : X p < X (p + (v, Lab.M).1);  h2 : (p, p + (v, Lab.M).1) ∉ G
      --> h3 : ∀ (s t : V), (s, t) ∈ G → Le p (p + (v, Lab.M).1) s t
      --> h4 : Has G p (p + (v, Lab.M).1) (v, Lab.M).2  ⊢ Has G' p (p + (v, Lab.M).1) (v, Lab.M).2
      · exact fun s t m => h4 s t (hs m)
      --> hr : ∀ (s t : V), (s, t) ∈ G → (s, t) ∉ G' → X t ≤ X p ∨ X p + X (tot ((v, Lab.L) :: F)) ≤ X s
      --> h : Fits G (p + (v, Lab.L).1) F;  h1 : X p < X (p + (v, Lab.L).1);  h2 : (p, p + (v, Lab.L).1) ∉ G
      --> h3 : ∀ (s t : V), (s, t) ∈ G → Le p (p + (v, Lab.L).1) s t
      --> h4 : Has G p (p + (v, Lab.L).1) (v, Lab.L).2  ⊢ Has G' p (p + (v, Lab.L).1) (v, Lab.L).2
      · obtain ⟨s, t, m, c⟩ := h4; /-> s t : V;  m : (s, t) ∈ G;  c : Cov s t p (p + (v, Lab.L).1) ∧ H s t p < H s t (p + (v, Lab.L).1) -/ exact ⟨s, t, k s t m c.1, c⟩
    --> s t : V;  m : (s, t) ∈ G;  n : (s, t) ∉ G'
    --> ⊢ X t ≤ X (p + (v, c).1) ∨ X (p + (v, c).1) + X (tot F) ≤ X s
    · refine (hr s t m n).imp ?_ ?_ <;> intro k <;> simp only [tot, X_add] at * <;> linarith

theorem Good.at (h : Good B (α ++ β) G) : Fits G (B.P + tot α) β := (fits_append.1 h.fits).2

theorem Good.replace (h : Good B (α ++ (μ ++ β)) G) (ht : tot μ' = tot μ) (hs : G' ⊆ G)
    (hr : ∀ s t, (s, t) ∈ G → (s, t) ∉ G' → X (B.P + tot α) ≤ X s ∧ X t ≤ X (B.P + tot α + tot μ) ∧
      (X t - X s < X (tot μ) ∨ α ≠ [] ∨ β ≠ []))
    (hf : Fits G' (B.P + tot α) μ') : Good B (α ++ (μ' ++ β)) G' := by
  obtain ⟨h1, h2, h3, h4, h5⟩ := h
  --> h1 : G ⊆ B.U;  h2 : (B.P, B.Q) ∈ G
  --> h3 : ∀ (p q s t : V), (p, q) ∈ G → (s, t) ∈ G → Le p q s t ∨ Le s t p q
  --> h4 : B.P + tot (α ++ (μ ++ β)) = B.Q;  h5 : Fits G B.P (α ++ (μ ++ β))
  simp only [fits_append] at h5
  --> h5 : Fits G B.P α ∧ Fits G (B.P + tot α) μ ∧ Fits G (B.P + tot α + tot μ) β
  obtain ⟨fa, -, fb⟩ := h5
  --> fa : Fits G B.P α;  fb : Fits G (B.P + tot α + tot μ) β
  refine ⟨hs.trans h1, ?_, fun p q s t a b => h3 p q s t (hs a) (hs b), by simpa [ht] using h4, ?_⟩
  --> ⊢ (B.P, B.Q) ∈ G'
  · by_contra n
    --> n : (B.P, B.Q) ∉ G'  ⊢ False
    rcases (hr _ _ h2 n).2.2 with k | k | k <;> obtain ⟨k1, k2, -⟩ := hr _ _ h2 n <;>
      simp only [← h4, tot_append, X_add] at k k1 k2
    --> k : X B.P + (X (tot α) + (X (tot μ) + X (tot β))) - X B.P < X (tot μ);  k1 : X B.P + X (tot α) ≤ X B.P
    --> k2 : X B.P + (X (tot α) + (X (tot μ) + X (tot β))) ≤ X B.P + X (tot α) + X (tot μ)
    · linarith [fa.pos.1, fb.pos.1]
    --> k : α ≠ [];  k1 : X B.P + X (tot α) ≤ X B.P
    --> k2 : X B.P + (X (tot α) + (X (tot μ) + X (tot β))) ≤ X B.P + X (tot α) + X (tot μ)
    · linarith [fa.pos.2 k]
    --> k : β ≠ [];  k1 : X B.P + X (tot α) ≤ X B.P
    --> k2 : X B.P + (X (tot α) + (X (tot μ) + X (tot β))) ≤ X B.P + X (tot α) + X (tot μ)
    · linarith [fb.pos.2 k]
  --> ⊢ Fits G' B.P (α ++ (μ' ++ β))
  · simp only [fits_append, ht]
    --> ⊢ Fits G' B.P α ∧ Fits G' (B.P + tot α) μ' ∧ Fits G' (B.P + tot α + tot μ) β
    exact ⟨fa.mono hs fun s t m n => .inr (by simpa using (hr s t m n).1), hf,
      fb.mono hs fun s t m n => .inl (hr s t m n).2.1⟩

theorem Good.ne (h : Good B F G) (o : Ok G p q c) {s t} (m : (s, t) ∈ G) (k : Cov s t p q) :
    H s t p ≠ H s t q := fun e => by
  --> ⊢ False
  obtain ⟨rfl, rfl⟩ := k.eq (B.prim _ _ (h.sub m)) e
  --> o : Ok G s t c;  k : Cov s t s t;  e : H s t s = H s t t
  exact o.nm m

theorem Good.any (h : Good B (α ++ (v, .A) :: β) G) :
    Good B (α ++ (v, .R) :: β) G ∨ Good B (α ++ (v, .M) :: β) G ∨ Good B (α ++ (v, .L) :: β) G := by
  have o := h.at.1
  --> o : Ok G (B.P + tot α) (B.P + tot α + (v, Lab.A).1) (v, Lab.A).2
  have k (c) (hc : Has G (B.P + tot α) (B.P + tot α + v) c) : Good B (α ++ (v, c) :: β) G :=
    Good.replace (μ := [(v, .A)]) (μ' := [(v, c)]) h rfl subset_rfl (fun _ _ m n => (n m).elim)
      ⟨⟨o.lt, o.nm, o.le, hc⟩, trivial⟩
  by_cases n : Has G (B.P + tot α) (B.P + tot α + v) .M
  --> n : Has G (B.P + tot α) (B.P + tot α + v) Lab.M
  · exact .inr (.inl (k _ n))
  --> n : ¬Has G (B.P + tot α) (B.P + tot α + v) Lab.M
  simp only [Has, not_forall, not_not] at n
  --> n : ∃ x x_1, ∃ (_ : (x, x_1) ∈ G), Cov x x_1 (B.P + tot α) (B.P + tot α + v)
  obtain ⟨s, t, m, c⟩ := n
  --> s t : V;  m : (s, t) ∈ G;  c : Cov s t (B.P + tot α) (B.P + tot α + v)
  rcases (h.ne o m c).lt_or_gt with e | e
  --> e : H s t (B.P + tot α) < H s t (B.P + tot α + (v, Lab.A).1)
  exacts [.inr (.inr (k .L ⟨s, t, m, c, e⟩)), .inl (k .R ⟨s, t, m, c, e⟩)]

theorem Good.split (h : Good B (α ++ (a + b, .M) :: β) G) (f : Fr a b) (hp : B.P + tot α = p) :
    Good B (α ++ (b, .A) :: (a, .A) :: β) ((G.erase (p, p + b)).erase (p + b, p + b + a)) := by
  have o := h.at.1
  --> o : Ok G (B.P + tot α) (B.P + tot α + (a + b, Lab.M).1) (a + b, Lab.M).2
  obtain ⟨f1, f2, d⟩ := f
  --> f1 : 0 < X a;  f2 : 0 < X b;  d : det a b = 1
  simp only [hp, show p + (a + b) = p + b + a by abel] at o
  --> o : Ok G p (p + b + a) Lab.M
  have hz : Apex p (p + b + a) (p + b) := ⟨by simpa, by simpa, by simp [det] at d ⊢; /-> d : a.1 * b.2 - a.2 * b.1 = 1  ⊢ (p.1 + b.1 + a.1 - p.1) * b.2 - (p.2 + b.2 + a.2 - p.2) * b.1 = 1 -/ linarith⟩
  have k (s t) (m : (s, t) ∈ G) := (o.le s t m).split hz (B.prim _ _ (h.sub m)).1 (o.has s t m)
  --> k : ∀ (s t : V), (s, t) ∈ G → Le p (p + b) s t ∧ Le (p + b) (p + b + a) s t
  have hs : (G.erase (p, p + b)).erase (p + b, p + b + a) ⊆ G :=
    (Finset.erase_subset _ _).trans (Finset.erase_subset _ _)
  refine Good.replace (μ := [(a + b, .M)]) (μ' := [(b, .A), (a, .A)]) h (by simp [add_comm]) hs ?_ ?_ <;>
    rw [hp]
  --> ⊢ ∀ (s t : V), (s, t) ∈ G → (s, t) ∉ (Finset.erase G (p, p + b)).erase (p + b, p + b + a) → X p ≤ X s ∧ X t ≤ X (p + tot [(a + b, Lab.M)]) ∧ (X t - X s < X (tot [(a + b, Lab.M)]) ∨ α ≠ [] ∨ β ≠ [])
  · intro s t m n
    --> s t : V;  m : (s, t) ∈ G;  n : (s, t) ∉ (Finset.erase G (p, p + b)).erase (p + b, p + b + a)
    obtain e | e : (s, t) = (p, p + b) ∨ (s, t) = (p + b, p + b + a) := by
      simp only [Finset.mem_erase] at n; /-> n : ¬((s, t) ≠ (p + b, p + b + a) ∧ (s, t) ≠ (p, p + b) ∧ (s, t) ∈ G) -/ tauto
    all_goals cases e; simp [f1, f2, f1.le, f2.le]
    --> m : (p + b, p + b + a) ∈ G
    --> n : (p + b, p + b + a) ∉ (Finset.erase G (p, p + b)).erase (p + b, p + b + a)
    --> ⊢ X p + X b + X a ≤ X p + (X a + X b)
    linarith
  --> ⊢ Fits ((Finset.erase G (p, p + b)).erase (p + b, p + b + a)) p [(b, Lab.A), (a, Lab.A)]
  · exact ⟨⟨hz.1, by simp, fun s t m => (k s t (hs m)).1, trivial⟩,
      ⟨hz.2.1, by simp, fun s t m => (k s t (hs m)).2, trivial⟩, trivial⟩

theorem Good.vertex (h : Good B F G) (hu : Ok G p q .R) (hv : Ok G q r .L) :
    det (q - p) (r - q) = 1 ∧ (∃ s t, (s, t) ∈ G ∧ Cov s t p r) ∧ ∀ s t, (s, t) ∈ G → Le p r s t := by
  obtain ⟨s1, t1, m1, c1, e1⟩ := hu.has
  --> s1 t1 : V;  m1 : (s1, t1) ∈ G;  c1 : Cov s1 t1 p q;  e1 : H s1 t1 q < H s1 t1 p
  obtain ⟨s2, t2, m2, c2, e2⟩ := hv.has
  --> s2 t2 : V;  m2 : (s2, t2) ∈ G;  c2 : Cov s2 t2 q r;  e2 : H s2 t2 q < H s2 t2 r
  have lt {s t} (m : (s, t) ∈ G) := (B.prim _ _ (h.sub m)).1
  --> lt : ∀ {s t : V}, (s, t) ∈ G → X s < X t
  have n1 := e1.trans_le c1.2.2.1
  --> n1 : H s1 t1 q < 0
  have n2 := e2.trans_le c2.2.2.2.1
  --> n2 : H s2 t2 q < 0
  have a1 : X s1 < X q := c1.1.trans_lt hu.lt
  have b1 : X q < X t1 := c1.2.1.lt_of_ne fun e => by simp [X_inj e] at n1
  have a2 : X s2 < X q := c2.1.lt_of_ne fun e => by simp [X_inj e] at n2
  have b2 : X q < X t2 := hv.lt.trans_le c2.2.1
  have kL {s t} (m : (s, t) ∈ G) (l : Le s t s2 t2) (a : X s ≤ X q) (b : X q < X t) :
      Cov s t q r ∧ H s t q < H s t r := by
    obtain ⟨c, e, -⟩ := c2.between (hv.le s t m) l (lt m) (a.trans_lt hv.lt) b
    --> c : Cov s t q r;  e : H s2 t2 q < H s2 t2 r → H s t q ≤ H s t r
    exact ⟨c, (e e2).lt_of_ne (h.ne hv m c)⟩
  have kR {s t} (m : (s, t) ∈ G) (l : Le s t s1 t1) (a : X s < X q) (b : X q ≤ X t) :
      Cov s t p q ∧ H s t q < H s t p := by
    obtain ⟨c, -, e⟩ := c1.between (hu.le s t m) l (lt m) a (hu.lt.trans_le b)
    --> c : Cov s t p q;  e : H s1 t1 q < H s1 t1 p → H s t q ≤ H s t p
    exact ⟨c, (e e1).lt_of_ne' (h.ne hu m c)⟩
  obtain ⟨s, t, m, d, c⟩ : ∃ s t, (s, t) ∈ G ∧ det (q - p) (r - q) = 1 ∧ Cov s t p r := by
    rcases h.nc _ _ _ _ m1 m2 with l | l
    --> l : Le s1 t1 s2 t2
    · obtain ⟨c, e⟩ := kL m1 l a1.le b1; /-> c : Cov s1 t1 q r;  e : H s1 t1 q < H s1 t1 r -/ exact ⟨_, _, m1, c1.frame c e1 e⟩
    --> l : Le s2 t2 s1 t1
    · obtain ⟨c, e⟩ := kR m2 l a2 b2.le; /-> c : Cov s2 t2 p q;  e : H s2 t2 q < H s2 t2 p -/ exact ⟨_, _, m2, c.frame c2 e e2⟩
  refine ⟨d, ⟨s, t, m, c⟩, fun s t m => (hu.le s t m).merge (hv.le s t m) hu.lt hv.lt (lt m) d ?_ ?_⟩ <;>
    rintro rfl
  --> m✝ : (s✝, t✝) ∈ G;  c : Cov s✝ t✝ p r;  hu : Ok G p s Lab.R;  hv : Ok G s r Lab.L;  c1 : Cov s1 t1 p s
  --> e1 : H s1 t1 s < H s1 t1 p;  c2 : Cov s2 t2 s r;  e2 : H s2 t2 s < H s2 t2 r;  n1 : H s1 t1 s < 0
  --> n2 : H s2 t2 s < 0;  a1 : X s1 < X s;  b1 : X s < X t1;  a2 : X s2 < X s;  b2 : X s < X t2
  --> kL : ∀ {s_1 t : V}, (s_1, t) ∈ G → Le s_1 t s2 t2 → X s_1 ≤ X s → X s < X t → Cov s_1 t s r ∧ H s_1 t s < H s_1 t r
  --> kR : ∀ {s_1 t : V}, (s_1, t) ∈ G → Le s_1 t s1 t1 → X s_1 < X s → X s ≤ X t → Cov s_1 t p s ∧ H s_1 t s < H s_1 t p
  --> d : det (s - p) (r - s) = 1  ⊢ False
  · rcases h.nc _ _ _ _ m m2 with l | l
    --> l : Le s t s2 t2
    · obtain ⟨c, e⟩ := kL m l le_rfl (lt m); /-> c : Cov s t s r;  e : H s t s < H s t r -/ simpa using e.trans_le c.2.2.2.1
    --> l : Le s2 t2 s t
    · exact n2.not_ge (l.above (lt m) (.inl rfl) a2.le b2.le)
  --> m✝ : (s✝, t✝) ∈ G;  c : Cov s✝ t✝ p r;  hu : Ok G p t Lab.R;  hv : Ok G t r Lab.L;  c1 : Cov s1 t1 p t
  --> e1 : H s1 t1 t < H s1 t1 p;  c2 : Cov s2 t2 t r;  e2 : H s2 t2 t < H s2 t2 r;  n1 : H s1 t1 t < 0
  --> n2 : H s2 t2 t < 0;  a1 : X s1 < X t;  b1 : X t < X t1;  a2 : X s2 < X t;  b2 : X t < X t2
  --> kL : ∀ {s t_1 : V}, (s, t_1) ∈ G → Le s t_1 s2 t2 → X s ≤ X t → X t < X t_1 → Cov s t_1 t r ∧ H s t_1 t < H s t_1 r
  --> kR : ∀ {s t_1 : V}, (s, t_1) ∈ G → Le s t_1 s1 t1 → X s < X t → X t ≤ X t_1 → Cov s t_1 p t ∧ H s t_1 t < H s t_1 p
  --> d : det (t - p) (r - t) = 1  ⊢ False
  · rcases h.nc _ _ _ _ m m1 with l | l
    --> l : Le s t s1 t1
    · obtain ⟨c, e⟩ := kR m l (lt m) le_rfl; /-> c : Cov s t p t;  e : H s t t < H s t p -/ simpa using e.trans_le c.2.2.1
    --> l : Le s1 t1 s t
    · exact n1.not_ge (l.above (lt m) (.inr rfl) a1.le b1.le)

theorem Good.frame (h : Good B (α ++ (a, .R) :: (b, .L) :: β) G) : Fr a b := by
  obtain ⟨hu, hv, -⟩ := h.at
  --> hu : Ok G (B.P + tot α) (B.P + tot α + (a, Lab.R).1) (a, Lab.R).2
  --> hv : Ok G (B.P + tot α + (a, Lab.R).1) (B.P + tot α + (a, Lab.R).1 + (b, Lab.L).1) (b, Lab.L).2
  exact ⟨by simpa using hu.lt, by simpa using hv.lt, by simpa using (h.vertex hu hv).1⟩

theorem Good.merge (h : Good B (α ++ (a, .R) :: (b, .L) :: β) G) (ne : α ≠ [] ∨ β ≠ [])
    (hp : B.P + tot α = p) : Good B (α ++ (a + b, .A) :: β) (G.erase (p, p + (a + b))) ∧
      (Good B (α ++ (a + b, .M) :: β) (G.erase (p, p + (a + b))) → (p, p + (a + b)) ∈ G) := by
  obtain ⟨hu, hv, -⟩ := h.at
  --> hu : Ok G (B.P + tot α) (B.P + tot α + (a, Lab.R).1) (a, Lab.R).2
  --> hv : Ok G (B.P + tot α + (a, Lab.R).1) (B.P + tot α + (a, Lab.R).1 + (b, Lab.L).1) (b, Lab.L).2
  simp only [hp, add_assoc p] at hu hv
  --> hu : Ok G p (p + a) Lab.R;  hv : Ok G (p + a) (p + (a + b)) Lab.L
  obtain ⟨-, ⟨s, t, m, c⟩, l⟩ := h.vertex hu hv
  --> l : ∀ (s t : V), (s, t) ∈ G → Le p (p + (a + b)) s t;  s t : V;  m : (s, t) ∈ G
  --> c : Cov s t p (p + (a + b))
  constructor
  --> ⊢ Good B (α ++ (a + b, Lab.A) :: β) (Finset.erase G (p, p + (a + b)))
  · refine Good.replace (μ := [(a, .R), (b, .L)]) (μ' := [(a + b, .A)]) h (by simp)
      (Finset.erase_subset _ _) ?_ ?_ <;> rw [hp]
    --> ⊢ ∀ (s t : V), (s, t) ∈ G → (s, t) ∉ Finset.erase G (p, p + (a + b)) → X p ≤ X s ∧ X t ≤ X (p + tot [(a, Lab.R), (b, Lab.L)]) ∧ (X t - X s < X (tot [(a, Lab.R), (b, Lab.L)]) ∨ α ≠ [] ∨ β ≠ [])
    · intro s t m n
      --> m✝ : (s✝, t✝) ∈ G;  c : Cov s✝ t✝ p (p + (a + b));  n : (s, t) ∉ Finset.erase G (p, p + (a + b))
      have e : (s, t) = (p, p + (a + b)) := by simp only [Finset.mem_erase] at n; /-> n : ¬((s, t) ≠ (p, p + (a + b)) ∧ (s, t) ∈ G) -/ tauto
      cases e; /-> c : Cov s t p (p + (a + b));  m : (p, p + (a + b)) ∈ G;  n : (p, p + (a + b)) ∉ Finset.erase G (p, p + (a + b))  ⊢ X p ≤ X p ∧ X (p + (a + b)) ≤ … ∧ (X (p + (a + b)) - X p < X (tot [(a, Lab.R), (b, Lab.L)]) ∨ α ≠ [] ∨ β ≠ []) -/ simpa using ne
    --> ⊢ Fits (Finset.erase G (p, p + (a + b))) p [(a + b, Lab.A)]
    · exact ⟨⟨hu.lt.trans hv.lt, by simp, fun s t m => l s t (Finset.mem_of_mem_erase m), trivial⟩, trivial⟩
  --> ⊢ Good B (α ++ (a + b, Lab.M) :: β) (Finset.erase G (p, p + (a + b))) → (p, p + (a + b)) ∈ G
  · intro g
    --> g : Good B (α ++ (a + b, Lab.M) :: β) (Finset.erase G (p, p + (a + b)))
    by_contra n
    --> n : (p, p + (a + b)) ∉ G  ⊢ False
    have o := g.at.1
    --> o : Ok (Finset.erase G (p, p + (a + b))) (B.P + tot α) (B.P + tot α + (a + b, Lab.M).1) (a + b, Lab.M).2
    rw [Finset.erase_eq_of_notMem n, hp] at o
    --> o : Ok G p (p + (a + b, Lab.M).1) (a + b, Lab.M).2
    exact o.has s t m c

theorem Good.final (h : Good B [(a, .R), (b, .L)] G) : G = {(B.P, B.Q)} := by
  obtain ⟨hu, hv, -⟩ := h.fits
  --> hu : Ok G B.P (B.P + (a, Lab.R).1) (a, Lab.R).2
  --> hv : Ok G (B.P + (a, Lab.R).1) (B.P + (a, Lab.R).1 + (b, Lab.L).1) (b, Lab.L).2
  have e : B.P + a + b = B.Q := by simpa [add_assoc] using h.fin
  exact Finset.eq_singleton_iff_unique_mem.2
    ⟨h.top, fun g m => B.top _ _ (h.sub m) (e ▸ (h.vertex hu hv).2.2 _ _ m)⟩

theorem Good.left (h : Good B ((v, .L) :: β) G) : False := by
  obtain ⟨s, t, m, c, e⟩ := h.fits.1.has
  --> s t : V;  m : (s, t) ∈ G;  c : Cov s t B.P (B.P + (v, Lab.L).1)
  --> e : H s t B.P < H s t (B.P + (v, Lab.L).1)
  simpa [X_inj (c.1.antisymm (B.rng _ _ (h.sub m)).1)] using e.trans_le c.2.2.2.1

theorem Good.right (h : Good B (α ++ [(v, .R)]) G) : False := by
  obtain ⟨s, t, m, c, e⟩ := h.at.1.has
  --> s t : V;  m : (s, t) ∈ G;  c : Cov s t (B.P + tot α) (B.P + tot α + (v, Lab.R).1)
  --> e : H s t (B.P + tot α + (v, Lab.R).1) < H s t (B.P + tot α)
  simp only [show B.P + tot α + v = B.Q by simpa [add_assoc] using h.fin] at c e
  --> c : Cov s t (B.P + tot α) B.Q;  e : H s t B.Q < H s t (B.P + tot α)
  simpa [X_inj (c.2.1.antisymm (B.rng _ _ (h.sub m)).2)] using e.trans_le c.2.2.1

theorem Good.area_nonneg (h : Good B F G) : 0 ≤ area F := by
  suffices ∀ F p, Fits G p F → X B.P ≤ X p → p + tot F = B.Q → H B.P B.Q p * X (tot F) ≤ area F by
    --> this : ∀ (F : Front) (p : V), Fits G p F → X B.P ≤ X p → p + tot F = B.Q → H B.P B.Q p * X (tot F) ≤ ↑(area F)
    simpa using this F _ h.fits le_rfl h.fin
  intro F
  --> h : Good B F✝ G
  --> ⊢ ∀ (p : V), Fits G p F → X B.P ≤ X p → p + tot F = B.Q → H B.P B.Q p * X (tot F) ≤ ↑(area F)
  induction F with
  --> h : Good B F G
  --> ⊢ ∀ (p : V), Fits G p [] → X B.P ≤ X p → p + tot [] = B.Q → H B.P B.Q p * X (tot []) ≤ ↑(area [])
  | nil => simp
  | cons e F ih =>
    --> e : V × Lab;  F : List (V × Lab)
    --> ih : ∀ (p : V), Fits G p F → X B.P ≤ X p → p + tot F = B.Q → H B.P B.Q p * X (tot F) ≤ ↑(area F)
    --> ⊢ ∀ (p : V), Fits G p (e :: F) → X B.P ≤ X p → p + tot (e :: F) = B.Q → H B.P B.Q p * X (tot (e :: F)) ≤ ↑(area (e :: F))
    rintro p ⟨o, f⟩ hp hq
    --> p : V;  o : Ok G p (p + e.1) e.2;  f : Fits G (p + e.1) F;  hp : X B.P ≤ X p
    --> hq : p + tot (e :: F) = B.Q
    rw [tot, ← add_assoc] at hq
    --> hq : p + e.1 + tot F = B.Q
    have i := ih _ f (hp.trans o.lt.le) hq
    --> i : H B.P B.Q (p + e.1) * X (tot F) ≤ ↑(area F)
    have x : X (p + e.1) ≤ X B.Q := by rw [← hq]; /-> ⊢ X (p + e.1) ≤ X (p + e.1 + tot F) -/ simpa using f.pos.1
    have l := o.le _ _ h.top
    --> l : Le p (p + e.1) B.P B.Q
    have b1 := l.below o.lt (.inl rfl) hp (o.lt.le.trans x)
    --> b1 : H B.P B.Q p ≤ 0
    have b2 := l.below o.lt (.inr rfl) (hp.trans o.lt.le) x
    --> b2 : H B.P B.Q (p + e.1) ≤ 0
    have x : 0 < X e.1 := by simpa using o.lt
    have k (s t u w) : (det u w : ℝ) = X u * (H s t (p + u + w) - H s t (p + u)) -
        (H s t (p + u) - H s t p) * X w := by simp [H, X, det]; ring
    rw [area, Int.cast_add, k B.P B.Q, hq, H_right, tot, X_add]
    --> ⊢ H B.P B.Q p * (X e.1 + X (tot F)) ≤ X e.1 * (0 - H B.P B.Q (p + e.1)) - (H B.P B.Q (p + e.1) - H B.P B.Q p) * X (tot F) + ↑(area F)
    nlinarith

open Classical in
def Box.S (B : Box) (F : Front) : Finset Gr := B.U.powerset.filter (Good B F)

@[simp] theorem Box.mem_S : G ∈ B.S F ↔ Good B F G := by simpa [Box.S] using Good.sub

theorem Box.card_any : (B.S (α ++ (v, .A) :: β)).card ≤
    (B.S (α ++ (v, .R) :: β)).card + (B.S (α ++ (v, .M) :: β)).card + (B.S (α ++ (v, .L) :: β)).card := by
  grw [← Finset.card_union_le, ← Finset.card_union_le]
  --> ⊢ (B.S (α ++ (v, Lab.A) :: β)).card ≤ (B.S (α ++ (v, Lab.R) :: β) ∪ B.S (α ++ (v, Lab.M) :: β) ∪ B.S (α ++ (v, Lab.L) :: β)).card
  exact Finset.card_le_card fun G h => by simpa using (Box.mem_S.1 h).any

theorem Box.card_split (f : Fr a b) :
    (B.S (α ++ (a + b, .M) :: β)).card ≤ 2 * (2 * (B.S (α ++ (b, .A) :: (a, .A) :: β)).card) := by
  generalize hp : B.P + tot α = p
  --> p : V;  hp : B.P + tot α = p
  grw [← card_dbl (p + b, p + b + a), ← card_dbl (p, p + b)]
  --> ⊢ … ≤ (dbl (p, p + b) (dbl (p + b, p + b + a) …)).card
  exact Finset.card_le_card fun G h => mem_dbl (mem_dbl (Box.mem_S.2 ((Box.mem_S.1 h).split f hp)))

theorem Box.card_merge (ne : α ≠ [] ∨ β ≠ []) : (B.S (α ++ (a, .R) :: (b, .L) :: β)).card ≤
    2 * (B.S (α ++ (a + b, .R) :: β)).card + (B.S (α ++ (a + b, .M) :: β)).card +
      2 * (B.S (α ++ (a + b, .L) :: β)).card := by
  generalize hp : B.P + tot α = p
  --> p : V;  hp : B.P + tot α = p
  grw [← card_dbl (p, p + (a + b)), ← card_dbl (p, p + (a + b)),
    ← (B.S (α ++ (a + b, .M) :: β)).card_image_le (f := insert (p, p + (a + b))),
    ← Finset.card_union_le, ← Finset.card_union_le]
  --> ⊢ … ≤ (dbl (p, p + (a + b)) (B.S (α ++ (a + b, Lab.R) :: β)) ∪ Finset.image (insert (p, p + (a + b))) (B.S (α ++ (a + b, Lab.M) :: β)) ∪ dbl (p, p + (a + b)) (B.S (α ++ (a + b, Lab.L) :: β))).card
  refine Finset.card_le_card fun G h => ?_
  --> G : Gr;  h : G ∈ B.S (α ++ (a, Lab.R) :: (b, Lab.L) :: β)
  --> ⊢ G ∈ dbl (p, p + (a + b)) (B.S (α ++ (a + b, Lab.R) :: β)) ∪ Finset.image (insert (p, p + (a + b))) (B.S (α ++ (a + b, Lab.M) :: β)) ∪ dbl (p, p + (a + b)) (B.S (α ++ (a + b, Lab.L) :: β))
  obtain ⟨g, m⟩ := (Box.mem_S.1 h).merge ne hp
  --> g : Good B (α ++ (a + b, Lab.A) :: β) (Finset.erase G (p, p + (a + b)))
  --> m : Good B (α ++ (a + b, Lab.M) :: β) (Finset.erase G (p, p + (a + b))) → (p, p + (a + b)) ∈ G
  simp only [Finset.mem_union, Finset.mem_image]
  --> ⊢ (G ∈ … ∨ ∃ a_1 ∈ B.S (α ++ (a + b, Lab.M) :: β), insert (p, p + (a + b)) a_1 = G) ∨ G ∈ …
  rcases g.any with g | g | g
  --> g : Good B (α ++ (a + b, Lab.R) :: β) (Finset.erase G (p, p + (a + b)))
  exacts [.inl (.inl (mem_dbl (Box.mem_S.2 g))), .inl (.inr ⟨_, Box.mem_S.2 g, Finset.insert_erase (m g)⟩),
    .inr (mem_dbl (Box.mem_S.2 g))]

/-- `Z F` is the weighted number of ways to reduce the front `F` to the single edge `g`,
with weight `xM` for a split and `xL` for a merge. -/
structure Sys (xM xL : ℝ) (g : V) (Z : Front → ℝ) : Prop where
  nonneg F : 0 ≤ Z F
  supp F : Z F ≠ 0 → tot F = g ∧ 0 ≤ area F
  any α β v : Z (α ++ (v, .A) :: β) ≤ Z (α ++ (v, .R) :: β) + Z (α ++ (v, .M) :: β) + Z (α ++ (v, .L) :: β)
  split α β a b : Fr a b → Z (α ++ (a + b, .M) :: β) ≤ xM * Z (α ++ (b, .A) :: (a, .A) :: β)
  merge α β a b : α ≠ [] ∨ β ≠ [] → Z (α ++ (a, .R) :: (b, .L) :: β) ≤
    xL * (Z (α ++ (a + b, .R) :: β) + Z (α ++ (a + b, .M) :: β) / 2 + Z (α ++ (a + b, .L) :: β))
  dead α β a b : ¬ Fr a b → Z (α ++ (a, .R) :: (b, .L) :: β) = 0
  left β v : Z ((v, .L) :: β) = 0
  right α v : Z (α ++ [(v, .R)]) = 0
  final a b : Z [(a, .R), (b, .L)] ≤ 1

def gauge (y z : ℝ) (F : Front) : ℝ := Real.exp (y * (area F - 1) + z * (F.length - 2))

theorem Box.sys (B : Box) (y z : ℝ) :
    Sys (4 * Real.exp (y - z)) (2 * Real.exp (y + z)) (B.Q - B.P) fun F => (B.S F).card * gauge y z F := by
  have gp (F) : 0 < gauge y z F := Real.exp_pos _
  have zero {F} (h : ∀ G, ¬ Good B F G) : (B.S F).card * gauge y z F = 0 := by
    simp [Finset.eq_empty_iff_forall_notMem, h]
  have lab (α β v c) : gauge y z (α ++ (v, c) :: β) = gauge y z (α ++ (v, .A) :: β) := by simp [gauge]
  refine ⟨fun F => by positivity [gp F], fun F h => ?_, fun α β v => ?_, fun α β a b f => ?_,
    fun α β a b ne => ?_, fun α β a b n => zero fun G h => n h.frame, fun β v => zero fun G h => h.left,
    fun α v => zero fun G h => h.right, fun a b => ?_⟩
  --> F : Front;  h : ↑(B.S F).card * gauge y z F ≠ 0  ⊢ tot F = B.Q - B.P ∧ 0 ≤ area F
  · by_contra n
    --> n : ¬(tot F = B.Q - B.P ∧ 0 ≤ area F)  ⊢ False
    exact h (zero fun G h => n ⟨by simp [← h.fin], h.area_nonneg⟩)
  --> α β : List (V × Lab);  v : V
  --> ⊢ ↑(B.S (α ++ (v, Lab.A) :: β)).card * gauge y z (α ++ (v, Lab.A) :: β) ≤ ↑(B.S (α ++ (v, Lab.R) :: β)).card * gauge y z (α ++ (v, Lab.R) :: β) + ↑(B.S (α ++ (v, Lab.M) :: β)).card * gauge y z (α ++ (v, Lab.M) :: β) + ↑(B.S (α ++ (v, Lab.L) :: β)).card * gauge y z (α ++ (v, Lab.L) :: β)
  · rw [lab _ _ _ .R, lab _ _ _ .M, lab _ _ _ .L, ← add_mul, ← add_mul]
    --> ⊢ … ≤ (↑(B.S (α ++ (v, Lab.R) :: β)).card + ↑(B.S (α ++ (v, Lab.M) :: β)).card + ↑(B.S (α ++ (v, Lab.L) :: β)).card) * gauge y z (α ++ (v, Lab.A) :: β)
    exact mul_le_mul_of_nonneg_right (mod_cast B.card_any) (gp _).le
  --> α β : List (V × Lab);  a b : V;  f : Fr a b
  --> ⊢ ↑(B.S (α ++ (a + b, Lab.M) :: β)).card * gauge y z (α ++ (a + b, Lab.M) :: β) ≤ 4 * Real.exp (y - z) * (↑(B.S (α ++ (b, Lab.A) :: (a, Lab.A) :: β)).card * gauge y z (α ++ (b, Lab.A) :: (a, Lab.A) :: β))
  · have d : (det a b : ℝ) = 1 := mod_cast f.2.2
    refine (mul_le_mul_of_nonneg_right (Nat.cast_le.2 (B.card_split f)) (gp _).le).trans_eq ?_
    --> ⊢ ↑(2 * (2 * …)) * gauge y z (α ++ (a + b, Lab.M) :: β) = 4 * Real.exp (y - z) * (↑(B.S …).card * gauge y z (α ++ (b, Lab.A) :: (a, Lab.A) :: β))
    have : gauge y z (α ++ (a + b, .M) :: β) = .exp (y - z) * gauge y z (α ++ (b, .A) :: (a, .A) :: β) := by
      simp [gauge, ← Real.exp_add, det] at d ⊢; /-> d : ↑a.1 * ↑b.2 - ↑a.2 * ↑b.1 = 1  ⊢ (long) -/ linear_combination y * d
    rw [this]; push_cast; /-> ⊢ 2 * (2 * …) * (Real.exp (y - z) * …) = 4 * Real.exp (y - z) * (↑(B.S (α ++ (b, Lab.A) :: (a, Lab.A) :: β)).card * gauge y z (α ++ (b, Lab.A) :: (a, Lab.A) :: β)) -/ ring
  --> α β : List (V × Lab);  a b : V;  ne : α ≠ [] ∨ β ≠ []
  --> ⊢ ↑(B.S (α ++ (a, Lab.R) :: (b, Lab.L) :: β)).card * gauge y z (α ++ (a, Lab.R) :: (b, Lab.L) :: β) ≤ 2 * Real.exp (y + z) * (↑(B.S (α ++ (a + b, Lab.R) :: β)).card * gauge y z (α ++ (a + b, Lab.R) :: β) + ↑(B.S (α ++ (a + b, Lab.M) :: β)).card * gauge y z (α ++ (a + b, Lab.M) :: β) / 2 + ↑(B.S (α ++ (a + b, Lab.L) :: β)).card * gauge y z (α ++ (a + b, Lab.L) :: β))
  · by_cases f : Fr a b
    swap
    --> f : ¬Fr a b
    · rw [zero fun G h => f h.frame]; unfold gauge; /-> ⊢ 0 ≤ 2 * Real.exp (y + z) * (… * Real.exp (y * (↑(area (α ++ (a + b, Lab.R) :: β)) - 1) + z * (↑(List.length (α ++ (a + b, Lab.R) :: β)) - 2)) + … * Real.exp (y * (↑(area (α ++ (a + b, Lab.M) :: β)) - 1) + z * (↑(List.length (α ++ (a + b, Lab.M) :: β)) - 2)) / 2 + … * Real.exp (y * (↑(area (α ++ (a + b, Lab.L) :: β)) - 1) + z * (↑(List.length (α ++ (a + b, Lab.L) :: β)) - 2))) -/ positivity
    --> f : Fr a b
    have d : (det a b : ℝ) = 1 := mod_cast f.2.2
    refine (mul_le_mul_of_nonneg_right (Nat.cast_le.2 (B.card_merge ne)) (gp _).le).trans_eq ?_
    --> ⊢ ↑(2 * … + … + 2 * …) * gauge y z (α ++ (a, Lab.R) :: (b, Lab.L) :: β) = 2 * Real.exp (y + z) * (↑(B.S (α ++ (a + b, Lab.R) :: β)).card * gauge y z (α ++ (a + b, Lab.R) :: β) + ↑(B.S (α ++ (a + b, Lab.M) :: β)).card * gauge y z (α ++ (a + b, Lab.M) :: β) / 2 + ↑(B.S (α ++ (a + b, Lab.L) :: β)).card * …)
    have : gauge y z (α ++ (a, .R) :: (b, .L) :: β) = .exp (y + z) * gauge y z (α ++ (a + b, .A) :: β) := by
      simp [gauge, ← Real.exp_add, det] at d ⊢; linear_combination y * d
    rw [this, lab _ _ _ .R, lab _ _ _ .M, lab _ _ _ .L]; push_cast; /-> ⊢ (2 * … + … + 2 * …) * (Real.exp (y + z) * gauge y z (α ++ (a + b, Lab.A) :: β)) = 2 * Real.exp (y + z) * (↑(B.S (α ++ (a + b, Lab.R) :: β)).card * gauge y z (α ++ (a + b, Lab.A) :: β) + ↑(B.S (α ++ (a + b, Lab.M) :: β)).card * gauge y z (α ++ (a + b, Lab.A) :: β) / 2 + ↑(B.S (α ++ (a + b, Lab.L) :: β)).card * gauge y z (α ++ (a + b, Lab.A) :: β)) -/ ring
  --> a b : V  ⊢ ↑(B.S [(a, Lab.R), (b, Lab.L)]).card * gauge y z [(a, Lab.R), (b, Lab.L)] ≤ 1
  · by_cases f : Fr a b
    swap
    --> f : ¬Fr a b
    · rw [zero (F := [_, _]) fun G h => f (Good.frame (α := []) h)]; /-> ⊢ 0 ≤ 1 -/ positivity
    --> f : Fr a b
    have : (B.S [(a, .R), (b, .L)]).card ≤ 1 := Finset.card_le_one.2 fun G h G' h' =>
      (Box.mem_S.1 h).final.trans (Box.mem_S.1 h').final.symm
    simpa [gauge, f.2.2, show det b 0 = 0 by simp [det]]

end
end Up

end

section -- Common.Start


/-! The square fits between a front of three edges and a single top edge.
So a bound on every `Sys`, exponential in the length of the front's description, bounds the entropy. -/

namespace Up
noncomputable section

section
variable [Dir]

@[ext] structure Frame where
  a : V
  b : V
  ok : Fr a b

def Frame.s (f : Frame) : V := f.a + f.b

def Frame.child (f : Frame) : Bool → Frame
  | false => ⟨f.a, f.s, by
      --> ⊢ Fr f.a f.s
      obtain ⟨h1, h2, h3⟩ := f.ok
      --> h1 : 0 < X f.a;  h2 : 0 < X f.b;  h3 : det f.a f.b = 1
      exact ⟨h1, by simp [s]; linarith, by simp [s, det] at h3 ⊢; /-> h3 : f.a.1 * f.b.2 - f.a.2 * f.b.1 = 1  ⊢ f.a.1 * (f.a.2 + f.b.2) - f.a.2 * (f.a.1 + f.b.1) = 1 -/ linarith⟩⟩
  | true => ⟨f.s, f.b, by
      --> ⊢ Fr f.s f.b
      obtain ⟨h1, h2, h3⟩ := f.ok
      --> h1 : 0 < X f.a;  h2 : 0 < X f.b;  h3 : det f.a f.b = 1
      exact ⟨by simp [s]; linarith, h2, by simp [s, det] at h3 ⊢; /-> h3 : f.a.1 * f.b.2 - f.a.2 * f.b.1 = 1  ⊢ (f.a.1 + f.b.1) * f.b.2 - (f.a.2 + f.b.2) * f.b.1 = 1 -/ linarith⟩⟩

/-- A walk of `n` letters from `f0` to `f` that lists the edges of `r`, last first. -/
inductive Build (f0 : Frame) : ℕ → Frame → List V → Prop
  | nil : Build f0 0 f0 []
  | down {n f r} i : Build f0 n f r → Build f0 (n + 1) (f.child i) r
  | up {n} {f : Frame} {r} i : Build f0 n (f.child i) r → Build f0 (n + 1) f r
  | cons {n f r} : Build f0 n f r → Build f0 (n + 1) f (f.s :: r)

theorem Build.line (f0 : Frame) (c : ℕ → Frame) (i : Bool) (h : ∀ k, c (k + 1) = (c k).child i)
    (j k : ℕ) {n r} : (Build f0 n (c j) r → Build f0 (n + k) (c (j + k)) r) ∧
      (Build f0 n (c (j + k)) r → Build f0 (n + k) (c j) r) := by
  induction k generalizing n with
  --> ⊢ (Build f0 n (c j) r → Build f0 (n + 0) (c (j + 0)) r) ∧ (Build f0 n (c (j + 0)) r → Build f0 (n + 0) (c j) r)
  | zero => simp
  | succ k ih =>
    --> ih : ∀ {n : ℕ}, (Build f0 n (c j) r → Build f0 (n + k) (c (j + k)) r) ∧ (Build f0 n (c (j + k)) r → Build f0 (n + k) (c j) r)
    --> ⊢ (Build f0 n (c j) r → Build f0 (n + (k + 1)) (c (j + (k + 1))) r) ∧ (Build f0 n (c (j + (k + 1))) r → Build f0 (n + (k + 1)) (c j) r)
    rw [← add_assoc j, h]
    --> ⊢ (Build f0 n (c j) r → Build f0 (n + (k + 1)) ((c (j + k)).child i) r) ∧ (Build f0 n ((c (j + k)).child i) r → Build f0 (n + (k + 1)) (c j) r)
    exact ⟨fun b => (ih.1 b).down i, fun b => by rw [add_comm k, ← add_assoc]; /-> b : Build f0 n ((c (j + k)).child i) r  ⊢ Build f0 (n + 1 + k) (c j) r -/ exact ih.2 (b.up i)⟩

theorem H_sign {s t w : V} (h : X s < X t) : (0 ≤ H s t w ↔ 0 ≤ det (t - s) (w - s)) ∧
    (H s t w ≤ 0 ↔ det (t - s) (w - s) ≤ 0) := by
  simp only [← Int.cast_le (R := ℝ), ← H_det, Int.cast_zero]
  --> ⊢ (0 ≤ H s t w ↔ 0 ≤ (X t - X s) * H s t w) ∧ (H s t w ≤ 0 ↔ (X t - X s) * H s t w ≤ 0)
  refine ⟨⟨?_, ?_⟩, ?_, ?_⟩ <;> intro k <;> nlinarith

theorem count_le_card (L : ℕ) (B : Box) (F : Front) (hF : B.P + tot F = B.Q)
    (hP : B.P ∉ Problem.square L)
    (hU : ∀ s t, (s, t) ∈ B.U ↔ (s, t) = (B.P, B.Q) ∨ (s ∈ Problem.square L ∧ t ∈ Problem.square L) ∧ Prim s t)
    (top : ∀ s t, (s, t) ∈ B.U → Le s t B.P B.Q) (fits : ∀ G ⊆ B.U, Fits G B.P F) :
    Problem.count L ≤ (B.S F).card := by
  classical
  let φ (G : SimpleGraph (Problem.square L)) : Gr :=
    B.U.filter fun g => g = (B.P, B.Q) ∨ ∃ a b, G.Adj a b ∧ g = (a.1, b.1)
  have good (G) (h : Problem.Plane G) : φ G ∈ B.S F := by
    refine Box.mem_S.2 ⟨Finset.filter_subset _ _, Finset.mem_filter.2 ⟨(hU _ _).2 (.inl rfl), .inl rfl⟩,
      ?_, hF, fits _ (Finset.filter_subset _ _)⟩
    --> ⊢ ∀ (p q s t : V), (p, q) ∈ φ G → (s, t) ∈ φ G → Le p q s t ∨ Le s t p q
    simp only [φ, Finset.mem_filter]
    --> ⊢ ∀ (p q s t : V), (p, q) ∈ B.U ∧ ((p, q) = (B.P, B.Q) ∨ ∃ a b, G.Adj a b ∧ (p, q) = (↑a, ↑b)) → (s, t) ∈ B.U ∧ ((s, t) = (B.P, B.Q) ∨ ∃ a b, G.Adj a b ∧ (s, t) = (↑a, ↑b)) → Le p q s t ∨ Le s t p q
    rintro p q s t ⟨m1, e1 | ⟨a, b, ab, e1⟩⟩ ⟨m2, e2⟩ <;> cases e1
    --> s t : V;  m2 : (s, t) ∈ B.U;  e2 : (s, t) = (B.P, B.Q) ∨ ∃ a b, G.Adj a b ∧ (s, t) = (↑a, ↑b)
    --> m1 : (B.P, B.Q) ∈ B.U  ⊢ Le B.P B.Q s t ∨ Le s t B.P B.Q
    · exact .inr (top _ _ m2)
    --> s t : V;  a b : ↥(Problem.square L);  ab : G.Adj a b;  m2 : (s, t) ∈ B.U
    --> e2 : (s, t) = (B.P, B.Q) ∨ ∃ a b, G.Adj a b ∧ (s, t) = (↑a, ↑b);  m1 : (↑a, ↑b) ∈ B.U
    --> ⊢ Le (↑a) (↑b) s t ∨ Le s t ↑a ↑b
    rcases e2 with e2 | ⟨c, d, cd, e2⟩ <;> cases e2
    --> m2 : (B.P, B.Q) ∈ B.U  ⊢ Le (↑a) (↑b) B.P B.Q ∨ Le B.P B.Q ↑a ↑b
    · exact .inl (top _ _ m1)
    --> c d : ↥(Problem.square L);  cd : G.Adj c d;  m2 : (↑c, ↑d) ∈ B.U  ⊢ Le ↑a ↑b ↑c ↑d ∨ Le ↑c ↑d ↑a ↑b
    by_cases e : s(a, b) = s(c, d)
    --> e : s(a, b) = s(c, d)
    · rcases Sym2.eq_iff.1 e with ⟨rfl, rfl⟩ | ⟨rfl, rfl⟩
      --> cd : G.Adj a b;  m2 : (↑a, ↑b) ∈ B.U;  e : s(a, b) = s(a, b)  ⊢ Le ↑a ↑b ↑a ↑b ∨ Le ↑a ↑b ↑a ↑b
      · exact .inl fun _ _ _ _ _ => le_rfl
      --> cd : G.Adj b a;  m2 : (↑b, ↑a) ∈ B.U;  e : s(a, b) = s(b, a)  ⊢ Le ↑a ↑b ↑b ↑a ∨ Le ↑b ↑a ↑a ↑b
      · exact ((B.prim _ _ m1).1.asymm (B.prim _ _ m2).1).elim
    --> e : ¬s(a, b) = s(c, d)
    · exact le_total_of_disjoint ((h a b ab).2 c d cd e)
  have inj (G G') (h : Problem.Plane G) (e : φ G = φ G') : G ≤ G' := by
    intro a b ab
    --> a b : ↥(Problem.square L);  ab : G.Adj a b  ⊢ G'.Adj a b
    wlog lt : X a.1 < X b.1
    --> lt : ¬X ↑a < X ↑b
    · exact (this L B F hF hP hU top fits good G G' h e ab.symm
        ((not_lt.1 lt).lt_of_ne' fun k => ab.ne (Subtype.ext (X_inj k)))).symm
    --> lt : X ↑a < X ↑b
    have : (a.1, b.1) ∈ φ G := Finset.mem_filter.2
      ⟨(hU _ _).2 (.inr ⟨⟨a.2, b.2⟩, prim_of_line lt (h a b ab).1⟩), .inr ⟨a, b, ab, rfl⟩⟩
    obtain ⟨-, k | ⟨c, d, cd, k⟩⟩ := Finset.mem_filter.1 (e ▸ this) <;> rw [Prod.mk.injEq] at k
    --> k : ↑a = B.P ∧ ↑b = B.Q
    · exact (hP (k.1 ▸ a.2)).elim
    --> c d : ↥(Problem.square L);  cd : G'.Adj c d;  k : ↑a = ↑c ∧ ↑b = ↑d
    · rwa [Subtype.ext k.1, Subtype.ext k.2]
  rw [← Nat.card_eq_finsetCard]
  --> ⊢ Problem.count L ≤ Nat.card ↥(B.S F)
  refine Nat.card_le_card_of_injective (fun G => ⟨φ G.1, good _ G.2⟩) fun G G' e => Subtype.ext ?_
  --> G G' : { G // Problem.Plane G };  e : (fun G => ⟨φ ↑G, ⋯⟩) G = (fun G => ⟨φ ↑G, ⋯⟩) G'  ⊢ ↑G = ↑G'
  have e := congrArg Subtype.val e
  --> e : ↑((fun G => ⟨φ ↑G, ⋯⟩) G) = ↑((fun G => ⟨φ ↑G, ⋯⟩) G')
  exact (inj _ _ G.2 e).antisymm (inj _ _ G'.2 e.symm)

theorem start_box (L : ℕ) (h0 : 0 < Dir.θ) (h1 : Dir.θ * (L + 2) < 1) (hL : 1 ≤ L) :
    ∃ B : Box, B.Q - B.P = ((L + 2 : ℤ), 1) ∧
      Problem.count L ≤ (B.S [((1, -L - 1), .A), ((L, -1), .A), ((1, L + 3), .A)]).card := by
  classical
  have hL' : (1 : ℝ) ≤ L := mod_cast hL
  let P : V := (-1, L)
  let P1 : V := (0, -1)
  let P2 : V := (L, -2)
  let Q : V := (L + 1, L + 1)
  have x1 : X P < X P1 := by simp [X, P, P1]; /-> ⊢ Dir.θ * ↑L + Dir.θ < 1 -/ linarith
  have x2 : X P1 < X P2 := by simp [X, P1, P2]; /-> ⊢ Dir.θ * 2 < Dir.θ + ↑L -/ nlinarith
  have x3 : X P2 < X Q := by simp [X, P2, Q]; /-> ⊢ ↑L < ↑L + 1 + Dir.θ * (↑L + 1) + Dir.θ * 2 -/ nlinarith
  have x : X P < X Q := by linarith
  have b1 : H P Q P1 ≤ 0 := (H_sign x).2.2 (by simp [det, P, Q, P1]; /-> ⊢ (↑L + 1 + 1) * (-1 - ↑L) ≤ 1 -/ nlinarith)
  have b2 : H P Q P2 ≤ 0 := (H_sign x).2.2 (by simp [det, P, Q, P2]; /-> ⊢ (↑L + 1 + 1) * (-2 - ↑L) ≤ ↑L + 1 -/ nlinarith)
  have sq {w} (m : w ∈ Problem.square L) : X P1 < X w ∧ X w < X P2 ∧ 0 ≤ H P1 P2 w ∧ H P Q w < 0 := by
    simp only [Problem.square, Finset.mem_product, Finset.mem_Ico, Int.lt_iff_add_one_le] at m
    --> m : (0 ≤ w.1 ∧ w.1 + 1 ≤ ↑L) ∧ 0 ≤ w.2 ∧ w.2 + 1 ≤ ↑L
    obtain ⟨⟨m1, m2⟩, m3, m4⟩ := m
    --> m1 : 0 ≤ w.1;  m2 : w.1 + 1 ≤ ↑L;  m3 : 0 ≤ w.2;  m4 : w.2 + 1 ≤ ↑L
    refine ⟨?_, ?_, (H_sign x2).1.2 ?_, not_le.1 (mt (H_sign x).1.1 ?_)⟩
    --> ⊢ X P1 < X w
    · rify at m1 m3; simp [X, P1]; /-> m1 : 0 ≤ ↑w.1;  m3 : 0 ≤ ↑w.2  ⊢ -Dir.θ < ↑w.1 + Dir.θ * ↑w.2 -/ nlinarith
    --> ⊢ X w < X P2
    · rify at m2 m4; simp [X, P2]; /-> m2 : ↑w.1 + 1 ≤ ↑L;  m4 : ↑w.2 + 1 ≤ ↑L  ⊢ ↑w.1 + Dir.θ * ↑w.2 + Dir.θ * 2 < ↑L -/ nlinarith
    --> ⊢ 0 ≤ det (P2 - P1) (w - P1)
    · simp [det, P1, P2]; /-> ⊢ 0 ≤ ↑L * (w.2 + 1) + w.1 -/ nlinarith
    --> ⊢ ¬0 ≤ det (Q - P) (w - P)
    · simp [det, P, Q]; /-> ⊢ (↑L + 1 + 1) * (w.2 - ↑L) ≤ w.1 -/ nlinarith
  obtain ⟨U, hU⟩ : ∃ U : Gr, ∀ s t, (s, t) ∈ U ↔
      (s, t) = (P, Q) ∨ (s ∈ Problem.square L ∧ t ∈ Problem.square L) ∧ Prim s t :=
    ⟨insert (P, Q) ((Problem.square L ×ˢ Problem.square L).filter fun g => Prim g.1 g.2), by simp⟩
  have ind {T : V → V → Prop} (a : T P Q) (b : ∀ s t, Prim s t → X P1 < X s → X t < X P2 →
      0 ≤ H P1 P2 s ∧ 0 ≤ H P1 P2 t → H P Q s < 0 ∧ H P Q t < 0 → T s t) (s t) (m : (s, t) ∈ U) : T s t := by
    obtain e | ⟨⟨m1, m2⟩, p⟩ := (hU s t).1 m
    --> e : (s, t) = (P, Q)
    · cases e; /-> m : (P, Q) ∈ U  ⊢ T P Q -/ exact a
    --> p : Prim s t;  m1 : s ∈ Problem.square L;  m2 : t ∈ Problem.square L
    · exact b s t p (sq m1).1 (sq m2).2.1 ⟨(sq m1).2.2.1, (sq m2).2.2.1⟩ ⟨(sq m1).2.2.2, (sq m2).2.2.2⟩
  have under {p q} (a : X P ≤ X p) (b : X q ≤ X Q) (c : H P Q p ≤ 0) (d : H P Q q ≤ 0) : Le p q P Q :=
    le_of_ends (by rintro w (rfl | rfl) _ _ <;> assumption) (by rintro w (rfl | rfl) _ _ <;> linarith)
  let B : Box := ⟨P, Q, U, ind ⟨x, (-1, 0), by simp [det, P, Q]⟩ fun _ _ p _ _ _ _ => p,
    ind ⟨le_rfl, le_rfl⟩ fun _ _ _ _ _ _ _ => ⟨by linarith, by linarith⟩,
    ind (fun _ => rfl) fun s t p _ _ _ d l =>
      (d.1.not_ge (l.above p.1 (.inl rfl) (by linarith) (by linarith [p.1]))).elim⟩
  refine ⟨B, by simp [B, P, Q]; ring, count_le_card L B _ (by simp [B, P, Q]; /-> ⊢ -↑L - 1 + (-1 + (↑L + 3)) = 1 -/ ring)
    (fun m => (sq m).1.asymm x1) hU
    (ind (fun _ _ _ _ _ => le_rfl) fun _ _ _ _ _ _ d => under (by linarith) (by linarith) d.1.le d.2.le)
    fun G hG => ?_⟩
  --> G : Gr;  hG : G ⊆ B.U  ⊢ Fits G B.P [((1, -↑L - 1), Lab.A), ((↑L, -1), Lab.A), ((1, ↑L + 3), Lab.A)]
  have ok {p q} (lt : X p < X q) (a : X P ≤ X p) (b : X q ≤ X Q) (c : H P Q p ≤ 0) (d : H P Q q ≤ 0)
      (e : X q - X p < X Q - X P) (f : X q ≤ X P1 ∨ X P2 ≤ X p ∨ p = P1 ∧ q = P2) : Ok G p q .A := by
    suffices ∀ s t, (s, t) ∈ U → (s, t) ≠ (p, q) ∧ Le p q s t from
      ⟨lt, fun m => (this _ _ (hG m)).1 rfl, fun s t m => (this _ _ (hG m)).2, trivial⟩
    --> ⊢ ∀ (s t : V), (s, t) ∈ U → (s, t) ≠ (p, q) ∧ Le p q s t
    refine ind ⟨fun k => by cases k; simp at e, under a b c d⟩ fun s t _ _ _ k _ => ⟨fun k => ?_, ?_⟩
    --> s t : V;  x✝³ : Prim s t;  x✝² : X P1 < X s;  x✝¹ : X t < X P2;  k✝ : 0 ≤ H P1 P2 s ∧ 0 ≤ H P1 P2 t
    --> x✝ : H P Q s < 0 ∧ H P Q t < 0;  k : (s, t) = (p, q)  ⊢ False
    · cases k; /-> x✝³ : X P1 < X p;  x✝² : X q < X P2;  x✝¹ : Prim p q;  k : 0 ≤ H P1 P2 p ∧ 0 ≤ H P1 P2 q;  x✝ : H P Q p < 0 ∧ H P Q q < 0 -/ rcases f with f | f | ⟨rfl, -⟩ <;> linarith
    --> s t : V;  x✝³ : Prim s t;  x✝² : X P1 < X s;  x✝¹ : X t < X P2;  k : 0 ≤ H P1 P2 s ∧ 0 ≤ H P1 P2 t
    --> x✝ : H P Q s < 0 ∧ H P Q t < 0  ⊢ Le p q s t
    · rcases f with f | f | ⟨rfl, rfl⟩
      --> f : X q ≤ X P1
      iterate 2 intro _ _ _ _ _; linarith
      --> a : X P ≤ X P1;  c : H P Q P1 ≤ 0;  b : X P2 ≤ X Q;  d : H P Q P2 ≤ 0;  lt : X P1 < X P2
      --> e : X P2 - X P1 < X Q - X P  ⊢ Le P1 P2 s t
      exact le_of_ends (by rintro w (rfl | rfl) _ _ <;> linarith) (by rintro w (rfl | rfl) _ _ <;> tauto)
  simp only [Fits]
  --> ⊢ Ok G B.P (B.P + (1, -↑L - 1)) Lab.A ∧ Ok G (B.P + (1, -↑L - 1)) (B.P + (1, -↑L - 1) + (↑L, -1)) Lab.A ∧ Ok G (B.P + (1, -↑L - 1) + (↑L, -1)) (B.P + (1, -↑L - 1) + (↑L, -1) + (1, ↑L + 3)) Lab.A ∧ True
  rw [show B.P + (1, -(L : ℤ) - 1) = P1 by simp [B, P, P1]; /-> ⊢ ↑L + (-↑L - 1) = -1 -/ ring,
    show P1 + ((L : ℤ), -1) = P2 by simp [P1, P2], show P2 + (1, (L : ℤ) + 3) = Q by simp [P2, Q]; /-> ⊢ -2 + (↑L + 3) = ↑L + 1 -/ ring]
  --> ⊢ Ok G B.P P1 Lab.A ∧ Ok G P1 P2 Lab.A ∧ Ok G P2 Q Lab.A ∧ True
  exact ⟨ok x1 le_rfl (by linarith) (H_left _ _).le b1 (by linarith) (.inl le_rfl),
    ok x2 x1.le x3.le b1 b2 (by linarith) (.inr (.inr ⟨rfl, rfl⟩)),
    ok x3 (by linarith) le_rfl b2 (by simp) (by linarith) (.inr (.inl le_rfl)), trivial⟩

theorem start_build (L : ℕ) (h0 : 0 < Dir.θ) (h1 : Dir.θ * (L + 2) < 1) (hL : 2 ≤ L) :
    ∃ f0 f : Frame, f0.s = ((L + 2 : ℤ), 1) ∧ f.s = (1, (-L - 1 : ℤ)) ∧
      Build f0 (6 * L + 7) f [(L, -1), (1, L + 3)] := by
  obtain ⟨n, rfl⟩ := Nat.exists_eq_add_of_le' hL
  --> n : ℕ;  h1 : Dir.θ * (↑(n + 2) + 2) < 1;  hL : 2 ≤ n + 2
  --> ⊢ ∃ f0 f, f0.s = (↑(n + 2) + 2, 1) ∧ f.s = (1, -↑(n + 2) - 1) ∧ Build f0 (6 * (n + 2) + 7) f [(↑(n + 2), -1), (1, ↑(n + 2) + 3)]
  push_cast at h1
  --> h1 : Dir.θ * (↑n + 2 + 2) < 1
  have h2 : Dir.θ < 1 := by nlinarith [n.cast_nonneg (α := ℝ)]
  let b (k : ℕ) : Frame := ⟨(1, 0), (k, 1), by simp [Fr, X, det]; /-> k : ℕ  ⊢ 0 < ↑k + Dir.θ -/ positivity⟩
  let c (k : ℕ) : Frame := ⟨(1, k - n - 4), (0, 1), by simp [Fr, X, det, h0]; /-> k : ℕ  ⊢ 0 < 1 + Dir.θ * (↑k - ↑n - 4) -/ nlinarith [k.cast_nonneg (α := ℝ)]⟩
  let d (k : ℕ) : Frame := ⟨(k + 1, -1), (1, 0), by simp [Fr, X, det]; /-> k : ℕ  ⊢ Dir.θ < ↑k + 1 -/ linarith [k.cast_nonneg (α := ℝ)]⟩
  have lb := @Build.line _ (b (n + 3)) b false fun k => by ext <;> simp [b, Frame.child, Frame.s, add_comm]
  --> lb : ∀ (j k : ℕ) {n_1 : ℕ} {r : List V}, (Build (b (n + 3)) n_1 (b j) r → Build (b (n + 3)) (n_1 + k) (b (j + k)) r) ∧ (Build (b (n + 3)) n_1 (b (j + k)) r → Build (b (n + 3)) (n_1 + k) (b j) r)
  have lc := @Build.line _ (b (n + 3)) c true fun k => by ext <;> simp [c, Frame.child, Frame.s]; /-> k : ℕ  ⊢ ↑k + 1 - ↑n - 4 = ↑k - ↑n - 4 + 1 -/ ring
  --> lc : ∀ (j k : ℕ) {n_1 : ℕ} {r : List V}, (Build (b (n + 3)) n_1 (c j) r → Build (b (n + 3)) (n_1 + k) (c (j + k)) r) ∧ (Build (b (n + 3)) n_1 (c (j + k)) r → Build (b (n + 3)) (n_1 + k) (c j) r)
  have ld := @Build.line _ (b (n + 3)) d true fun k => by ext <;> simp [d, Frame.child, Frame.s]
  --> ld : ∀ (j k : ℕ) {n_1 : ℕ} {r : List V}, (Build (b (n + 3)) n_1 (d j) r → Build (b (n + 3)) (n_1 + k) (d (j + k)) r) ∧ (Build (b (n + 3)) n_1 (d (j + k)) r → Build (b (n + 3)) (n_1 + k) (d j) r)
  have e1 : b 0 = c (n + 4) := by ext <;> simp [b, c]
  have e2 : (c (n + 3)).child false = d 0 := by ext <;> simp [c, d, Frame.child, Frame.s]
  have s1 := (lb 0 (n + 3)).2 (by rw [zero_add]; /-> ⊢ Build (b (n + 3)) ?m.386 (b (n + 3)) ?m.387 -/ exact .nil)
  --> s1 : Build (b (n + 3)) (0 + (n + 3)) (b 0) []
  have s2 := ((lc _ (n + 4)).1 (e1 ▸ s1)).cons
  --> s2 : Build (b (n + 3)) (0 + (n + 3) + (n + 4) + 1) (c (n + 4 + (n + 4))) [(c (n + 4 + (n + 4))).s]
  rw [show n + 4 + (n + 4) = n + 3 + (n + 5) by omega] at s2
  --> s2 : Build (b (n + 3)) (0 + (n + 3) + (n + 4) + 1) (c (n + 3 + (n + 5))) [(c (n + 3 + (n + 5))).s]
  have s3 := ((lc _ _).2 s2).down false
  --> s3 : Build (b (n + 3)) (0 + (n + 3) + (n + 4) + 1 + (n + 5) + 1) ((c (n + 3)).child false) [(c (n + 3 + (n + 5))).s]
  have s4 := (ld _ _).2 ((ld _ n).1 (e2 ▸ s3)).cons
  --> s4 : Build (b (n + 3)) (0 + (n + 3) + (n + 4) + 1 + (n + 5) + 1 + n + 1 + n) (d 0) [(d (0 + n)).s, (c (n + 3 + (n + 5))).s]
  have s5 := (lc 0 (n + 3)).2 (by rw [zero_add]; /-> ⊢ Build (b (n + 3)) ?m.507 (c (n + 3)) ?m.508 -/ exact (e2 ▸ s4).up false)
  --> s5 : Build (b (n + 3)) (0 + (n + 3) + (n + 4) + 1 + (n + 5) + 1 + n + 1 + n + 1 + (n + 3)) (c 0) [(d (0 + n)).s, (c (n + 3 + (n + 5))).s]
  refine ⟨b (n + 3), c 0, by simp [b, Frame.s]; ring, by simp [c, Frame.s]; ring, ?_⟩
  --> ⊢ Build (b (n + 3)) (6 * (n + 2) + 7) (c 0) [(↑(n + 2), -1), (1, ↑(n + 2) + 3)]
  convert s5 using 1
  --> ⊢ 6 * (n + 2) + 7 = 0 + (n + 3) + (n + 4) + 1 + (n + 5) + 1 + n + 1 + n + 1 + (n + 3)
  · ring
  --> ⊢ [(↑(n + 2), -1), (1, ↑(n + 2) + 3)] = [(d (0 + n)).s, (c (n + 3 + (n + 5))).s]
  · simp [c, d, Frame.s]; /-> ⊢ ↑n + 2 = ↑n + 1 + 1 ∧ ↑n + 2 + 3 = ↑n + 3 + (↑n + 5) - ↑n - 4 + 1 -/ omega

end

/-- What a certificate has to prove. -/
def Super (xM xL : ℝ) : Prop := ∃ C : ℝ, ∀ [Dir] (f0 : Frame) (Z), Sys xM xL f0.s Z →
  ∀ n f r, Build f0 n f r → Z ((f.s :: r).map (·, .A)) ≤ Real.exp (C * (n + 1))

variable {xM xL : ℝ}

theorem one_le_count (L : ℕ) : 1 ≤ Problem.count L :=
  have : Nonempty {G : SimpleGraph (Problem.square L) // Problem.Plane G} := ⟨⊥, by simp [Problem.Plane]⟩
  Nat.card_pos

theorem Super.log_count (h : Super xM xL) (hM : 0 < xM) (hL : 0 < xL) : ∃ c d : ℝ, ∀ L : ℕ, 2 ≤ L →
    Real.log (Problem.count L) ≤ Real.log (8 / (xM * xL)) * L ^ 2 + c * L + d := by
  obtain ⟨y, z, rfl, rfl⟩ : ∃ y z, 4 * Real.exp (y - z) = xM ∧ 2 * Real.exp (y + z) = xL := by
    obtain ⟨y, z, e1, e2⟩ : ∃ y z, y - z = Real.log (xM / 4) ∧ y + z = Real.log (xL / 2) :=
      ⟨(.log (xL / 2) + .log (xM / 4)) / 2, (.log (xL / 2) - .log (xM / 4)) / 2, by ring, by ring⟩
    exact ⟨y, z, by rw [e1, Real.exp_log (by positivity)]; ring, by rw [e2, Real.exp_log (by positivity)]; /-> ⊢ 2 * (xL / 2) = xL -/ ring⟩
  --> ⊢ ∃ c d, ∀ (L : ℕ), 2 ≤ L → Real.log ↑(Problem.count L) ≤ Real.log (8 / (4 * Real.exp (y - z) * (2 * Real.exp (y + z)))) * ↑L ^ 2 + c * ↑L + d
  have e : 8 / (4 * Real.exp (y - z) * (2 * Real.exp (y + z))) = Real.exp (-(y + y)) := by
    simp only [Real.exp_neg, Real.exp_add, Real.exp_sub]; field_simp; /-> ⊢ 8 = 4 * 2 -/ norm_num
  obtain ⟨C, h⟩ := h
  --> C : ℝ
  --> h : ∀ [inst : Dir] (f0 : Frame) (Z : Front → ℝ), Sys (4 * Real.exp (y - z)) (2 * Real.exp (y + z)) f0.s Z → ∀ (n : ℕ) (f : Frame) (r : List V), Build f0 n f r → Z (List.map (fun x => (x, Lab.A)) (f.s :: r)) ≤ Real.exp (C * (↑n + 1))
  refine ⟨6 * C - 6 * y, 8 * C - 3 * y - z, fun L hL => ?_⟩
  --> L : ℕ;  hL : 2 ≤ L  ⊢ Real.log ↑(Problem.count L) ≤ … + (6 * C - 6 * y) * ↑L + (8 * C - 3 * y - z)
  obtain ⟨θ, irr, h0, h1⟩ := exists_irrational_btwn (by positivity : (0 : ℝ) < 1 / (L + 2))
  --> θ : ℝ;  irr : Irrational θ;  h0 : 0 < θ;  h1 : θ < 1 / (↑L + 2)
  rw [lt_div_iff₀ (by positivity)] at h1
  --> h1 : θ * (↑L + 2) < 1
  let _ : Dir := ⟨θ, irr⟩
  obtain ⟨B, hB, le⟩ := start_box L h0 h1 (by omega)
  --> B : Box;  hB : B.Q - B.P = (↑L + 2, 1)
  --> le : Problem.count L ≤ (B.S [((1, -↑L - 1), Lab.A), ((↑L, -1), Lab.A), ((1, ↑L + 3), Lab.A)]).card
  obtain ⟨f0, f, e0, e1, b⟩ := start_build L h0 h1 hL
  --> f0 f : Frame;  e0 : f0.s = (↑L + 2, 1);  e1 : f.s = (1, -↑L - 1)
  --> b : Build f0 (6 * L + 7) f [(↑L, -1), (1, ↑L + 3)]
  have := h f0 _ (e0 ▸ hB ▸ B.sys y z) _ _ _ b
  --> this : ↑(B.S (List.map (fun x => (x, Lab.A)) [f.s, (↑L, -1), (1, ↑L + 3)])).card * gauge y z (List.map (fun x => (x, Lab.A)) [f.s, (↑L, -1), (1, ↑L + 3)]) ≤ Real.exp (C * (↑(6 * L + 7) + 1))
  simp only [e1, List.map, gauge] at this
  --> this : ↑(B.S [((1, -↑L - 1), Lab.A), ((↑L, -1), Lab.A), ((1, ↑L + 3), Lab.A)]).card * Real.exp (y * (↑(area [((1, -↑L - 1), Lab.A), ((↑L, -1), Lab.A), ((1, ↑L + 3), Lab.A)]) - 1) + z * (↑[((1, -↑L - 1), Lab.A), ((↑L, -1), Lab.A), ((1, ↑L + 3), Lab.A)].length - 2)) ≤ Real.exp (C * (↑(6 * L + 7) + 1))
  grw [← le, ← le_div_iff₀ (Real.exp_pos _), ← Real.exp_sub,
    ← Real.log_le_iff_le_exp (mod_cast one_le_count L)] at this
  --> this : Real.log ↑(Problem.count L) ≤ C * (↑(6 * L + 7) + 1) - …
  refine this.trans_eq ?_
  --> ⊢ C * (↑(6 * L + 7) + 1) - (y * (↑(area [((1, -↑L - 1), Lab.A), ((↑L, -1), Lab.A), ((1, ↑L + 3), Lab.A)]) - 1) + z * (↑[((1, -↑L - 1), Lab.A), ((↑L, -1), Lab.A), ((1, ↑L + 3), Lab.A)].length - 2)) = …
  simp [e, det]; /-> ⊢ C * (6 * ↑L + 7 + 1) - (y * (-1 + (↑L + 3) - (-↑L - 1) * (↑L + 1) + (↑L * (↑L + 3) + 1) - 1) + z * (3 - 2)) = (-y + -y) * ↑L ^ 2 + (6 * C - 6 * y) * ↑L + (8 * C - 3 * y - z) -/ ring

open Filter in
theorem Super.eventually (h : Super xM xL) (hM : 0 < xM) (hL : 0 < xL) {b : ℝ}
    (hb : Real.log (8 / (xM * xL)) < b) : ∀ᶠ L : ℕ in atTop, Real.log (Problem.count L) / (L : ℝ) ^ 2 ≤ b := by
  obtain ⟨c, d, h⟩ := h.log_count hM hL
  --> c d : ℝ
  --> h : ∀ (L : ℕ), 2 ≤ L → Real.log ↑(Problem.count L) ≤ Real.log (8 / (xM * xL)) * ↑L ^ 2 + c * ↑L + d
  generalize Real.log (8 / (xM * xL)) = a at *
  --> a : ℝ;  hb : a < b;  h : ∀ (L : ℕ), 2 ≤ L → Real.log ↑(Problem.count L) ≤ a * ↑L ^ 2 + c * ↑L + d
  have t := tendsto_inv_atTop_nhds_zero_nat (𝕜 := ℝ)
  --> t : Tendsto (fun n => (↑n)⁻¹) atTop (nhds 0)
  filter_upwards [eventually_ge_atTop 2,
    (((t.const_mul c).add ((t.pow 2).const_mul d)).const_add a).eventually_le_const (by simpa using hb)]
    with L hL k
  --> L : ℕ;  hL : 2 ≤ L;  k : a + (c * (↑L)⁻¹ + d * (↑L)⁻¹ ^ 2) ≤ b
  grw [h L hL, ← k]
  --> ⊢ (a * ↑L ^ 2 + c * ↑L + d) / ↑L ^ 2 ≤ a + (c * (↑L)⁻¹ + d * (↑L)⁻¹ ^ 2)
  have : (L : ℝ) ≠ 0 := by positivity
  exact le_of_eq (by field_simp; /-> ⊢ ↑L * (a * ↑L + c) + d = a * ↑L ^ 2 + (↑L * c + d) -/ ring)

theorem Super.upper (h : Super xM xL) (hM : 0 < xM) (hL : 0 < xL) {b : ℝ}
    (hb : Real.log (8 / (xM * xL)) < b) : Upper b :=
  Filter.limsup_le_of_le (Filter.isCoboundedUnder_le_of_le _ fun L =>
    div_nonneg (Real.log_natCast_nonneg _) (sq_nonneg _)) (h.eventually hM hL hb)

end
end Up

end

section -- Common.Mach


/-! The leftmost-first schedule: the two-stack machine on vectors. Both stacks have their top first. -/

namespace Up
noncomputable section

/-- `W k c l v r` is the weight of the runs of fewer than `k` moves from `(l, v :: r)` with first move `c`. -/
structure Mach [Dir] (xM xL : ℝ) (g : V) (W : ℕ → Lab → List V → V → List V → ℝ) : Prop where
  nonneg k c l v r : 0 ≤ W k c l v r
  zero c l v r : W 0 c l v r = 0
  mono k c l v r : W k c l v r ≤ W (k + 1) c l v r
  any k l v r : W k .A l v r ≤ W k .R l v r + W k .M l v r + W k .L l v r
  right_nil k l v : W k .R l v [] = 0
  right k l v w r : W (k + 1) .R l v (w :: r) = W k .A (v :: l) w r
  split k l (f : Frame) r : W (k + 1) .M l f.s r ≤ xM * W k .A l f.b (f.a :: r)
  left_nil k v r : W k .L [] v r = 0
  dead k u l v r : ¬ Fr u v → W k .L (u :: l) v r = 0
  merge k l (f : Frame) r : (l = [] ∧ r = [] ∧ f.s = g ∧ W (k + 1) .L (f.a :: l) f.b r ≤ 1) ∨
    W (k + 1) .L (f.a :: l) f.b r ≤ xL * (W k .R l f.s r + W k .M l f.s r / 2 + W k .L l f.s r)

def front (c : Lab) (l : List V) (v : V) (r : List V) : Front :=
  l.reverse.map (·, .R) ++ (v, c) :: r.map (·, .A)

theorem Sys.mach [Dir] {xM xL g Z} (h : Sys xM xL g Z) (hL : 0 ≤ xL) :
    ∃ W, Mach xM xL g W ∧ ∀ v r, ∃ k, Z ((v :: r).map (·, .A)) = W k .A [] v r := by
  let μ (l v r) : ℤ := 2 * area (front .A l v r) + r.length
  have nn (p : Prop) [Decidable p] (F) : 0 ≤ if p then Z F else 0 := by split <;> simp [h.nonneg]
  refine ⟨fun k c l v r => if μ l v r < k then Z (front c l v r) else 0, ?_, fun v r =>
    ⟨(μ [] v r).toNat + 1, (if_pos (by omega)).symm⟩⟩
  --> ⊢ Mach xM xL g fun k c l v r => if μ l v r < ↑k then Z (front c l v r) else 0
  constructor
  --> ⊢ ∀ (k : ℕ) (c : Lab) (l : List V) (v : V) (r : List V), 0 ≤ if μ l v r < ↑k then Z (front c l v r) else 0
  · intros; /-> k✝ : ℕ;  c✝ : Lab;  l✝ r✝ : List V  ⊢ 0 ≤ if μ l✝ v✝ r✝ < ↑k✝ then Z (front c✝ l✝ v✝ r✝) else 0 -/ apply nn
  --> ⊢ ∀ (c : Lab) (l : List V) (v : V) (r : List V), (if μ l v r < ↑0 then Z (front c l v r) else 0) = 0
  · intro c l v r
    --> c : Lab;  l : List V;  v : V;  r : List V
    refine ite_eq_right_iff.2 fun k => by_contra fun n => ?_
    --> k : μ l v r < ↑0;  n : ¬Z (front c l v r) = 0  ⊢ False
    have := (h.supp _ n).2
    --> this : 0 ≤ area (front c l v r)
    simp only [μ, front, area_append, area, tot] at *; omega
  --> ⊢ ∀ (k : ℕ) (c : Lab) (l : List V) (v : V) (r : List V), (if μ l v r < ↑k then Z (front c l v r) else 0) ≤ if μ l v r < ↑(k + 1) then Z (front c l v r) else 0
  · intros; /-> k✝ : ℕ;  c✝ : Lab;  l✝ r✝ : List V  ⊢ (if μ l✝ v✝ r✝ < ↑k✝ then Z (front c✝ l✝ v✝ r✝) else 0) ≤ if μ l✝ v✝ r✝ < ↑(k✝ + 1) then Z (front c✝ l✝ v✝ r✝) else 0 -/ split_ifs <;> first | omega | simp [h.nonneg]
  --> ⊢ ∀ (k : ℕ) (l : List V) (v : V) (r : List V), (if μ l v r < ↑k then Z (front Lab.A l v r) else 0) ≤ ((if μ l v r < ↑k then Z (front Lab.R l v r) else 0) + if μ l v r < ↑k then Z (front Lab.M l v r) else 0) + if μ l v r < ↑k then Z (front Lab.L l v r) else 0
  · intros; split; /-> k✝ : ℕ;  l✝ r✝ : List V;  h✝ : μ l✝ v✝ r✝ < ↑k✝  ⊢ Z (front Lab.A l✝ v✝ r✝) ≤ Z (front Lab.R l✝ v✝ r✝) + Z (front Lab.M l✝ v✝ r✝) + Z (front Lab.L l✝ v✝ r✝) -/ exacts [h.any .., by simp]
  --> ⊢ ∀ (k : ℕ) (l : List V) (v : V), (if μ l v [] < ↑k then Z (front Lab.R l v []) else 0) = 0
  · intros; /-> k✝ : ℕ;  l✝ : List V  ⊢ (if μ l✝ v✝ [] < ↑k✝ then Z (front Lab.R l✝ v✝ []) else 0) = 0 -/ exact ite_eq_right_iff.2 fun _ => h.right ..
  --> ⊢ ∀ (k : ℕ) (l : List V) (v w : V) (r : List V), (if μ l v (w :: r) < ↑(k + 1) then Z (front Lab.R l v (w :: r)) else 0) = if μ (v :: l) w r < ↑k then Z (front Lab.A (v :: l) w r) else 0
  · intro k l v w r
    --> k : ℕ;  l : List V;  v w : V;  r : List V
    have : μ l v (w :: r) = μ (v :: l) w r + 1 := by simp [μ, front, det]; ring
    simp only [this, Nat.cast_succ, add_lt_add_iff_right]
    --> ⊢ (if μ (v :: l) w r < ↑k then Z (front Lab.R l v (w :: r)) else 0) = …
    simp [front]
  --> ⊢ ∀ (k : ℕ) (l : List V) (f : Frame) (r : List V), (if μ l f.s r < ↑(k + 1) then Z (front Lab.M l f.s r) else 0) ≤ xM * if μ l f.b (f.a :: r) < ↑k then Z (front Lab.A l f.b (f.a :: r)) else 0
  · intro k l f r
    --> k : ℕ;  l : List V;  f : Frame;  r : List V
    have : μ l f.s r = μ l f.b (f.a :: r) + 1 := by
      have d := f.ok.2.2
      --> d : det f.a f.b = 1
      simp [μ, front, det, Frame.s] at d ⊢; /-> d : f.a.1 * f.b.2 - f.a.2 * f.b.1 = 1  ⊢ (long) -/ linarith
    simp only [this, Nat.cast_succ, add_lt_add_iff_right]
    --> ⊢ (if μ l f.b (f.a :: r) < ↑k then Z (front Lab.M l f.s r) else 0) ≤ …
    split; /-> h✝ : μ l f.b (f.a :: r) < ↑k  ⊢ Z (front Lab.M l f.s r) ≤ xM * Z (front Lab.A l f.b (f.a :: r)) -/ exacts [h.split _ _ _ _ f.ok, by simp]
  --> ⊢ ∀ (k : ℕ) (v : V) (r : List V), (if μ [] v r < ↑k then Z (front Lab.L [] v r) else 0) = 0
  · intros; /-> k✝ : ℕ;  r✝ : List V  ⊢ (if μ [] v✝ r✝ < ↑k✝ then Z (front Lab.L [] v✝ r✝) else 0) = 0 -/ exact ite_eq_right_iff.2 fun _ => h.left ..
  --> ⊢ ∀ (k : ℕ) (u : V) (l : List V) (v : V) (r : List V), ¬Fr u v → (if μ (u :: l) v r < ↑k then Z (front Lab.L (u :: l) v r) else 0) = 0
  · intro k u l v r n; /-> k : ℕ;  u : V;  l : List V;  v : V;  r : List V;  n : ¬Fr u v -/ simp [front, h.dead _ _ _ _ n]
  · intro k l f r
    --> k : ℕ;  l : List V;  f : Frame;  r : List V
    --> ⊢ l = [] ∧ r = [] ∧ f.s = g ∧ (if μ (f.a :: l) f.b r < ↑(k + 1) then Z (front Lab.L (f.a :: l) f.b r) else 0) ≤ 1 ∨ (if μ (f.a :: l) f.b r < ↑(k + 1) then Z (front Lab.L (f.a :: l) f.b r) else 0) ≤ xL * ((if μ l f.s r < ↑k then Z (front Lab.R l f.s r) else 0) + (if μ l f.s r < ↑k then Z (front Lab.M l f.s r) else 0) / 2 + if μ l f.s r < ↑k then Z (front Lab.L l f.s r) else 0)
    have : μ (f.a :: l) f.b r = μ l f.s r + 2 := by
      have d := f.ok.2.2
      --> d : det f.a f.b = 1
      simp [μ, front, det, Frame.s] at d ⊢; linarith
    by_cases c : μ (f.a :: l) f.b r < (k + 1 : ℕ) ∧ Z (front .L (f.a :: l) f.b r) ≠ 0
    swap
    --> c : ¬(μ (f.a :: l) f.b r < ↑(k + 1) ∧ Z (front Lab.L (f.a :: l) f.b r) ≠ 0)
    · rw [ite_eq_right_iff.2 (by tauto)]
      --> ⊢ l = [] ∧ r = [] ∧ f.s = g ∧ 0 ≤ 1 ∨ 0 ≤ …
      exact .inr (by grw [← nn, ← nn, ← nn]; /-> ⊢ 0 ≤ xL * (0 + 0 / 2 + 0) -/ simp)
    --> c : μ (f.a :: l) f.b r < ↑(k + 1) ∧ Z (front Lab.L (f.a :: l) f.b r) ≠ 0
    simp only [if_pos c.1, if_pos (by omega : μ l f.s r < k)]
    --> ⊢ l = [] ∧ r = [] ∧ f.s = g ∧ Z (front Lab.L (f.a :: l) f.b r) ≤ 1 ∨ Z (front Lab.L (f.a :: l) f.b r) ≤ xL * (Z (front Lab.R l f.s r) + Z (front Lab.M l f.s r) / 2 + Z (front Lab.L l f.s r))
    by_cases e : l = [] ∧ r = []
    --> e : l = [] ∧ r = []
    · obtain ⟨rfl, rfl⟩ := e
      --> this : μ [f.a] f.b [] = μ [] f.s [] + 2
      --> c : μ [f.a] f.b [] < ↑(k + 1) ∧ Z (front Lab.L [f.a] f.b []) ≠ 0
      --> ⊢ [] = [] ∧ [] = [] ∧ f.s = g ∧ Z (front Lab.L [f.a] f.b []) ≤ 1 ∨ Z (front Lab.L [f.a] f.b []) ≤ xL * (Z (front Lab.R [] f.s []) + Z (front Lab.M [] f.s []) / 2 + Z (front Lab.L [] f.s []))
      exact .inl ⟨rfl, rfl, by simpa [front, Frame.s] using (h.supp _ c.2).1, h.final ..⟩
    --> e : ¬(l = [] ∧ r = [])
    · have := h.merge (l.reverse.map (·, .R)) (r.map (·, .A)) f.a f.b (by simp; /-> ⊢ ¬l = [] ∨ ¬r = [] -/ tauto)
      exact .inr (by simpa [front, Frame.s] using this)

theorem super_of_mach {xM xL : ℝ} (hL : 0 ≤ xL) (C : ℝ) (h : ∀ [Dir] (f0 : Frame) (W), Mach xM xL f0.s W →
    ∀ n f r k, Build f0 n f r → W k .A [] f.s r ≤ Real.exp (C * (n + 1))) : Super xM xL := by
  refine ⟨C, fun f0 Z hZ n f r b => ?_⟩
  --> f0 : Frame;  Z : Front → ℝ;  hZ : Sys xM xL f0.s Z;  n : ℕ;  f : Frame;  r : List V
  --> b : Build f0 n f r  ⊢ Z (List.map (fun x => (x, Lab.A)) (f.s :: r)) ≤ Real.exp (C * (↑n + 1))
  obtain ⟨W, m, e⟩ := hZ.mach hL
  --> W : ℕ → Lab → List V → V → List V → ℝ;  m : Mach xM xL f0.s W
  --> e : ∀ (v : V) (r : List V), ∃ k, Z (List.map (fun x => (x, Lab.A)) (v :: r)) = W k Lab.A [] v r
  obtain ⟨k, e⟩ := e f.s r
  --> k : ℕ;  e : Z (List.map (fun x => (x, Lab.A)) (f.s :: r)) = W k Lab.A [] f.s r
  exact e ▸ h f0 W m n f r k b

end
end Up

end

section -- Common.Tree


/-! The frames form a tree in which every frame has one parent and all runs of equal digits are finite. -/

namespace Up
noncomputable section
variable [Dir]
namespace Frame
variable {f g : Frame} {i j : Bool}

@[simp] theorem child0_a : (f.child false).a = f.a := rfl
@[simp] theorem child0_b : (f.child false).b = f.s := rfl
@[simp] theorem child1_a : (f.child true).a = f.s := rfl
@[simp] theorem child1_b : (f.child true).b = f.b := rfl

/-- The last digit of the address. -/
def dig (f : Frame) : Bool := decide (X f.b < X f.a)

@[simp] theorem dig_child : (f.child i).dig = i := by
  cases i <;> simp [dig, s, f.ok.1, f.ok.2.1.le]

theorem child_inj (h : f.child i = g.child j) : f = g ∧ i = j := by
  obtain rfl : i = j := by simpa using congrArg dig h
  --> ⊢ f = g ∧ i = i
  have ha := congrArg a h
  --> ha : (f.child i).a = (g.child i).a
  have hb := congrArg b h
  --> hb : (f.child i).b = (g.child i).b
  clear h
  cases i <;> simp_all [s, Frame.ext_iff]

theorem exists_up (f : Frame) : ∃ g : Frame, g.child f.dig = f := by
  obtain ⟨a, b, h1, h2, d⟩ := f
  --> a b : V;  h1 : 0 < X a;  h2 : 0 < X b;  d : det a b = 1
  --> ⊢ ∃ g, g.child { a := a, b := b, ok := ⋯ }.dig = { a := a, b := b, ok := ⋯ }
  rcases lt_trichotomy (X a) (X b) with h | h | h
  --> h : X a < X b
  · exact ⟨⟨a, b - a, h1, by simpa, by simp [det] at d ⊢; linarith⟩, by simp [dig, h.not_gt, child, s]⟩
  --> h : X a = X b
  · simp [X_inj h, det, mul_comm] at d
  --> h : X b < X a
  · exact ⟨⟨a - b, b, by simpa, h2, by simp [det] at d ⊢; linarith⟩, by simp [dig, h, child, s]⟩

def up (f : Frame) : Frame := f.exists_up.choose

@[simp] theorem child_up (f : Frame) : f.up.child f.dig = f := f.exists_up.choose_spec
@[simp] theorem up_child : (f.child i).up = f := (child_inj (child_up _)).1

/-- The vector that `child i` keeps. -/
def side (f : Frame) (i : Bool) : V := bif i then f.b else f.a

@[simp] theorem side_child : (f.child i).side i = f.side i := by cases i <;> rfl
@[simp] theorem side_child' : (f.child (!i)).side i = f.s := by cases i <;> rfl

theorem run_ind (i : Bool) {P : Frame → Prop} (h0 : ∀ g : Frame, P (g.child (!i)))
    (h1 : ∀ g : Frame, P g → P (g.child i)) (f : Frame) : P f := by
  have pos (f : Frame) (i) : 0 < X (f.side i) := by cases i; /-> h0 : ∀ (g : Frame), P (g.child !i);  h1 : ∀ (g : Frame), P g → P (g.child i)  ⊢ 0 < X (f.side false) -/ exacts [f.ok.1, f.ok.2.1]
  obtain ⟨n, hn⟩ := Archimedean.arch (X (f.side (!i))) (pos f i)
  --> n : ℕ;  hn : X (f.side !i) ≤ n • X (f.side i)
  induction n generalizing f with
  --> hn : X (f.side !i) ≤ 0 • X (f.side i)
  | zero => exact ((pos f _).not_ge (by simpa using hn)).elim
  | succ n ih =>
    --> ih : ∀ (f : Frame), X (f.side !i) ≤ n • X (f.side i) → P f
    --> hn : X (f.side !i) ≤ (n + 1) • X (f.side i)
    rw [← f.child_up] at hn ⊢
    --> hn : X ((f.up.child f.dig).side !i) ≤ (n + 1) • X ((f.up.child f.dig).side i)  ⊢ P (f.up.child f.dig)
    obtain e | e := Bool.eq_or_eq_not f.dig i <;> rw [e] at hn ⊢
    --> hn : X ((f.up.child i).side !i) ≤ (n + 1) • X ((f.up.child i).side i);  e : f.dig = i
    --> ⊢ P (f.up.child i)
    · refine h1 _ (ih _ ?_)
      --> ⊢ X (f.up.side !i) ≤ n • X (f.up.side i)
      cases i <;> simp [side, s] at hn ⊢ <;> linarith
    --> hn : X ((f.up.child !i).side !i) ≤ (n + 1) • X ((f.up.child !i).side i);  e : f.dig = !i
    --> ⊢ P (f.up.child !i)
    · exact h0 _

theorem exists_own (f : Frame) (i : Bool) : ∃ g : Frame, g.s = f.side i := by
  induction f using run_ind i with
  --> g : Frame  ⊢ ∃ g_1, g_1.s = (g.child !i).side i
  | h0 g => exact ⟨g, by simp⟩
  --> g : Frame;  ih : ∃ g_1, g_1.s = g.side i  ⊢ ∃ g_1, g_1.s = (g.child i).side i
  | h1 g ih => simpa using ih

end Frame
end
end Up

end

section -- Common.Bounded


/-- The crudest supersolution: three choices at every step. -/
theorem Up.super_trivial : Up.Super (1 / 9) (1 / 3) := by
  refine super_of_mach (by norm_num) (.log 3) fun f0 W m n f r k b => ?_
  --> f0 : Frame;  W : ℕ → Lab → List V → V → List V → ℝ;  m : Mach (1 / 9) (1 / 3) f0.s W;  n : ℕ
  --> f : Frame;  r : List V;  k : ℕ;  b : Build f0 n f r
  --> ⊢ W k Lab.A [] f.s r ≤ Real.exp (Real.log 3 * (↑n + 1))
  let E (r : List V) := ∀ v ∈ r, ∃ f : Frame, f.s = v
  have key (k) : ∀ l v r, E (v :: r) → W k .R l v r + W k .M l v r + W k .L l v r ≤ 3 * 3 ^ r.length := by
    induction k with
    --> ⊢ ∀ (l : List V) (v : V) (r : List V), E (v :: r) → W 0 Lab.R l v r + W 0 Lab.M l v r + W 0 Lab.L l v r ≤ 3 * 3 ^ r.length
    | zero => simp [m.zero]
    | succ k ih =>
      --> ih : ∀ (l : List V) (v : V) (r : List V), E (v :: r) → W k Lab.R l v r + W k Lab.M l v r + W k Lab.L l v r ≤ 3 * 3 ^ r.length
      --> ⊢ ∀ (l : List V) (v : V) (r : List V), E (v :: r) → W (k + 1) Lab.R l v r + W (k + 1) Lab.M l v r + W (k + 1) Lab.L l v r ≤ 3 * 3 ^ r.length
      intro l v r e
      --> b : Build f0 n f r✝;  l : List V;  v : V;  e : E (v :: r)
      obtain ⟨⟨f, hf⟩, e⟩ := List.forall_mem_cons.1 e
      --> b : Build f0 n f✝ r✝;  e : ∀ x ∈ r, ∃ f, f.s = x;  hf : f.s = v
      have hR : W (k + 1) .R l v r ≤ 3 ^ r.length := by
        cases r
        --> b : Build f0 n f✝ r;  e✝ : E [v];  e : ∀ x ∈ [], ∃ f, f.s = x
        --> ⊢ W (k + 1) Lab.R l v [] ≤ 3 ^ [].length
        · simp [m.right_nil]
        --> b : Build f0 n f✝ r;  e✝ : E (v :: head✝ :: tail✝);  e : ∀ x ∈ head✝ :: tail✝, ∃ f, f.s = x
        --> ⊢ W (k + 1) Lab.R l v (head✝ :: tail✝) ≤ 3 ^ (head✝ :: tail✝).length
        · grw [m.right, m.any, ih _ _ _ e]; /-> ⊢ 3 * 3 ^ tail✝.length ≤ 3 ^ (head✝ :: tail✝).length -/ simp [pow_succ']
      have hM : W (k + 1) .M l v r ≤ 3 ^ r.length := by
        grw [← hf, m.split, m.any, ih _ _ _ (List.forall_mem_cons.2 ⟨f.exists_own true,
          List.forall_mem_cons.2 ⟨f.exists_own false, e⟩⟩ : E (f.b :: f.a :: r))]
        --> ⊢ 1 / 9 * (3 * 3 ^ (f.a :: r).length) ≤ 3 ^ r.length
        simp [pow_succ]; /-> ⊢ 9⁻¹ * (3 * (3 ^ r.length * 3)) ≤ 3 ^ r.length -/ linarith
      have hL : W (k + 1) .L l v r ≤ 3 ^ r.length := by
        obtain _ | ⟨u, l⟩ := l
        --> hR : W (k + 1) Lab.R [] v r ≤ 3 ^ r.length;  hM : W (k + 1) Lab.M [] v r ≤ 3 ^ r.length
        --> ⊢ W (k + 1) Lab.L [] v r ≤ 3 ^ r.length
        · simp [m.left_nil]
        --> u : V;  hR : W (k + 1) Lab.R (u :: l) v r ≤ 3 ^ r.length
        --> hM : W (k + 1) Lab.M (u :: l) v r ≤ 3 ^ r.length  ⊢ W (k + 1) Lab.L (u :: l) v r ≤ 3 ^ r.length
        by_cases c : Fr u v
        swap
        --> c : ¬Fr u v
        · simp [m.dead _ _ _ _ _ c]
        --> c : Fr u v
        rcases m.merge k l ⟨u, v, c⟩ r with ⟨-, rfl, -, h⟩ | h
        --> b : Build f0 n f✝ r;  e✝ : E [v];  e : ∀ x ∈ [], ∃ f, f.s = x
        --> hR : W (k + 1) Lab.R (u :: l) v [] ≤ 3 ^ [].length
        --> hM : W (k + 1) Lab.M (u :: l) v [] ≤ 3 ^ [].length
        --> h : W (k + 1) Lab.L ({ a := u, b := v, ok := c }.a :: l) { a := u, b := v, ok := c }.b [] ≤ 1
        --> ⊢ W (k + 1) Lab.L (u :: l) v [] ≤ 3 ^ [].length
        · simpa using h
        --> h : W (k + 1) Lab.L ({ a := u, b := v, ok := c }.a :: l) { a := u, b := v, ok := c }.b r ≤ 1 / 3 * (W k Lab.R l { a := u, b := v, ok := c }.s r + W k Lab.M l { a := u, b := v, ok := c }.s r / 2 + W k Lab.L l { a := u, b := v, ok := c }.s r)
        · linarith [ih l _ r (List.forall_mem_cons.2 ⟨⟨⟨u, v, c⟩, rfl⟩, e⟩),
            m.nonneg k .M l (Frame.s ⟨u, v, c⟩) r]
      linarith
  obtain ⟨e, le⟩ : E r ∧ r.length ≤ n := by
    induction b with
    --> ⊢ E [] ∧ [].length ≤ 0
    | nil => simp [E]
    | down _ _ ih | up _ _ ih => exact ⟨ih.1, by omega⟩
    --> a✝ : Build f0 n✝ f✝ r✝;  ih : E r✝ ∧ r✝.length ≤ n✝  ⊢ E (f✝.s :: r✝) ∧ (f✝.s :: r✝).length ≤ n✝ + 1
    | cons _ ih => exact ⟨List.forall_mem_cons.2 ⟨⟨_, rfl⟩, ih.1⟩, by simpa using ih.2⟩
  grw [m.any, key k _ _ _ (List.forall_mem_cons.2 ⟨⟨_, rfl⟩, e⟩), le, ← Real.rpow_def_of_pos, Real.rpow_add_one]
  --> ⊢ 3 * 3 ^ n ≤ 3 ^ ↑n * 3
  all_goals norm_num [mul_comm]

theorem count_bounded : ∃ C : ℝ, ∀ᶠ L : ℕ in Filter.atTop, Real.log (Problem.count L) / (L : ℝ) ^ 2 ≤ C :=
  ⟨_, Up.super_trivial.eventually (by norm_num) (by norm_num) (lt_add_one _)⟩

end

section -- Lower.Prob


/-! Markov's inequality for a fair game, and soundness of comparing multisets by random hashing. -/

namespace Low
open MeasureTheory ProbabilityTheory Chance Finset

/-- The first `n` numbers of the two draws agree. -/
def Agree (size : ℕ → ℕ) (n : ℕ) (d e : Draw) : Prop :=
  ∀ j < n, randint d j (size j) = randint e j (size j)

theorem Agree.mono {size : ℕ → ℕ} {m n : ℕ} {d e : Draw} (h : Agree size n d e) (hm : m ≤ n) :
    Agree size m d e := fun j hj => h j (by omega)

theorem law_agree {size : ℕ → ℕ} (hs : ∀ j, 0 < size j) (n : ℕ) (e : Draw) :
    law.real {d | Agree size n d e} = ∏ j ∈ range n, (1 / size j : ℝ) := by
  have h := indep_uniform.measure_inter_preimage_eq_mul (range n)
    (sets := fun j => {u : ℝ | ⌊size j * u⌋₊ % size j = randint e j (size j)})
    … (left out)
      … (left out)
  have e1 : {d | Agree size n d e} = ⋂ j ∈ range n,
      (fun d => uniform d j) ⁻¹' {u : ℝ | ⌊size j * u⌋₊ % size j = randint e j (size j)} := by
    ext d
    --> d : Draw  ⊢ d ∈ {d | Agree size n d e} ↔ d ∈ …
    simp [Agree, randint]
  rw [Measure.real, e1, h, ENNReal.toReal_prod]
  exact prod_congr rfl fun j _ => law_randint j (randint_lt e j (hs j))

/-- Each player `i` starts with 1, and multiplies it by `X i j d k` if number `j` comes out `k`. -/
theorem game {ι : Type} {size : ℕ → ℕ} (hs : ∀ j, 0 < size j) (n : ℕ) (I : Finset ι)
    (X : ι → ℕ → Draw → ℕ → ℝ) (h0 : ∀ i j d k, 0 ≤ X i j d k)
    (causal : ∀ i, ∀ j < n, ∀ d e, Agree size j d e → X i j d = X i j e)
    (fair : ∀ i, ∀ j < n, ∀ d, ∑ k ∈ range (size j), X i j d k ≤ size j)
    {B : ℝ} (hB : 0 ≤ B) (E : Set Draw)
    (hE : ∀ d ∈ E, B ≤ ∑ i ∈ I, ∏ j ∈ range n, X i j d (randint d j (size j))) :
    B * law.real E ≤ I.card := by
  let W (m : ℕ) (i : ι) (d : Draw) : ℝ := ∏ j ∈ range m, X i j d (randint d j (size j)) * (1 / size j)
  have W0 (m i d) : 0 ≤ W m i d := prod_nonneg fun j _ => mul_nonneg (h0 ..) (by positivity)
  have Wc (m i d e) (hm : m ≤ n) (h : Agree size m d e) : W m i d = W m i e :=
    prod_congr rfl fun j hj => by
      --> m : ℕ;  i : ι;  d e : Draw;  hm : m ≤ n;  h : Agree size m d e;  j : ℕ;  hj : j ∈ range m
      --> ⊢ X i j d (randint d j (size j)) * (1 / ↑(size j)) = X i j e (randint e j (size j)) * (1 / ↑(size j))
      rw [mem_range] at hj
      --> hj : j < m
      rw [causal i j (by omega) d e (h.mono hj.le), h j hj]
  have key (r : ℕ) : ∀ m, m + r = n → ∀ e,
      B * law.real (E ∩ {d | Agree size m d e}) ≤ ∑ i ∈ I, W m i e := by
    induction r with
    | zero =>
      --> ⊢ ∀ (m : ℕ), m + 0 = n → ∀ (e : Draw), B * law.real (E ∩ {d | Agree size m d e}) ≤ ∑ i ∈ I, W m i e
      rintro m (rfl : m = n) e
      --> m : ℕ;  causal : ∀ (i : ι), ∀ j < m, ∀ (d e : Draw), Agree size j d e → X i j d = X i j e
      --> fair : ∀ (i : ι), ∀ j < m, ∀ (d : Draw), ∑ k ∈ range (size j), X i j d k ≤ ↑(size j)
      --> hE : ∀ d ∈ E, B ≤ ∑ i ∈ I, ∏ j ∈ range m, X i j d (randint d j (size j))
      --> Wc : ∀ (m_1 : ℕ) (i : ι) (d e : Draw), m_1 ≤ m → Agree size m_1 d e → W m_1 i d = W m_1 i e;  e : Draw
      rcases (E ∩ {d | Agree size m d e}).eq_empty_or_nonempty with h | ⟨d, hd, h⟩
      --> h : E ∩ {d | Agree size m d e} = ∅
      · simpa [h] using sum_nonneg fun i _ => W0 m i e
      --> d : Draw;  hd : d ∈ E;  h : d ∈ {d | Agree size m d e}
      rw [← sum_congr rfl fun i _ => Wc m i d e le_rfl h]
      --> ⊢ B * law.real (E ∩ {d | Agree size m d e}) ≤ ∑ i ∈ I, W m i d
      simp only [W, prod_mul_distrib, ← sum_mul, ← law_agree hs m e]
      --> ⊢ … ≤ (∑ i ∈ I, ∏ x ∈ range m, X i x d (randint d x (size x))) * law.real {d | Agree size m d e}
      exact mul_le_mul (hE d hd) (measureReal_mono Set.inter_subset_right) measureReal_nonneg
        (hB.trans (hE d hd))
    | succ r ih =>
      --> ih : ∀ (m : ℕ), m + r = n → ∀ (e : Draw), B * law.real (E ∩ {d | Agree size m d e}) ≤ ∑ i ∈ I, W m i e
      --> ⊢ ∀ (m : ℕ), m + (r + 1) = n → ∀ (e : Draw), B * law.real (E ∩ {d | Agree size m d e}) ≤ ∑ i ∈ I, W m i e
      intro m hm e
      --> m : ℕ;  hm : m + (r + 1) = n;  e : Draw
      let A (k : ℕ) := E ∩ {d | Agree size m d e ∧ randint d m (size m) = k}
      have h1 : E ∩ {d | Agree size m d e} ⊆ ⋃ k ∈ range (size m), A k := fun d hd =>
        Set.mem_iUnion₂.2 ⟨_, mem_range.2 (randint_lt d m (hs m)), hd.1, hd.2, rfl⟩
      replace h1 := (measureReal_mono h1 (measure_ne_top law _)).trans (measureReal_biUnion_finset_le _ A)
      --> h1 : law.real (E ∩ {d | Agree size m d e}) ≤ ∑ p ∈ range (size m), law.real (A p)
      have h2 (k) : B * law.real (A k) ≤ ∑ i ∈ I, W m i e * (X i m e k * (1 / size m)) := by
        rcases (A k).eq_empty_or_nonempty with h | ⟨d, -, h, hk⟩
        --> h : A k = ∅
        · rw [h, measureReal_empty, mul_zero]
          --> ⊢ 0 ≤ ∑ i ∈ I, W m i e * (X i m e k * (1 / ↑(size m)))
          exact sum_nonneg fun i _ => mul_nonneg (W0 m i e) (mul_nonneg (h0 ..) (by positivity))
        --> d : Draw;  h : Agree size m d e;  hk : randint d m (size m) = k
        refine le_trans (mul_le_mul_of_nonneg_left (measureReal_mono ?_) hB)
          ((ih (m + 1) (by omega) d).trans_eq (sum_congr rfl fun i _ => ?_))
        --> ⊢ A k ⊆ E ∩ {d_1 | Agree size (m + 1) d_1 d}
        · refine fun c hc => ⟨hc.1, fun j hj => ?_⟩
          --> c : Draw;  hc : c ∈ A k;  j : ℕ;  hj : j < m + 1  ⊢ randint c j (size j) = randint d j (size j)
          rcases Nat.lt_succ_iff_lt_or_eq.1 hj with hj | rfl
          --> hj : j < m
          · rw [hc.2.1 j hj, h j hj]
          --> hm : j + (r + 1) = n
          --> h1 : law.real (E ∩ {d | Agree size j d e}) ≤ ∑ p ∈ range (size j), law.real (A p)
          --> h : Agree size j d e;  hk : randint d j (size j) = k;  hj : j < j + 1
          · rw [hc.2.2, hk]
        --> i : ι;  x✝ : i ∈ I  ⊢ W (m + 1) i d = W m i e * (X i m e k * (1 / ↑(size m)))
        · rw [← Wc m i d e (by omega) h, ← causal i m (by omega) d e h, ← hk]
          --> ⊢ W (m + 1) i d = W m i d * (X i m d (randint d m (size m)) * (1 / ↑(size m)))
          exact prod_range_succ _ _
      refine (mul_le_mul_of_nonneg_left h1 hB).trans ?_
      --> ⊢ B * ∑ p ∈ range (size m), law.real (A p) ≤ ∑ i ∈ I, W m i e
      rw [mul_sum]
      --> ⊢ ∑ i ∈ range (size m), B * law.real (A i) ≤ ∑ i ∈ I, W m i e
      refine (sum_le_sum fun k _ => h2 k).trans ?_
      --> ⊢ ∑ i ∈ range (size m), ∑ i_1 ∈ I, W m i_1 e * (X i_1 m e i * (1 / ↑(size m))) ≤ ∑ i ∈ I, W m i e
      rw [sum_comm]
      --> ⊢ ∑ y ∈ I, ∑ x ∈ range (size m), W m y e * (X y m e x * (1 / ↑(size m))) ≤ ∑ i ∈ I, W m i e
      refine sum_le_sum fun i _ => ?_
      --> i : ι;  x✝ : i ∈ I  ⊢ ∑ x ∈ range (size m), W m i e * (X i m e x * (1 / ↑(size m))) ≤ W m i e
      rw [← mul_sum, ← sum_mul, mul_one_div]
      --> ⊢ W m i e * ((∑ i_1 ∈ range (size m), X i m e i_1) / ↑(size m)) ≤ W m i e
      exact mul_le_of_le_one_right (W0 m i e) (div_le_one_of_le₀ (fair i m (by omega) e) (by positivity))
  simpa [Agree, W] using key n 0 (by omega) (fun _ => 0)

theorem hash_linear {size : ℕ → ℕ} (hs : ∀ j, 0 < size j) (N n M : ℕ) (hM : ∀ j, N ≤ j → size j = M)
    (w : Draw → ℕ → ℤ) (causal : ∀ d e, Agree size N d e → w d = w e) (E : Set Draw)
    (hE : ∀ d ∈ E, (∃ j < n, N ≤ j ∧ w d j ≠ 0) ∧ ∑ j ∈ range n, w d j * randint d j (size j) = 0) :
    M * law.real E ≤ 1 := by
  classical
  let top (v : ℕ → ℤ) (j : ℕ) := N ≤ j ∧ v j ≠ 0 ∧ ∀ c < n, j < c → v c = 0
  refine (game hs n {()} (fun _ j d k => if top (w d) j then
    if ∑ c ∈ range j, w d c * randint d c (size c) + w d j * k = 0 then M else 0 else 1)
    (fun _ _ _ _ => by positivity) ?_ ?_ M.cast_nonneg E ?_).trans (by simp)
  --> ⊢ ∀ (i : Unit), ∀ j < n, ∀ (d e : Draw), Agree size j d e → (fun k => if top (w d) j then if ∑ c ∈ range j, w d c * ↑(randint d c (size c)) + w d j * ↑k = 0 then ↑M else 0 else 1) = fun k => if top (w e) j then if ∑ c ∈ range j, w e c * ↑(randint e c (size c)) + w e j * ↑k = 0 then ↑M else 0 else 1
  · intro _ j _ d e h
    --> i✝ : Unit;  j : ℕ;  a✝ : j < n;  d e : Draw;  h : Agree size j d e
    by_cases hj : N ≤ j
    --> hj : N ≤ j
    · rw [causal d e (h.mono hj), sum_congr rfl fun c hc => by rw [h c (mem_range.1 hc)]]
    --> hj : ¬N ≤ j
    · simp [top, hj]
  --> ⊢ ∀ (i : Unit), ∀ j < n, ∀ (d : Draw), (∑ k ∈ range (size j), if top (w d) j then if ∑ c ∈ range j, w d c * ↑(randint d c (size c)) + w d j * ↑k = 0 then ↑M else 0 else 1) ≤ ↑(size j)
  · intro _ j _ d
    --> i✝ : Unit;  j : ℕ;  a✝ : j < n;  d : Draw
    by_cases hj : top (w d) j
    --> hj : top (w d) j
    · simp only [if_pos hj, ← sum_filter, sum_const, nsmul_eq_mul, hM j hj.1]
      --> ⊢ ↑(#({a ∈ range M | ∑ c ∈ range j, w d c * ↑(randint d c (size c)) + w d j * ↑a = 0})) * ↑M ≤ ↑M
      refine mul_le_of_le_one_left M.cast_nonneg (Nat.cast_le_one.2 (card_le_one.2 fun a ha b hb => ?_))
      --> a : ℕ;  ha : a ∈ {a ∈ range M | ∑ c ∈ range j, w d c * ↑(randint d c (size c)) + w d j * ↑a = 0}
      --> b : ℕ;  hb : b ∈ {a ∈ range M | ∑ c ∈ range j, w d c * ↑(randint d c (size c)) + w d j * ↑a = 0}
      --> ⊢ a = b
      simpa [hj.2.1] using (mem_filter.1 ha).2.trans (mem_filter.1 hb).2.symm
    --> hj : ¬top (w d) j
    · simp [hj]
  --> ⊢ ∀ d ∈ E, ↑M ≤ ∑ i ∈ {()}, ∏ j ∈ range n, if top (w d) j then if ∑ c ∈ range j, w d c * ↑(randint d c (size c)) + w d j * ↑(randint d j (size j)) = 0 then ↑M else 0 else 1
  · intro d hd
    --> d : Draw;  hd : d ∈ E
    obtain ⟨⟨i, hi, hN, hw⟩, h⟩ := hE d hd
    --> h : ∑ j ∈ range n, w d j * ↑(randint d j (size j)) = 0;  i : ℕ;  hi : i < n;  hN : N ≤ i
    --> hw : w d i ≠ 0
    obtain ⟨j, hj, hmax⟩ := exists_max_image ((range n).filter (w d · ≠ 0)) id ⟨i, by simp [hi, hw]⟩
    --> j : ℕ;  hj : j ∈ {x ∈ range n | w d x ≠ 0};  hmax : ∀ x' ∈ {x ∈ range n | w d x ≠ 0}, id x' ≤ id j
    simp only [mem_filter, mem_range, id] at hj hmax
    --> hj : j < n ∧ w d j ≠ 0;  hmax : ∀ (x' : ℕ), x' < n ∧ w d x' ≠ 0 → x' ≤ j
    have ht : top (w d) j := ⟨hN.trans (hmax i ⟨hi, hw⟩), hj.2, fun c hc hjc => by
      --> c : ℕ;  hc : c < n;  hjc : j < c  ⊢ w d c = 0
      by_contra hne
      --> hne : ¬w d c = 0  ⊢ False
      exact absurd (hmax c ⟨hc, hne⟩) (by omega)⟩
    rw [sum_singleton, prod_eq_single_of_mem j (mem_range.2 hj.1), if_pos ht, if_pos]
    --> ⊢ ∑ c ∈ range j, w d c * ↑(randint d c (size c)) + w d j * ↑(randint d j (size j)) = 0
    · rw [← sum_range_succ (fun c => w d c * randint d c (size c)), ← h]
      --> ⊢ ∑ x ∈ range (j + 1), w d x * ↑(randint d x (size x)) = ∑ j ∈ range n, w d j * ↑(randint d j (size j))
      refine sum_subset (range_mono hj.1) fun c hc hjc => ?_
      --> c : ℕ;  hc : c ∈ range n;  hjc : c ∉ range (j + 1)  ⊢ w d c * ↑(randint d c (size c)) = 0
      rw [ht.2.2 c (mem_range.1 hc) (by simpa using hjc), zero_mul]
    --> ⊢ ∀ b ∈ range n, b ≠ j → (if top (w d) b then if ∑ c ∈ range b, w d c * ↑(randint d c (size c)) + w d b * ↑(randint d b (size b)) = 0 then ↑M else 0 else 1) = 1
    · refine fun c hc hne => if_neg fun hc' => hj.2 (hc'.2.2 j hj.1 ?_)
      --> c : ℕ;  hc : c ∈ range n;  hne : c ≠ j;  hc' : top (w d) c  ⊢ c < j
      exact lt_of_le_of_ne (hmax c ⟨mem_range.1 hc, hc'.2.1⟩) hne

/-- Different multisets, chosen before the hash function, rarely have the same hash sum. -/
theorem hash_multiset {size : ℕ → ℕ} (hs : ∀ j, 0 < size j) (N n M : ℕ) (hM : ∀ j, N ≤ j → size j = M)
    (P Q : Draw → Multiset ℕ) (causal : ∀ d e, Agree size N d e → P d = P e ∧ Q d = Q e) (E : Set Draw)
    (hE : ∀ d ∈ E, P d ≠ Q d ∧ (∀ j ∈ P d + Q d, N ≤ j ∧ j < n) ∧
      ((P d).map (randint d · M)).sum = ((Q d).map (randint d · M)).sum) :
    M * law.real E ≤ 1 := by
  refine hash_linear hs N n M hM (fun d j => (P d).count j - (Q d).count j)
    (fun d e h => by rw [(causal d e h).1, (causal d e h).2]) E fun d hd => ?_
  --> d : Draw;  hd : d ∈ E
  --> ⊢ (∃ j < n, N ≤ j ∧ ↑(Multiset.count j (P d)) - ↑(Multiset.count j (Q d)) ≠ 0) ∧ ∑ j ∈ range n, (↑(Multiset.count j (P d)) - ↑(Multiset.count j (Q d))) * ↑(randint d j (size j)) = 0
  obtain ⟨hne, hb, h⟩ := hE d hd
  --> hne : P d ≠ Q d;  hb : ∀ j ∈ P d + Q d, N ≤ j ∧ j < n
  --> h : (Multiset.map (fun x => randint d x M) (P d)).sum = (Multiset.map (fun x => randint d x M) (Q d)).sum
  constructor
  --> ⊢ ∃ j < n, N ≤ j ∧ ↑(Multiset.count j (P d)) - ↑(Multiset.count j (Q d)) ≠ 0
  · obtain ⟨j, hj⟩ := not_forall.1 (mt Multiset.ext' hne)
    --> j : ℕ;  hj : ¬Multiset.count j (P d) = Multiset.count j (Q d)
    have := hb j (Multiset.count_pos.1 (by rw [Multiset.count_add]; /-> ⊢ 0 < Multiset.count j (P d) + Multiset.count j (Q d) -/ omega))
    --> this : N ≤ j ∧ j < n
    exact ⟨j, this.2, this.1, by omega⟩
  --> ⊢ ∑ j ∈ range n, (↑(Multiset.count j (P d)) - ↑(Multiset.count j (Q d))) * ↑(randint d j (size j)) = 0
  have key (R : Multiset ℕ) (hR : ∀ j ∈ R, N ≤ j ∧ j < n) :
      ∑ j ∈ range n, R.count j * randint d j (size j) = (R.map (randint d · M)).sum := by
    induction R using Multiset.induction with
    --> hR : ∀ j ∈ 0, N ≤ j ∧ j < n
    --> ⊢ ∑ j ∈ range n, Multiset.count j 0 * randint d j (size j) = (Multiset.map (fun x => randint d x M) 0).sum
    | empty => simp
    | cons a R ih =>
      --> a : ℕ
      --> ih : (∀ j ∈ R, N ≤ j ∧ j < n) → ∑ j ∈ range n, Multiset.count j R * randint d j (size j) = (Multiset.map (fun x => randint d x M) R).sum
      --> hR : ∀ j ∈ a ::ₘ R, N ≤ j ∧ j < n
      --> ⊢ ∑ j ∈ range n, Multiset.count j (a ::ₘ R) * randint d j (size j) = (Multiset.map (fun x => randint d x M) (a ::ₘ R)).sum
      rw [Multiset.forall_mem_cons] at hR
      --> hR : (N ≤ a ∧ a < n) ∧ ∀ x ∈ R, N ≤ x ∧ x < n
      simp [Multiset.count_cons, add_mul, sum_add_distrib, ih hR.2, hR.1.2, hM a hR.1.1, add_comm]
  rw [← key _ fun j hj => hb j (by simp [hj]), ← key _ fun j hj => hb j (by simp [hj])] at h
  --> h : ∑ j ∈ range n, Multiset.count j (P d) * randint d j (size j) = ∑ j ∈ range n, Multiset.count j (Q d) * randint d j (size j)
  simp only [sub_mul, sum_sub_distrib, sub_eq_zero]
  --> ⊢ ∑ x ∈ range n, ↑(Multiset.count x (P d)) * ↑(randint d x (size x)) = ∑ x ∈ range n, ↑(Multiset.count x (Q d)) * ↑(randint d x (size x))
  exact_mod_cast h

end Low

end

section -- Lower.Tile


/-! Plane edge sets in a half-open lattice parallelogram tile the plane. -/

namespace Low
open Problem Finset Filter

theorem line_symm (p q : Site) : line p q = line q p := openSegment_symm ..

theorem point_add (p q : Site) : point (p + q) = point p + point q := by simp [point]

theorem mem_line_add {o p q : Site} {z : ℝ × ℝ} (h : z ∈ line (o + p) (o + q)) :
    z - point o ∈ line p q := by
  rw [line, ← mem_openSegment_translate ℝ (point o)]
  --> ⊢ point o + (z - point o) ∈ openSegment ℝ (point o + point p) (point o + point q)
  simpa [line, point_add] using h

theorem line_nonempty (p q : Site) : (line p q).Nonempty :=
  ⟨_, 1 / 2, 1 / 2, by norm_num, by norm_num, by norm_num, rfl⟩

def Bounded : Prop := ∃ C : ℝ, ∀ᶠ L : ℕ in atTop, Real.log (count L) / (L : ℝ) ^ 2 ≤ C

theorem lower_of_pow_le (hb : Bounded) {A Z c : ℕ} (hA : 0 < A)
    (h : ∀ k, Z ^ (k * k * A) ≤ count (k * A + c)) {b : ℝ} (hZ : Real.exp (b * A) ≤ Z) : Lower b := by
  have t1 : Tendsto (fun k : ℕ => k * A) atTop atTop := tendsto_id.atTop_mul_const' hA
  have t2 := ((((tendsto_natCast_div_add_atTop (c : ℝ)).comp t1).pow 2).const_mul b)
  --> t2 : Tendsto (fun x => b * ((fun n => ↑n / (↑n + ↑c)) ∘ fun k => k * A) x ^ 2) atTop (nhds (b * 1 ^ 2))
  refine le_of_forall_lt_imp_le_of_dense fun a ha => le_limsup_of_frequently_le ?_ hb
  --> a : ℝ;  ha : a < b  ⊢ ∃ᶠ (i : ℕ) in atTop, a ≤ Real.log ↑(count i) / ↑i ^ 2
  refine ((tendsto_add_atTop_nat c).comp t1).frequently (Eventually.frequently ?_)
  --> ⊢ ∀ᶠ (x : ℕ) in atTop, a ≤ Real.log ↑(count (((fun a => a + c) ∘ fun k => k * A) x)) / ↑(((fun a => a + c) ∘ fun k => k * A) x) ^ 2
  filter_upwards [t2.eventually_const_le (by simpa using ha)] with k hk
  --> k : ℕ;  hk : a ≤ b * ((fun n => ↑n / (↑n + ↑c)) ∘ fun k => k * A) k ^ 2
  --> ⊢ a ≤ Real.log ↑(count (((fun a => a + c) ∘ fun k => k * A) k)) / ↑(((fun a => a + c) ∘ fun k => k * A) k) ^ 2
  refine hk.trans ?_
  --> ⊢ b * ((fun n => ↑n / (↑n + ↑c)) ∘ fun k => k * A) k ^ 2 ≤ …
  simp only [Function.comp, div_pow, ← mul_div_assoc, Nat.cast_add]
  --> ⊢ b * ↑(k * A) ^ 2 / (↑(k * A) + ↑c) ^ 2 ≤ Real.log ↑(count (k * A + c)) / (↑(k * A) + ↑c) ^ 2
  gcongr
  --> ⊢ b * ↑(k * A) ^ 2 ≤ Real.log ↑(count (k * A + c))
  have : Real.exp (b * A) ^ (k * k * A) ≤ count (k * A + c) :=
    (pow_le_pow_left₀ (by positivity) hZ _).trans (by exact_mod_cast h k)
  refine le_trans (le_of_eq ?_) (Real.log_le_log (by positivity) this)
  --> ⊢ b * ↑(k * A) ^ 2 = Real.log (Real.exp (b * ↑A) ^ (k * k * A))
  rw [Real.log_pow, Real.log_exp]
  --> ⊢ b * ↑(k * A) ^ 2 = ↑(k * k * A) * (b * ↑A)
  push_cast
  --> ⊢ b * (↑k * ↑A) ^ 2 = ↑k * ↑k * ↑A * (b * ↑A)
  ring

/-- The parallelogram spanned by `n • (ax, ay)` and `m • (0, 1)`. It is so steep that its sites are
determined by their second coordinates. -/
class Cell where
  (n m ax ay : ℕ)
  n_pos : 0 < n
  m_pos : 0 < m
  ax_pos : 0 < ax
  steep : ax * m < ay
  small : ay * n + m < 1073741824
  coprime : ∃ u, ax * u % ay = 1

open Cell
variable [Cell]

def Cell.area : ℕ := ax * n * m

theorem Cell.area_pos : 0 < area := Nat.mul_pos (Nat.mul_pos ax_pos n_pos) m_pos

def level (p : Site) : ℤ := ax * p.2 - ay * p.1

def InBox (p : Site) : Prop := 0 ≤ p.1 ∧ p.1 ≤ ax * n ∧ 0 ≤ level p ∧ level p ≤ ax * m

theorem InBox.snd {p : Site} (h : InBox p) : 0 ≤ p.2 ∧ p.2 ≤ ay * n + m := by
  obtain ⟨h1, h2, h3, h4⟩ := h
  --> h1 : 0 ≤ p.1;  h2 : p.1 ≤ ↑ax * ↑n;  h3 : 0 ≤ level p;  h4 : level p ≤ ↑ax * ↑m
  have h5 := Int.natCast_pos.2 ax_pos
  --> h5 : 0 < ↑ax
  have h6 := Int.natCast_nonneg ay
  --> h6 : 0 ≤ ↑ay
  unfold level at h3 h4
  --> h3 : 0 ≤ ↑ax * p.2 - ↑ay * p.1;  h4 : ↑ax * p.2 - ↑ay * p.1 ≤ ↑ax * ↑m
  constructor <;> refine le_of_mul_le_mul_left ?_ h5 <;> nlinarith

/-- An edge of the box that is not along its right or top side, and passes through no site. -/
structure Fits (p q : Site) : Prop where
  left : InBox p
  right : InBox q
  x : p.1 < ax * n ∨ q.1 < ax * n
  y : level p < ax * m ∨ level q < ax * m
  prim : ∀ z, point z ∉ line p q

theorem Fits.box {p q : Site} (h : Fits p q) {z : ℝ × ℝ} (hz : z ∈ line p q) :
    (0 ≤ z.1 ∧ z.1 < ax * n) ∧ 0 ≤ ax * z.2 - ay * z.1 ∧ ax * z.2 - ay * z.1 < ax * m := by
  obtain ⟨a, b, ha, hb, hab, rfl⟩ := hz
  --> a b : ℝ;  ha : 0 < a;  hb : 0 < b;  hab : a + b = 1
  --> ⊢ (0 ≤ (a • point p + b • point q).1 ∧ (a • point p + b • point q).1 < ↑ax * ↑n) ∧ 0 ≤ ↑ax * (a • point p + b • point q).2 - ↑ay * (a • point p + b • point q).1 ∧ ↑ax * (a • point p + b • point q).2 - ↑ay * (a • point p + b • point q).1 < ↑ax * ↑m
  have key {u v : ℤ} {w : ℕ} {t : ℝ} (h1 : 0 ≤ u) (h2 : u ≤ ax * w) (h3 : 0 ≤ v) (h4 : v ≤ ax * w)
      (h5 : u < ax * w ∨ v < ax * w) (e : t = a * u + b * v) : 0 ≤ t ∧ t < ax * w := by
    refine e ▸ ⟨by positivity, ?_⟩
    --> ⊢ a * ↑u + b * ↑v < ↑ax * ↑w
    rify at h2 h4 h5
    --> h2 : ↑u ≤ ↑ax * ↑w;  h4 : ↑v ≤ ↑ax * ↑w;  h5 : ↑u < ↑ax * ↑w ∨ ↑v < ↑ax * ↑w
    generalize (ax * w : ℝ) = W at *
    --> W : ℝ;  h2 : ↑u ≤ W;  h4 : ↑v ≤ W;  h5 : ↑u < W ∨ ↑v < W  ⊢ a * ↑u + b * ↑v < W
    have : (a + b) * W = W := by rw [hab, one_mul]
    rcases h5 with h5 | h5 <;> nlinarith
  obtain ⟨⟨p1, p2, p3, p4⟩, ⟨q1, q2, q3, q4⟩, hx, hy, -⟩ := h
  --> hx : p.1 < ↑ax * ↑n ∨ q.1 < ↑ax * ↑n;  hy : level p < ↑ax * ↑m ∨ level q < ↑ax * ↑m;  p1 : 0 ≤ p.1
  --> p2 : p.1 ≤ ↑ax * ↑n;  p3 : 0 ≤ level p;  p4 : level p ≤ ↑ax * ↑m;  q1 : 0 ≤ q.1;  q2 : q.1 ≤ ↑ax * ↑n
  --> q3 : 0 ≤ level q;  q4 : level q ≤ ↑ax * ↑m
  exact ⟨key p1 p2 q1 q2 hx rfl, key p3 p4 q3 q4 hy (by simp [level, point]; /-> ⊢ ↑ax * (a * ↑p.2 + b * ↑q.2) - ↑ay * (a * ↑p.1 + b * ↑q.1) = a * (↑ax * ↑p.2 - ↑ay * ↑p.1) + b * (↑ax * ↑q.2 - ↑ay * ↑q.1) -/ ring)⟩

def corner {k l : ℕ} (i : Fin k × Fin l) : Site :=
  ((i.1 : ℕ) * (ax * n), ((i.1 * ay * n) % m : ℕ) + (i.2 : ℕ) * m)

theorem same_box {k l : ℕ} {i j : Fin k × Fin l} {p q r s : Site} (h : Fits p q) (h' : Fits r s)
    {z : ℝ × ℝ} (hz : z ∈ line (corner i + p) (corner i + q))
    (hz' : z ∈ line (corner j + r) (corner j + s)) : i = j := by
  obtain ⟨⟨a1, a2⟩, a3, a4⟩ := h.box (mem_line_add hz)
  --> a1 : 0 ≤ (z - point (corner i)).1;  a2 : (z - point (corner i)).1 < ↑ax * ↑n
  --> a3 : 0 ≤ ↑ax * (z - point (corner i)).2 - ↑ay * (z - point (corner i)).1
  --> a4 : ↑ax * (z - point (corner i)).2 - ↑ay * (z - point (corner i)).1 < ↑ax * ↑m
  obtain ⟨⟨b1, b2⟩, b3, b4⟩ := h'.box (mem_line_add hz')
  --> b1 : 0 ≤ (z - point (corner j)).1;  b2 : (z - point (corner j)).1 < ↑ax * ↑n
  --> b3 : 0 ≤ ↑ax * (z - point (corner j)).2 - ↑ay * (z - point (corner j)).1
  --> b4 : ↑ax * (z - point (corner j)).2 - ↑ay * (z - point (corner j)).1 < ↑ax * ↑m
  simp only [point, corner, Prod.fst_sub, Prod.snd_sub, Int.cast_mul, Int.cast_add, Int.cast_natCast]
    at a1 a2 a3 a4 b1 b2 b3 b4
  --> a1 : 0 ≤ z.1 - ↑↑i.1 * (↑ax * ↑n);  a2 : z.1 - ↑↑i.1 * (↑ax * ↑n) < ↑ax * ↑n
  --> a3 : 0 ≤ ↑ax * (z.2 - (↑(↑i.1 * ay * n % m) + ↑↑i.2 * ↑m)) - ↑ay * (z.1 - ↑↑i.1 * (↑ax * ↑n))
  --> a4 : ↑ax * (z.2 - (↑(↑i.1 * ay * n % m) + ↑↑i.2 * ↑m)) - ↑ay * (z.1 - ↑↑i.1 * (↑ax * ↑n)) < ↑ax * ↑m
  --> b1 : 0 ≤ z.1 - ↑↑j.1 * (↑ax * ↑n);  b2 : z.1 - ↑↑j.1 * (↑ax * ↑n) < ↑ax * ↑n
  --> b3 : 0 ≤ ↑ax * (z.2 - (↑(↑j.1 * ay * n % m) + ↑↑j.2 * ↑m)) - ↑ay * (z.1 - ↑↑j.1 * (↑ax * ↑n))
  --> b4 : ↑ax * (z.2 - (↑(↑j.1 * ay * n % m) + ↑↑j.2 * ↑m)) - ↑ay * (z.1 - ↑↑j.1 * (↑ax * ↑n)) < ↑ax * ↑m
  have key {k} {u v : Fin k} (w : ℕ) (h1 : (u * (ax * w) : ℝ) < (v + 1) * (ax * w)) : u ≤ v :=
    Nat.le_of_lt_succ (by exact_mod_cast lt_of_mul_lt_mul_right h1 (by positivity))
  have e : i.1 = j.1 := le_antisymm (key n (by linarith)) (key n (by linarith))
  rw [e] at a3 a4
  --> a3 : 0 ≤ ↑ax * (z.2 - (↑(↑j.1 * ay * n % m) + ↑↑i.2 * ↑m)) - ↑ay * (z.1 - ↑↑j.1 * (↑ax * ↑n))
  --> a4 : ↑ax * (z.2 - (↑(↑j.1 * ay * n % m) + ↑↑i.2 * ↑m)) - ↑ay * (z.1 - ↑↑j.1 * (↑ax * ↑n)) < ↑ax * ↑m
  exact Prod.ext e (le_antisymm (key m (by linarith)) (key m (by linarith)))

theorem InBox.mem {k : ℕ} {p : Site} (h : InBox p) (i : Fin (k * m) × Fin (k * ax * n)) :
    corner i + p ∈ square (k * area + (ay * n + m + 1)) := by
  obtain ⟨h3, h4⟩ := h.snd
  --> h3 : 0 ≤ p.2;  h4 : p.2 ≤ ↑ay * ↑n + ↑m
  obtain ⟨h1, h2, -⟩ := h
  --> h1 : 0 ≤ p.1;  h2 : p.1 ≤ ↑ax * ↑n
  have h5 := Nat.mul_le_mul_right (ax * n) i.1.2
  --> h5 : (↑i.1).succ * (ax * n) ≤ k * m * (ax * n)
  have h6 := Nat.mul_le_mul_right m i.2.2
  --> h6 : (↑i.2).succ * m ≤ k * ax * n * m
  have h7 := Nat.mod_lt (i.1 * ay * n) m_pos
  --> h7 : ↑i.1 * ay * n % m < m
  have h8 := (ay * n + m).zero_le
  --> h8 : 0 ≤ ay * n + m
  zify at h5 h6 h7 h8
  --> h5 : (↑↑i.1 + 1) * (↑ax * ↑n) ≤ ↑k * ↑m * (↑ax * ↑n);  h6 : (↑↑i.2 + 1) * ↑m ≤ ↑k * ↑ax * ↑n * ↑m
  --> h7 : ↑↑i.1 * ↑ay * ↑n % ↑m < ↑m;  h8 : 0 ≤ ↑ay * ↑n + ↑m
  simp only [square, mem_product, mem_Ico, corner, Prod.fst_add, Prod.snd_add, area]
  --> ⊢ (0 ≤ ↑↑i.1 * (↑ax * ↑n) + p.1 ∧ ↑↑i.1 * (↑ax * ↑n) + p.1 < ↑(k * (ax * n * m) + (ay * n + m + 1))) ∧ 0 ≤ ↑(↑i.1 * ay * n % m) + ↑↑i.2 * ↑m + p.2 ∧ ↑(↑i.1 * ay * n % m) + ↑↑i.2 * ↑m + p.2 < ↑(k * (ax * n * m) + (ay * n + m + 1))
  refine ⟨⟨by positivity, ?_⟩, by positivity, ?_⟩ <;> push_cast at * <;> linarith

/-- A set of plane edge sets; edge `e` joins `P e` to `Q e`. -/
structure Family {ε : Type} (P Q : ε → Site) (S : Finset (Finset ε)) : Prop where
  fits : ∀ G ∈ S, ∀ e ∈ G, Fits (P e) (Q e)
  plane : ∀ G ∈ S, ∀ e ∈ G, ∀ f ∈ G, ∀ z, z ∈ line (P e) (Q e) → z ∈ line (P f) (Q f) → e = f
  inj : ∀ G ∈ S, ∀ H ∈ S, ∀ e ∈ G, ∀ f ∈ H, s(P e, Q e) = s(P f, Q f) → e = f

theorem Family.pow_le {ε : Type} {P Q : ε → Site} {S : Finset (Finset ε)}
    (h : Family P Q S) (k : ℕ) : S.card ^ (k * k * area) ≤ count (k * area + (ay * n + m + 1)) := by
  have hl {p q r t : Site} (e : s(p, q) = s(r, t)) : line p q = line r t := by
    rcases Sym2.eq_iff.1 e with ⟨rfl, rfl⟩ | ⟨rfl, rfl⟩
    --> e : s(p, q) = s(p, q)  ⊢ line p q = line p q
    exacts [rfl, line_symm ..]
  have prim (G : S) (o : Site) (e) (he : e ∈ G.1) (z) : point z ∉ line (o + P e) (o + Q e) := fun hz =>
    (h.fits G G.2 e he).prim (z - o) (by simpa [point] using mem_line_add hz)
  let graph (g : Fin (k * m) × Fin (k * ax * n) → S) : SimpleGraph (square (k * area + (ay * n + m + 1))) := SimpleGraph.fromRel
    fun a b => ∃ i, ∃ e ∈ (g i).1, s(a.1, b.1) = s(corner i + P e, corner i + Q e)
  have adj (g a b) : (graph g).Adj a b ↔
      ∃ i, ∃ e ∈ (g i).1, s(a.1, b.1) = s(corner i + P e, corner i + Q e) := by
    simp only [graph, SimpleGraph.fromRel_adj, Sym2.eq_swap (a := b.1) (b := a.1), or_self,
      and_iff_right_iff_imp]
    --> ⊢ (∃ i, ∃ e ∈ ↑(g i), s(↑a, ↑b) = s(corner i + P e, corner i + Q e)) → a ≠ b
    rintro ⟨i, e, he, hs⟩ rfl
    --> i : Fin (k * m) × Fin (k * ax * n);  e : ε;  he : e ∈ ↑(g i)
    --> hs : s(↑a, ↑a) = s(corner i + P e, corner i + Q e)  ⊢ False
    exact prim _ (corner i) e he a (by rw [← hl hs]; /-> ⊢ point ↑a ∈ line ↑a ↑a -/ simp [line])
  have plane (g) : Plane (graph g) := by
    intro a b hab
    --> a b : ↥(square (k * area + (ay * n + m + 1)));  hab : (graph g).Adj a b
    --> ⊢ (∀ (x : Site), point x ∉ line ↑a ↑b) ∧ ∀ (c d : ↥(square (k * area + (ay * n + m + 1)))), (graph g).Adj c d → s(a, b) ≠ s(c, d) → Disjoint (line ↑a ↑b) (line ↑c ↑d)
    obtain ⟨i, e, he, hs⟩ := (adj ..).1 hab
    --> i : Fin (k * m) × Fin (k * ax * n);  e : ε;  he : e ∈ ↑(g i)
    --> hs : s(↑a, ↑b) = s(corner i + P e, corner i + Q e)
    rw [hl hs]
    --> ⊢ (∀ (x : Site), point x ∉ line (corner i + P e) (corner i + Q e)) ∧ ∀ (c d : …), (graph g).Adj c d → s(a, b) ≠ s(c, d) → Disjoint (line (corner i + P e) (corner i + Q e)) (line ↑c ↑d)
    refine ⟨prim _ _ e he, fun c d hcd hne => Set.disjoint_left.2 fun z h1 h2 => hne ?_⟩
    --> c d : ↥(square (k * area + (ay * n + m + 1)));  hcd : (graph g).Adj c d;  hne : s(a, b) ≠ s(c, d)
    --> z : ℝ × ℝ;  h1 : z ∈ line (corner i + P e) (corner i + Q e);  h2 : z ∈ line ↑c ↑d
    --> ⊢ s(a, b) = s(c, d)
    obtain ⟨j, f, hf, ht⟩ := (adj ..).1 hcd
    --> j : Fin (k * m) × Fin (k * ax * n);  f : ε;  hf : f ∈ ↑(g j)
    --> ht : s(↑c, ↑d) = s(corner j + P f, corner j + Q f)
    rw [hl ht] at h2
    --> h2 : z ∈ line (corner j + P f) (corner j + Q f)
    obtain rfl := same_box (h.fits _ (g i).2 e he) (h.fits _ (g j).2 f hf) h1 h2
    --> h2 : z ∈ line (corner i + P f) (corner i + Q f);  hf : f ∈ ↑(g i)
    --> ht : s(↑c, ↑d) = s(corner i + P f, corner i + Q f)
    obtain rfl := h.plane _ (g i).2 e he f hf _ (mem_line_add h1) (mem_line_add h2)
    --> h2 : z ∈ line (corner i + P e) (corner i + Q e);  hf : e ∈ ↑(g i)
    --> ht : s(↑c, ↑d) = s(corner i + P e, corner i + Q e)
    exact Sym2.map.injective Subtype.val_injective (hs.trans ht.symm)
  have sub (g g') (hg : graph g = graph g') (i) : (g i).1 ⊆ g' i := by
    intro e he
    --> e : ε;  he : e ∈ ↑(g i)  ⊢ e ∈ ↑(g' i)
    have fe := h.fits _ (g i).2 e he
    --> fe : Fits (P e) (Q e)
    have := (adj g ⟨_, fe.left.mem i⟩ ⟨_, fe.right.mem i⟩).2 ⟨i, e, he, rfl⟩
    --> this : (graph g).Adj ⟨corner i + P e, ⋯⟩ ⟨corner i + Q e, ⋯⟩
    obtain ⟨j, f, hf, hs⟩ := (adj ..).1 (hg ▸ this)
    --> j : Fin (k * m) × Fin (k * ax * n);  f : ε;  hf : f ∈ ↑(g' j)
    --> hs : s(↑⟨corner i + P e, ⋯⟩, ↑⟨corner i + Q e, ⋯⟩) = s(corner j + P f, corner j + Q f)
    obtain ⟨z, hz⟩ := line_nonempty (corner i + P e) (corner i + Q e)
    --> z : ℝ × ℝ;  hz : z ∈ line (corner i + P e) (corner i + Q e)
    obtain rfl := same_box fe (h.fits _ (g' j).2 f hf) hz (hl hs ▸ hz)
    --> hf : f ∈ ↑(g' i)
    --> hs : s(↑⟨corner i + P e, ⋯⟩, ↑⟨corner i + Q e, ⋯⟩) = s(corner i + P f, corner i + Q f)
    rwa [h.inj _ (g i).2 _ (g' i).2 e he f hf (by simpa using hs)]
  refine le_trans ?_ (Nat.card_le_card_of_injective (fun g => (⟨graph g, plane g⟩ : {G // Plane G}))
    fun g g' hg => funext fun i => Subtype.ext <| (sub _ _ (congrArg Subtype.val hg) i).antisymm
      (sub _ _ (congrArg Subtype.val hg.symm) i))
  --> ⊢ #S ^ (k * k * area) ≤ Nat.card (Fin (k * m) × Fin (k * ax * n) → ↥S)
  simp only [Nat.card_eq_fintype_card, Fintype.card_fun, Fintype.card_coe, Fintype.card_prod, Fintype.card_fin, area]
  --> ⊢ #S ^ (k * k * (ax * n * m)) ≤ #S ^ (k * m * (k * ax * n))
  exact le_of_eq (by ring)

end Low

end

section -- Lower.Cert


/-! Triangulations of the box as balanced multisets of moves. A site is named by its second coordinate. -/

namespace Low
open Problem Cell
variable [Cell]

def col (p : ℕ) : ℕ := ax * p / ay
def row (p : ℕ) : ℕ := ax * p % ay
def site (p : ℕ) : Site := (col p, p)

theorem level_site (p : ℕ) : level (site p) = row p := by
  rw [level, site, sub_eq_iff_eq_add]
  --> ⊢ ↑ax * (↑(col p), ↑p).2 = ↑(row p) + ↑ay * (↑(col p), ↑p).1
  dsimp only
  --> ⊢ ↑ax * ↑p = ↑(row p) + ↑ay * ↑(col p)
  exact_mod_cast (Nat.mod_add_div (ax * p) ay).symm

theorem col_mono {p q : ℕ} (h : p ≤ q) : col p ≤ col q := by unfold col; /-> ⊢ ax * p / ay ≤ ax * q / ay -/ gcongr

theorem col_eq (i : ℕ) {j : ℕ} (h : j ≤ m) : col (ay * i + j) = ax * i := by
  have := steep
  --> this : ax * m < ay
  refine Nat.div_eq_of_lt_le ?_ ?_ <;> nlinarith [ax.zero_le, (ax * j).zero_le]

/-- A counterclockwise triangle of area 1/2. -/
def Uni (a b c : ℕ) : Prop := col a * b + col b * c + col c * a = col b * a + col c * b + col a * c + 1

theorem Uni.rot {a b c : ℕ} (h : Uni a b c) : Uni b c a := by unfold Uni at *; /-> h : col a * b + col b * c + col c * a = col b * a + col c * b + col a * c + 1  ⊢ col b * c + col c * a + col a * b = col c * b + col a * c + col b * a + 1 -/ omega

theorem Uni.cast (R : Type) [CommRing R] {a b c : ℕ} (h : Uni a b c) :
    (col b - col a : R) * (c - a) - (b - a) * (col c - col a) = 1 := by
  have := congrArg (Nat.cast (R := R)) h
  --> this : ↑(col a * b + col b * c + col c * a) = ↑(col b * a + col c * b + col a * c + 1)
  push_cast at this
  --> this : ↑(col a) * ↑b + ↑(col b) * ↑c + ↑(col c) * ↑a = ↑(col b) * ↑a + ↑(col c) * ↑b + ↑(col a) * ↑c + 1
  linear_combination this

def Prim (a b : ℕ) : Prop := IsCoprime (b - a : ℤ) (col b - col a)

theorem Uni.prim {a b c : ℕ} (h : Uni a b c) : Prim a b :=
  ⟨col a - col c, c - a, by linear_combination h.cast ℤ⟩

theorem Prim.symm {a b : ℕ} (h : Prim a b) : Prim b a := by simpa [Prim] using h.neg_neg

theorem Uni.unique {a b c e : ℕ} (h : Uni a b c) (h' : Uni a b e) (hs : (c - e : ℤ).natAbs < (b - a : ℤ).natAbs) :
    c = e := by
  have : (b - a : ℤ) ∣ c - e := IsCoprime.dvd_of_dvd_mul_left h.prim
    ⟨col c - col e, by linear_combination h.cast ℤ - h'.cast ℤ⟩
  have := Int.eq_zero_of_dvd_of_natAbs_lt_natAbs this hs
  --> this : ↑c - ↑e = 0
  omega

section
variable (X x : ℝ)

def height (a b : ℕ) : ℝ := (col b - col a) * (X - a) - (b - a) * (x - col a)
def Over (a b : ℕ) : Prop := a ≤ X ∧ X < b ∧ 0 < height X x a b
def On (a b : ℕ) : Prop := a < X ∧ X < b ∧ height X x a b = 0
def Ge (a b : ℕ) : Prop := Over X x a b ∨ On X x a b

variable {X x} {a b c : ℕ}

theorem Ge.range (h : Ge X x a b) : a ≤ X ∧ X < b ∧ 0 ≤ height X x a b := by
  rcases h with h | h
  --> h : Over X x a b
  exacts [⟨h.1, h.2.1, h.2.2.le⟩, ⟨h.1.le, h.2.1, h.2.2.ge⟩]

theorem Ge.left (h : Ge X x a c) (u : Uni a b c) (hb : X < b) : Over X x a b := by
  obtain ⟨h1, h2, -⟩ := h.range
  --> h1 : ↑a ≤ X;  h2 : X < ↑c
  have e : height X x a b * (c - a) = height X x a c * (b - a) + (X - a) := by
    unfold height
    --> ⊢ ((↑(col b) - ↑(col a)) * (X - ↑a) - (↑b - ↑a) * (x - ↑(col a))) * (↑c - ↑a) = ((↑(col c) - ↑(col a)) * (X - ↑a) - (↑c - ↑a) * (x - ↑(col a))) * (↑b - ↑a) + (X - ↑a)
    linear_combination (X - a) * u.cast ℝ
  refine ⟨h1, hb, pos_of_mul_pos_left (b := (c - a : ℝ)) ?_ (by linarith)⟩
  --> ⊢ 0 < height X x a b * (↑c - ↑a)
  rw [e]
  --> ⊢ 0 < height X x a c * (↑b - ↑a) + (X - ↑a)
  rcases h with ⟨-, -, h⟩ | ⟨h3, -, h⟩ <;> nlinarith

theorem Ge.right (h : Ge X x c b) (u : Uni a b c) (ha : a ≤ X) : Over X x a b := by
  obtain ⟨h1, h2, h3⟩ := h.range
  --> h1 : ↑c ≤ X;  h2 : X < ↑b;  h3 : 0 ≤ height X x c b
  have e : height X x a b * (b - c) = height X x c b * (b - a) + (b - X) := by
    unfold height
    --> ⊢ ((↑(col b) - ↑(col a)) * (X - ↑a) - (↑b - ↑a) * (x - ↑(col a))) * (↑b - ↑c) = ((↑(col b) - ↑(col c)) * (X - ↑c) - (↑b - ↑c) * (x - ↑(col c))) * (↑b - ↑a) + (↑b - X)
    linear_combination (b - X) * u.cast ℝ
  refine ⟨ha, h2, pos_of_mul_pos_left (b := (b - c : ℝ)) ?_ (by linarith)⟩
  --> ⊢ 0 < height X x a b * (↑b - ↑c)
  rw [e]
  --> ⊢ 0 < height X x c b * (↑b - ↑a) + (↑b - X)
  nlinarith

theorem on_of_mem {z : ℝ × ℝ} (h : a < b) (hz : z ∈ line (site a) (site b)) :
    On z.2 z.1 a b := by
  obtain ⟨s, t, hs, ht, hst, rfl⟩ := hz
  --> s t : ℝ;  hs : 0 < s;  ht : 0 < t;  hst : s + t = 1
  --> ⊢ On (s • point (site a) + t • point (site b)).2 (s • point (site a) + t • point (site b)).1 a b
  obtain rfl := eq_sub_of_add_eq hst
  --> hs : 0 < 1 - t;  hst : 1 - t + t = 1
  --> ⊢ On ((1 - t) • point (site a) + t • point (site b)).2 ((1 - t) • point (site a) + t • point (site b)).1 a b
  rify at h
  --> h : ↑a < ↑b
  simp only [point, site, Int.cast_natCast, On, height, Prod.smul_mk, smul_eq_mul, Prod.mk_add_mk]
  --> ⊢ ↑a < (1 - t) * ↑a + t * ↑b ∧ (1 - t) * ↑a + t * ↑b < ↑b ∧ (↑(col b) - ↑(col a)) * ((1 - t) * ↑a + t * ↑b - ↑a) - (↑b - ↑a) * ((1 - t) * ↑(col a) + t * ↑(col b) - ↑(col a)) = 0
  exact ⟨by nlinarith, by nlinarith, by ring⟩

theorem Prim.not_mem (p : Prim a b) (h : a < b) (z : Site) : point z ∉ line (site a) (site b) := by
  intro hz
  --> hz : point z ∈ line (site a) (site b)  ⊢ False
  obtain ⟨h1, h2, h3⟩ := on_of_mem h hz
  --> h1 : ↑a < (point z).2;  h2 : (point z).2 < ↑b;  h3 : height (point z).2 (point z).1 a b = 0
  simp only [point, height, sub_eq_zero] at h1 h2 h3
  --> h1 : ↑a < ↑z.2;  h2 : ↑z.2 < ↑b
  --> h3 : (↑(col b) - ↑(col a)) * (↑z.2 - ↑a) = (↑b - ↑a) * (↑z.1 - ↑(col a))
  have h1 : a < z.2 := by exact_mod_cast h1
  have h2 : z.2 < b := by exact_mod_cast h2
  have : (b - a : ℤ) ∣ z.2 - a :=
    IsCoprime.dvd_of_dvd_mul_left p ⟨z.1 - col a, by rify; /-> ⊢ (↑(col b) - ↑(col a)) * (↑z.2 - ↑a) = (↑b - ↑a) * (↑z.1 - ↑(col a)) -/ exact h3⟩
  have := Int.le_of_dvd (by omega) this
  --> this : ↑b - ↑a ≤ z.2 - ↑a
  omega

end

/-- The edge `a < b`, whether it was made by a merge (`f = 1`), and what is above it:
`k = 0` the apex is beyond `b`; `k = 1` a split at `c`; `k = 2` a merge with the edge from `c` to `a`. -/
structure Move where
  (a b f k c : ℕ)

def Move.made (x : Move) : Multiset (ℕ × ℕ × ℕ) :=
  if x.k = 0 then {(x.a, x.b, 2)} else if x.k = 1 then {(x.a, x.c, 0), (x.c, x.b, 0)} else {(x.c, x.b, 1)}

def Move.used (x : Move) : Multiset (ℕ × ℕ × ℕ) :=
  (x.a, x.b, x.f) ::ₘ if x.k = 2 then {(x.c, x.a, 2)} else 0

abbrev Wall (a b : ℕ) : Prop := col a = ax * n ∨ row a = ax * m ∧ row b = ax * m

structure Move.Ok (x : Move) : Prop where
  lt : x.a < x.b
  f : x.f < 2
  box : row x.a ≤ ax * m ∧ row x.b ≤ ax * m ∧ col x.b ≤ ax * n
  kind : x.k = 0 ∨ (x.k = 1 ∧ x.a < x.c ∧ x.c < x.b ∧ ¬Wall x.a x.b ∨ x.k = 2 ∧ x.c < x.a) ∧ Uni x.a x.b x.c

theorem Move.Ok.inBox {x : Move} (h : x.Ok) : InBox (site x.a) ∧ InBox (site x.b) := by
  have h1 := h.box
  --> h1 : row x.a ≤ ax * m ∧ row x.b ≤ ax * m ∧ col x.b ≤ ax * n
  have h2 := col_mono h.lt.le
  --> h2 : col x.a ≤ col x.b
  simp only [InBox, level_site]
  --> ⊢ (0 ≤ (site x.a).1 ∧ (site x.a).1 ≤ ↑ax * ↑n ∧ 0 ≤ ↑(row x.a) ∧ ↑(row x.a) ≤ ↑ax * ↑m) ∧ 0 ≤ (site x.b).1 ∧ (site x.b).1 ≤ ↑ax * ↑n ∧ 0 ≤ ↑(row x.b) ∧ ↑(row x.b) ≤ ↑ax * ↑m
  simp only [site]
  --> ⊢ (0 ≤ ↑(col x.a) ∧ ↑(col x.a) ≤ ↑ax * ↑n ∧ …) ∧ 0 ≤ ↑(col x.b) ∧ ↑(col x.b) ≤ ↑ax * ↑n ∧ …
  omega

theorem Move.Ok.small {x : Move} (h : x.Ok) : x.b ≤ ay * n + m := by
  have := h.inBox.2.snd.2
  --> this : (site x.b).2 ≤ ↑ay * ↑n + ↑m
  simp only [site] at this
  --> this : ↑x.b ≤ ↑ay * ↑n + ↑m
  omega

def first (j : ℕ) : ℕ := ay * min j n + (j - n)
def last (j : ℕ) : ℕ := ay * (j - m) + min j m

theorem first_mono : Monotone first := fun i j h => by unfold first; /-> ⊢ ay * min i n + (i - n) ≤ ay * min j n + (j - n) -/ gcongr

theorem front_small {j : ℕ} (h : j ≤ n + m) : first j ≤ ay * n + m ∧ last j ≤ ay * n + m := by
  unfold first last
  --> ⊢ ay * min j n + (j - n) ≤ ay * n + m ∧ ay * (j - m) + min j m ≤ ay * n + m
  constructor <;> gcongr <;> omega

theorem prim_first {j : ℕ} (h : j < n + m) : Prim (first j) (first (j + 1)) := by
  rw [Prim, first, first, col_eq _ (by omega), col_eq _ (by omega)]
  --> ⊢ IsCoprime (↑(ay * min (j + 1) n + (j + 1 - n)) - ↑(ay * min j n + (j - n))) (↑(ax * min (j + 1) n) - ↑(ax * min j n))
  by_cases hj : j < n
  --> hj : j < n
  · obtain ⟨u, hu⟩ := coprime
    --> u : ℕ;  hu : ax * u % ay = 1
    have := Nat.mod_add_div (ax * u) ay
    --> this : ax * u % ay + ay * (ax * u / ay) = ax * u
    rw [hu] at this
    --> this : 1 + ay * (ax * u / ay) = ax * u
    zify at this
    --> this : 1 + ↑ay * (↑ax * ↑u / ↑ay) = ↑ax * ↑u
    rw [min_eq_left hj.le, min_eq_left hj, Nat.sub_eq_zero_of_le hj.le, Nat.sub_eq_zero_of_le hj]
    --> ⊢ IsCoprime (↑(ay * (j + 1) + 0) - ↑(ay * j + 0)) (↑(ax * (j + 1)) - ↑(ax * j))
    exact ⟨-(ax * u / ay), u, by push_cast; /-> ⊢ -(↑ax * ↑u / ↑ay) * (↑ay * (↑j + 1) + 0 - (↑ay * ↑j + 0)) + ↑u * (↑ax * (↑j + 1) - ↑ax * ↑j) = 1 -/ linear_combination -this⟩
  --> hj : ¬j < n
  · rw [min_eq_right (by omega), min_eq_right (by omega)]
    --> ⊢ IsCoprime (↑(ay * n + (j + 1 - n)) - ↑(ay * n + (j - n))) (↑(ax * n) - ↑(ax * n))
    exact ⟨1, 0, by omega⟩

def front (s : ℕ → ℕ) (tag : ℕ) : Multiset (ℕ × ℕ × ℕ) :=
  (Multiset.range (n + m)).map fun j => (s j, s (j + 1), tag)

def allMade (C : Multiset Move) := front first 0 + C.bind Move.made
def allUsed (C : Multiset Move) := front last 2 + C.bind Move.used

structure Cert (C : Multiset Move) : Prop where
  ok : ∀ x ∈ C, x.Ok
  bal : allMade C = allUsed C

variable {C D : Multiset Move}

theorem Cert.not_two {y z : Move} (h : Cert (y ::ₘ z ::ₘ D)) {X x : ℝ} (hy : On X x y.a y.b)
    (hz : On X x z.a z.b) : False := by
  classical
  let φ (t : ℕ × ℕ × ℕ) : ℕ :=
    if t.2.2 = 2 then if Over X x t.1 t.2.1 then 1 else 0 else if Ge X x t.1 t.2.1 then 1 else 0
  have step (m : Move) (hm : m.Ok) :
      (m.made.map φ).sum + (if On X x m.a m.b then 1 else 0) ≤ (m.used.map φ).sum := by
    have e : φ (m.a, m.b, m.f) = (if Over X x m.a m.b then 1 else 0) + if On X x m.a m.b then 1 else 0 := by
      have : Over X x m.a m.b → ¬On X x m.a m.b := fun h1 h2 => h1.2.2.ne' h2.2.2
      simp only [φ, hm.f.ne, if_false, Ge]
      --> ⊢ (if Over X x m.a m.b ∨ On X x m.a m.b then 1 else 0) = …
      grind
    rw [Move.used, Multiset.map_cons, e]
    --> ⊢ … ≤ (((if Over X x m.a m.b then 1 else 0) + if On X x m.a m.b then 1 else 0) ::ₘ Multiset.map φ (if m.k = 2 then {(m.c, m.a, 2)} else 0)).sum
    rcases hm.kind with k | ⟨⟨k, h1, h2, -⟩ | ⟨k, h1⟩, u⟩
    --> k : m.k = 0
    · simp [Move.made, k, φ]
    --> u : Uni m.a m.b m.c;  k : m.k = 1;  h1 : m.a < m.c;  h2 : m.c < m.b
    · rify at h1 h2
      --> h1 : ↑m.a < ↑m.c;  h2 : ↑m.c < ↑m.b
      have a1 (g : Ge X x m.a m.c) := g.left u (g.range.2.1.trans h2)
      --> a1 : Ge X x m.a m.c → Over X x m.a m.b
      have a2 (g : Ge X x m.c m.b) := g.right u (h1.le.trans g.range.1)
      --> a2 : Ge X x m.c m.b → Over X x m.a m.b
      have a3 (g : Ge X x m.a m.c) (g' : Ge X x m.c m.b) := g.range.2.1.not_ge g'.range.1
      --> a3 : Ge X x m.a m.c → Ge X x m.c m.b → False
      simp [Move.made, k, φ]
      --> ⊢ ((if Ge X x m.a m.c then 1 else 0) + if Ge X x m.c m.b then 1 else 0) ≤ if Over X x m.a m.b then 1 else 0
      clear * - a1 a2 a3
      grind
    --> u : Uni m.a m.b m.c;  k : m.k = 2;  h1 : m.c < m.a
    · have a1 (g : Ge X x m.c m.b) := (lt_or_ge X m.a).imp (g.left u.rot.rot) (g.right u)
      --> a1 : Ge X x m.c m.b → Over X x m.c m.a ∨ Over X x m.a m.b
      simp [Move.made, k, φ]
      --> ⊢ ((if Ge X x m.c m.b then 1 else 0) + if On X x m.a m.b then 1 else 0) ≤ … + if Over X x m.c m.a then 1 else 0
      clear * - a1
      grind
  have start : ((front first 0).map φ).sum ≤ 1 := by
    rw [front, Multiset.map_map]
    --> ⊢ (Multiset.map (φ ∘ fun j => (first j, first (j + 1), 0)) (Multiset.range (n + m))).sum ≤ 1
    change ∑ j ∈ Finset.range (n + m), (if Ge X x (first j) (first (j + 1)) then 1 else 0) ≤ 1
    rw [← Finset.card_filter, Finset.card_le_one]
    --> ⊢ ∀ a ∈ {i ∈ Finset.range (n + m) | Ge X x (first i) (first (i + 1))}, ∀ b ∈ {i ∈ Finset.range (n + m) | Ge X x (first i) (first (i + 1))}, a = b
    intro i hi j hj
    --> i : ℕ;  hi : i ∈ {i ∈ Finset.range (n + m) | Ge X x (first i) (first (i + 1))};  j : ℕ
    --> hj : j ∈ {i ∈ Finset.range (n + m) | Ge X x (first i) (first (i + 1))}  ⊢ i = j
    replace hi := (Finset.mem_filter.1 hi).2.range
    --> hi : ↑(first i) ≤ X ∧ X < ↑(first (i + 1)) ∧ 0 ≤ height X x (first i) (first (i + 1))
    replace hj := (Finset.mem_filter.1 hj).2.range
    --> hj : ↑(first j) ≤ X ∧ X < ↑(first (j + 1)) ∧ 0 ≤ height X x (first j) (first (j + 1))
    have h1 := first_mono.reflect_lt (Nat.cast_lt.1 (hi.1.trans_lt hj.2.1))
    --> h1 : i < j + 1
    have h2 := first_mono.reflect_lt (Nat.cast_lt.1 (hj.1.trans_lt hi.2.1))
    --> h2 : j < i + 1
    omega
  have h1 := Multiset.sum_map_le_sum_map _ _ fun m hm => step m (h.ok m hm)
  --> h1 : (Multiset.map (fun m => (Multiset.map φ m.made).sum + if On X x m.a m.b then 1 else 0) (y ::ₘ z ::ₘ D)).sum ≤ (Multiset.map (fun m => (Multiset.map φ m.used).sum) (y ::ₘ z ::ₘ D)).sum
  have h2 := congrArg (fun M => (M.map φ).sum) h.bal
  --> h2 : (Multiset.map φ (allMade (y ::ₘ z ::ₘ D))).sum = (Multiset.map φ (allUsed (y ::ₘ z ::ₘ D))).sum
  simp only [allMade, allUsed, Multiset.map_add, Multiset.sum_add, Multiset.map_bind, Multiset.sum_bind,
    Multiset.sum_map_add, Multiset.map_cons, Multiset.sum_cons, if_pos hy, if_pos hz] at h1 h2
  --> h1 : (Multiset.map φ y.made).sum + 1 + ((Multiset.map φ z.made).sum + 1 + ((Multiset.map (fun i => (Multiset.map φ i.made).sum) D).sum + (Multiset.map (fun i => if On X x i.a i.b then 1 else 0) D).sum)) ≤ (Multiset.map φ y.used).sum + ((Multiset.map φ z.used).sum + (Multiset.map … D).sum)
  --> h2 : (Multiset.map φ (front first 0)).sum + ((Multiset.map φ y.made).sum + ((Multiset.map φ z.made).sum + (Multiset.map (fun a => (Multiset.map φ a.made).sum) D).sum)) = (Multiset.map φ (front last 2)).sum + ((Multiset.map φ y.used).sum + ((Multiset.map φ z.used).sum + (Multiset.map (fun a => (Multiset.map φ a.used).sum) D).sum))
  omega

theorem Cert.plane (h : Cert C) {x y : Move} (hx : x ∈ C) (hy : y ∈ C) {z : ℝ × ℝ}
    (h1 : z ∈ line (site x.a) (site x.b)) (h2 : z ∈ line (site y.a) (site y.b)) : y = x := by
  obtain ⟨D, rfl⟩ := Multiset.exists_cons_of_mem hx
  --> D : Multiset Move;  h : Cert (x ::ₘ D);  hx : x ∈ x ::ₘ D;  hy : y ∈ x ::ₘ D
  refine (Multiset.mem_cons.1 hy).resolve_right fun hD => ?_
  --> hD : y ∈ D  ⊢ False
  obtain ⟨E, rfl⟩ := Multiset.exists_cons_of_mem hD
  --> E : Multiset Move;  h : Cert (x ::ₘ y ::ₘ E);  hx : x ∈ x ::ₘ y ::ₘ E;  hy : y ∈ x ::ₘ y ::ₘ E
  --> hD : y ∈ y ::ₘ E
  exact h.not_two (on_of_mem (h.ok x hx).lt h1) (on_of_mem (h.ok y hy).lt h2)

theorem Cert.ext (h : Cert C) {x y : Move} (hx : x ∈ C) (hy : y ∈ C) (ha : y.a = x.a) (hb : y.b = x.b) :
    y = x := by
  obtain ⟨z, hz⟩ := line_nonempty (site x.a) (site x.b)
  --> z : ℝ × ℝ;  hz : z ∈ line (site x.a) (site x.b)
  exact h.plane hx hy hz (by rwa [ha, hb])

theorem Cert.nodup (h : Cert C) : C.Nodup := by
  rw [Multiset.nodup_iff_ne_cons_cons]
  --> ⊢ ∀ (a : Move) (t : Multiset Move), C ≠ a ::ₘ a ::ₘ t
  rintro x D rfl
  --> x : Move;  D : Multiset Move;  h : Cert (x ::ₘ x ::ₘ D)  ⊢ False
  obtain ⟨z, hz⟩ := line_nonempty (site x.a) (site x.b)
  --> z : ℝ × ℝ;  hz : z ∈ line (site x.a) (site x.b)
  have := on_of_mem (h.ok x (by simp)).lt hz
  --> this : On z.2 z.1 x.a x.b
  exact h.not_two this this

theorem Cert.mem_iff (h : Cert C) (a b t : ℕ) :
    ((a, b, t) ∈ front first 0 ∨ ∃ x ∈ C, x.k = 0 ∧ x.a = a ∧ x.b = b ∧ t = 2 ∨
      x.k = 1 ∧ (x.a = a ∧ x.c = b ∨ x.c = a ∧ x.b = b) ∧ t = 0 ∨ x.k = 2 ∧ x.c = a ∧ x.b = b ∧ t = 1) ↔
    (a, b, t) ∈ front last 2 ∨ ∃ x ∈ C, x.a = a ∧ x.b = b ∧ x.f = t ∧ t ≠ 2 ∨
      x.k = 2 ∧ x.c = a ∧ x.a = b ∧ t = 2 := by
  have := congrArg ((a, b, t) ∈ ·) h.bal
  --> this : ((a, b, t) ∈ allMade C) = ((a, b, t) ∈ allUsed C)
  simp only [allMade, allUsed, Multiset.mem_add, Multiset.mem_bind, eq_iff_iff] at this
  --> this : ((a, b, t) ∈ front first 0 ∨ ∃ a_1 ∈ C, (a, b, t) ∈ a_1.made) ↔ (a, b, t) ∈ front last 2 ∨ ∃ a_1 ∈ C, (a, b, t) ∈ a_1.used
  refine (iff_congr ?_ ?_).1 this <;>
    refine or_congr_right (exists_congr fun x => and_congr_right fun hx => ?_)
  --> x : Move;  hx : x ∈ C  ⊢ (a, b, t) ∈ x.made ↔ …
  · rcases (h.ok x hx).kind with k | ⟨⟨k, -⟩ | ⟨k, -⟩, -⟩ <;> simp [Move.made, k] <;> omega
  --> x : Move;  hx : x ∈ C
  --> ⊢ (a, b, t) ∈ x.used ↔ x.a = a ∧ x.b = b ∧ x.f = t ∧ t ≠ 2 ∨ x.k = 2 ∧ x.c = a ∧ x.a = b ∧ t = 2
  · have := (h.ok x hx).f
    --> this : x.f < 2
    by_cases k : x.k = 2 <;> simp [Move.used, k] <;> omega

theorem Cert.tag0 (h : Cert C) (a b : ℕ) :
    ((a, b, 0) ∈ front first 0 ∨ ∃ x ∈ C, x.k = 1 ∧ (x.a = a ∧ x.c = b ∨ x.c = a ∧ x.b = b)) ↔
    ∃ x ∈ C, x.a = a ∧ x.b = b ∧ x.f = 0 := by simpa [front] using h.mem_iff a b 0

theorem Cert.tag1 (h : Cert C) (a b : ℕ) :
    (∃ x ∈ C, x.k = 2 ∧ x.c = a ∧ x.b = b) ↔ ∃ x ∈ C, x.a = a ∧ x.b = b ∧ x.f = 1 := by
  simpa [front] using h.mem_iff a b 1

theorem Cert.tag2 (h : Cert C) (a b : ℕ) : (∃ x ∈ C, x.k = 0 ∧ x.a = a ∧ x.b = b) ↔
    (a, b, 2) ∈ front last 2 ∨ ∃ x ∈ C, x.k = 2 ∧ x.c = a ∧ x.a = b := by
  simpa [front] using h.mem_iff a b 2

theorem Cert.prim (h : Cert C) {x : Move} (hx : x ∈ C) : Prim x.a x.b := by
  have hf := (h.ok x hx).f.ne
  --> hf : x.f ≠ 2
  rcases (h.mem_iff x.a x.b x.f).2 (.inr ⟨x, hx, .inl ⟨rfl, rfl, rfl, hf⟩⟩) with h1 | ⟨y, hy, h1⟩
  --> h1 : (x.a, x.b, x.f) ∈ front first 0
  · simp only [front, Multiset.mem_map, Multiset.mem_range, Prod.mk.injEq] at h1
    --> h1 : ∃ a < n + m, first a = x.a ∧ first (a + 1) = x.b ∧ 0 = x.f
    obtain ⟨j, hj, h1, h2, -⟩ := h1
    --> j : ℕ;  hj : j < n + m;  h1 : first j = x.a;  h2 : first (j + 1) = x.b
    exact h1 ▸ h2 ▸ prim_first hj
  --> y : Move;  hy : y ∈ C
  --> h1 : y.k = 0 ∧ y.a = x.a ∧ y.b = x.b ∧ x.f = 2 ∨ y.k = 1 ∧ (y.a = x.a ∧ y.c = x.b ∨ y.c = x.a ∧ y.b = x.b) ∧ x.f = 0 ∨ y.k = 2 ∧ y.c = x.a ∧ y.b = x.b ∧ x.f = 1
  have u := ((h.ok y hy).kind.resolve_left (by omega)).2
  --> u : Uni y.a y.b y.c
  rcases h1 with h1 | ⟨-, ⟨h1, h2⟩ | ⟨h1, h2⟩, -⟩ | ⟨-, h1, h2, -⟩
  --> h1 : y.k = 0 ∧ y.a = x.a ∧ y.b = x.b ∧ x.f = 2
  exacts [absurd h1.2.2.2 hf, h1 ▸ h2 ▸ u.rot.rot.prim.symm, h1 ▸ h2 ▸ u.rot.prim.symm,
    h1 ▸ h2 ▸ u.rot.prim.symm]

def Move.edge (x : Move) : ℕ × ℕ := (x.a, x.b)

/-- The length of the longest side of the move's triangle. -/
def Move.len (x : Move) : ℕ := x.b - min x.a x.c

/-- The triangles of `C` that are longer than `l` are in `D`. -/
def Sub (l : ℕ) (C D : Multiset Move) : Prop :=
  ∀ x ∈ C, x.k ≠ 0 → l < x.len → ∃ y ∈ D, y.a = x.a ∧ y.b = x.b ∧ y.k = x.k ∧ y.c = x.c

/-- The edges of `C` that are made by a merge and then split are in `D`. -/
def DownSub (C D : Multiset Move) : Prop := ∀ x ∈ C, x.f = 1 → x.k = 1 → ∃ y ∈ D, y.a = x.a ∧ y.b = x.b

theorem Cert.order (h : Cert C) {x : Move} (hx : x ∈ C) : x.a < x.b ∧ x.f < 2 ∧
    x.len = x.b - min x.a x.c ∧ (x.k = 0 ∨ x.k = 1 ∧ x.a < x.c ∧ x.c < x.b ∨ x.k = 2 ∧ x.c < x.a) := by
  obtain ⟨h1, h2, -, h3 | ⟨h3, -⟩⟩ := h.ok x hx <;> exact ⟨h1, h2, rfl, by omega⟩

theorem Sub.transfer {x : Move} (s : Sub (x.b - x.a) C D) (hC : Cert C) (hD : Cert D) (hx : x ∈ C) :
    (x.f = 0 → ∃ y ∈ D, y.a = x.a ∧ y.b = x.b ∧ y.f = 0) ∧
    (x.k ≠ 1 → ∃ y ∈ D, y.a = x.a ∧ y.b = x.b ∧ y.k = x.k) := by
  refine ⟨fun hf => (hD.tag0 ..).1 (((hC.tag0 ..).2 ⟨x, hx, rfl, rfl, hf⟩).imp_right ?_), fun hk => ?_⟩
  --> hf : x.f = 0
  --> ⊢ (∃ x_1 ∈ C, x_1.k = 1 ∧ (x_1.a = x.a ∧ x_1.c = x.b ∨ x_1.c = x.a ∧ x_1.b = x.b)) → ∃ x_1 ∈ D, x_1.k = 1 ∧ (x_1.a = x.a ∧ x_1.c = x.b ∨ x_1.c = x.a ∧ x_1.b = x.b)
  · rintro ⟨y, hy, h⟩
    --> y : Move;  hy : y ∈ C;  h : y.k = 1 ∧ (y.a = x.a ∧ y.c = x.b ∨ y.c = x.a ∧ y.b = x.b)
    have := hC.order hy
    --> this : y.a < y.b ∧ y.f < 2 ∧ y.len = y.b - min y.a y.c ∧ (y.k = 0 ∨ y.k = 1 ∧ y.a < y.c ∧ y.c < y.b ∨ y.k = 2 ∧ y.c < y.a)
    obtain ⟨z, hz, h'⟩ := s y hy (by omega) (by omega)
    --> z : Move;  hz : z ∈ D;  h' : z.a = y.a ∧ z.b = y.b ∧ z.k = y.k ∧ z.c = y.c
    exact ⟨z, hz, by omega⟩
  --> hk : x.k ≠ 1  ⊢ ∃ y ∈ D, y.a = x.a ∧ y.b = x.b ∧ y.k = x.k
  by_cases k : x.k = 0
  --> k : x.k = 0
  · obtain ⟨y, hy, h⟩ := (hD.tag2 x.a x.b).2 <| ((hC.tag2 ..).1 ⟨x, hx, k, rfl, rfl⟩).imp_right <| by
      --> ⊢ (∃ x_1 ∈ C, x_1.k = 2 ∧ x_1.c = x.a ∧ x_1.a = x.b) → ∃ x_1 ∈ D, x_1.k = 2 ∧ x_1.c = x.a ∧ x_1.a = x.b
      rintro ⟨y, hy, h⟩
      --> y : Move;  hy : y ∈ C;  h : y.k = 2 ∧ y.c = x.a ∧ y.a = x.b
      have := hC.order hy
      --> this : y.a < y.b ∧ y.f < 2 ∧ y.len = y.b - min y.a y.c ∧ (y.k = 0 ∨ y.k = 1 ∧ y.a < y.c ∧ y.c < y.b ∨ y.k = 2 ∧ y.c < y.a)
      obtain ⟨z, hz, h'⟩ := s y hy (by omega) (by omega)
      --> z : Move;  hz : z ∈ D;  h' : z.a = y.a ∧ z.b = y.b ∧ z.k = y.k ∧ z.c = y.c
      exact ⟨z, hz, by omega⟩
    --> y : Move;  hy : y ∈ D;  h : y.k = 0 ∧ y.a = x.a ∧ y.b = x.b
    exact ⟨y, hy, by omega⟩
  --> k : ¬x.k = 0
  · have := hC.order hx
    --> this : x.a < x.b ∧ x.f < 2 ∧ x.len = x.b - min x.a x.c ∧ (x.k = 0 ∨ x.k = 1 ∧ x.a < x.c ∧ x.c < x.b ∨ x.k = 2 ∧ x.c < x.a)
    obtain ⟨z, hz, h'⟩ := s x hx k (by omega)
    --> z : Move;  hz : z ∈ D;  h' : z.a = x.a ∧ z.b = x.b ∧ z.k = x.k ∧ z.c = x.c
    exact ⟨z, hz, by omega⟩

theorem Sub.same {x : Move} (s : Sub (x.b - x.a) C D) (s' : Sub (x.b - x.a) D C) (hC : Cert C)
    (hD : Cert D) (d : DownSub C D) (hx : x ∈ C) :
    ∃ y ∈ D, y.a = x.a ∧ y.b = x.b ∧ y.f = x.f ∧ y.k = x.k := by
  have key {C D} {x y : Move} (s : Sub (x.b - x.a) C D) (hC : Cert C) (hD : Cert D) (hx : x ∈ C)
      (hy : y ∈ D) (ha : y.a = x.a) (hb : y.b = x.b) : (x.f = 0 → y.f = 0) ∧ (x.k ≠ 1 → y.k = x.k) := by
    refine (s.transfer hC hD hx).imp ?_ ?_ <;>
    · intro h1 h2
      obtain ⟨z, hz, za, zb, h⟩ := h1 h2
      rwa [← hD.ext hy hz (za.trans ha.symm) (zb.trans hb.symm)]
  have hf := (hC.ok x hx).f
  --> hf : x.f < 2
  obtain ⟨y, hy, ha, hb⟩ : ∃ y ∈ D, y.a = x.a ∧ y.b = x.b := by
    obtain ⟨h1, h2⟩ := s.transfer hC hD hx
    --> h1 : x.f = 0 → ∃ y ∈ D, y.a = x.a ∧ y.b = x.b ∧ y.f = 0
    --> h2 : x.k ≠ 1 → ∃ y ∈ D, y.a = x.a ∧ y.b = x.b ∧ y.k = x.k
    obtain h | h | h : x.f = 0 ∨ x.k ≠ 1 ∨ x.f = 1 ∧ x.k = 1 := by omega
    exacts [(h1 h).imp (by tauto), (h2 h).imp (by tauto), d x hx h.1 h.2]
  have h1 := key s hC hD hx hy ha hb
  --> h1 : (x.f = 0 → y.f = 0) ∧ (x.k ≠ 1 → y.k = x.k)
  have h2 := key (by rwa [ha, hb]) hD hC hy hx ha.symm hb.symm
  --> h2 : (y.f = 0 → x.f = 0) ∧ (y.k ≠ 1 → x.k = y.k)
  have := (hD.ok y hy).f
  --> this : y.f < 2
  exact ⟨y, hy, ha, hb, by omega, by omega⟩

theorem Sub.step {l : ℕ} (s : Sub (l + 1) C D) (s' : Sub (l + 1) D C) (hC : Cert C)
    (hD : Cert D) (d : DownSub C D) : Sub l C D := by
  intro x hx k hl
  --> x : Move;  hx : x ∈ C;  k : x.k ≠ 0;  hl : l < x.len
  --> ⊢ ∃ y ∈ D, y.a = x.a ∧ y.b = x.b ∧ y.k = x.k ∧ y.c = x.c
  by_cases hl' : l + 1 < x.len
  --> hl' : l + 1 < x.len
  · exact s x hx k hl'
  --> hl' : ¬l + 1 < x.len
  have u := ((hC.ok x hx).kind.resolve_left k).2
  --> u : Uni x.a x.b x.c
  obtain ⟨h1, -, h2, h3 | h3 | h3⟩ := hC.order hx
  --> h1 : x.a < x.b;  h2 : x.len = x.b - min x.a x.c;  h3 : x.k = 0
  · contradiction
  --> h1 : x.a < x.b;  h2 : x.len = x.b - min x.a x.c;  h3 : x.k = 1 ∧ x.a < x.c ∧ x.c < x.b
  · rw [show l + 1 = x.b - x.a by omega] at s s'
    --> s' : Sub (x.b - x.a) D C;  s : Sub (x.b - x.a) C D
    obtain ⟨y, hy, ha, hb, -, hk⟩ := s.same s' hC hD d hx
    --> y : Move;  hy : y ∈ D;  ha : y.a = x.a;  hb : y.b = x.b;  hk : y.k = x.k
    have v := ((hD.ok y hy).kind.resolve_left (by omega)).2
    --> v : Uni y.a y.b y.c
    have := hD.order hy
    --> this : y.a < y.b ∧ y.f < 2 ∧ y.len = y.b - min y.a y.c ∧ (y.k = 0 ∨ y.k = 1 ∧ y.a < y.c ∧ y.c < y.b ∨ y.k = 2 ∧ y.c < y.a)
    rw [ha, hb] at v
    --> v : Uni x.a x.b y.c
    exact ⟨y, hy, ha, hb, hk, v.unique u (by omega)⟩
  --> h1 : x.a < x.b;  h2 : x.len = x.b - min x.a x.c;  h3 : x.k = 2 ∧ x.c < x.a
  · obtain ⟨z, hz, h4⟩ := (hC.tag1 ..).1 ⟨x, hx, h3.1, rfl, rfl⟩
    --> z : Move;  hz : z ∈ C;  h4 : z.a = x.c ∧ z.b = x.b ∧ z.f = 1
    rw [show l + 1 = z.b - z.a by omega] at s s'
    --> s' : Sub (z.b - z.a) D C;  s : Sub (z.b - z.a) C D
    obtain ⟨w, hw, h5⟩ := s.same s' hC hD d hz
    --> w : Move;  hw : w ∈ D;  h5 : w.a = z.a ∧ w.b = z.b ∧ w.f = z.f ∧ w.k = z.k
    obtain ⟨y, hy, hk, hc, hb⟩ := (hD.tag1 x.c x.b).2 ⟨w, hw, by omega⟩
    --> y : Move;  hy : y ∈ D;  hk : y.k = 2;  hc : y.c = x.c;  hb : y.b = x.b
    have v := ((hD.ok y hy).kind.resolve_left (by omega)).2
    --> v : Uni y.a y.b y.c
    have := hD.order hy
    --> this : y.a < y.b ∧ y.f < 2 ∧ y.len = y.b - min y.a y.c ∧ (y.k = 0 ∨ y.k = 1 ∧ y.a < y.c ∧ y.c < y.b ∨ y.k = 2 ∧ y.c < y.a)
    rw [hc, hb] at v
    --> v : Uni y.a x.b x.c
    exact ⟨y, hy, v.rot.unique u.rot (by omega), hb, by omega, hc⟩

/-- A plane graph lies in at most one triangulation whose down-flippable edges it contains. -/
theorem Cert.same (hC : Cert C) (hD : Cert D) (d : DownSub C D) (d' : DownSub D C) {x y : Move}
    (hx : x ∈ C) (hy : y ∈ D) (ha : y.a = x.a) (hb : y.b = x.b) : y.k = x.k := by
  have key (r : ℕ) : ∀ l, ay * n + m ≤ l + r → Sub l C D ∧ Sub l D C := by
    induction r with
    | zero =>
      --> ⊢ ∀ (l : ℕ), ay * n + m ≤ l + 0 → Sub l C D ∧ Sub l D C
      intro l hl
      --> l : ℕ;  hl : ay * n + m ≤ l + 0
      have {C D} (h : Cert C) : Sub l C D := fun x hx _ hl' => by
        --> hC : Cert C✝;  hD : Cert D✝;  d : DownSub C✝ D✝;  d' : DownSub D✝ C✝;  hx✝ : x✝¹ ∈ C✝;  hy : y ∈ D✝
        --> ha : y.a = x✝¹.a;  hb : y.b = x✝¹.b;  h : Cert C;  x✝ : x.k ≠ 0;  hl' : l < x.len
        --> ⊢ ∃ y ∈ D, y.a = x.a ∧ y.b = x.b ∧ y.k = x.k ∧ y.c = x.c
        have := (h.ok x hx).small
        --> this : x.b ≤ ay * n + m
        unfold Move.len at hl'
        --> hl' : l < x.b - min x.a x.c
        omega
      exact ⟨this hC, this hD⟩
    | succ r ih =>
      --> ih : ∀ (l : ℕ), ay * n + m ≤ l + r → Sub l C D ∧ Sub l D C
      --> ⊢ ∀ (l : ℕ), ay * n + m ≤ l + (r + 1) → Sub l C D ∧ Sub l D C
      intro l hl
      --> l : ℕ;  hl : ay * n + m ≤ l + (r + 1)
      obtain ⟨s, s'⟩ := ih (l + 1) (by omega)
      --> s : Sub (l + 1) C D;  s' : Sub (l + 1) D C
      exact ⟨s.step s' hC hD d, s'.step s hD hC d'⟩
  obtain ⟨s, s'⟩ := key _ (x.b - x.a) (Nat.le_add_left ..)
  --> s : Sub (x.b - x.a) C D;  s' : Sub (x.b - x.a) D C
  obtain ⟨z, hz, za, zb, -, h⟩ := s.same s' hC hD d hx
  --> z : Move;  hz : z ∈ D;  za : z.a = x.a;  zb : z.b = x.b;  h : z.k = x.k
  rwa [← hD.ext hy hz (za.trans ha.symm) (zb.trans hb.symm)]

/-- Edges that don't give a free choice: those forced to be present, and those left to the next box. -/
abbrev Move.Forced (x : Move) : Prop := x.f = 1 ∧ x.k = 1 ∨ Wall x.a x.b

structure Compatible (G : Finset (ℕ × ℕ)) (C : Multiset Move) : Prop where
  cert : Cert C
  down : ∀ x ∈ C, x.f = 1 → x.k = 1 → x.edge ∈ G
  sub : ∀ e ∈ G, ∃ x ∈ C, x.edge = e ∧ ¬Wall x.a x.b

theorem Compatible.downSub {G : Finset (ℕ × ℕ)} (hC : Compatible G C) (hD : Compatible G D) :
    DownSub C D := fun x hx hf hk =>
  (hD.sub _ (hC.down x hx hf hk)).imp fun _ h => ⟨h.1, Prod.ext_iff.1 h.2.1⟩

theorem finite_compatible : {G | ∃ C, Compatible G C}.Finite := by
  refine (Set.finite_Iic (Finset.Iic (ay * n + m, ay * n + m))).subset ?_
  --> ⊢ {G | ∃ C, Compatible G C} ⊆ Set.Iic (Finset.Iic (ay * n + m, ay * n + m))
  rintro G ⟨C, h⟩ e he
  --> G : Finset (ℕ × ℕ);  C : Multiset Move;  h : Compatible G C;  e : ℕ × ℕ;  he : e ∈ G
  --> ⊢ e ∈ Finset.Iic (ay * n + m, ay * n + m)
  obtain ⟨x, hx, rfl, -⟩ := h.sub e he
  --> x : Move;  hx : x ∈ C;  he : x.edge ∈ G  ⊢ x.edge ∈ Finset.Iic (ay * n + m, ay * n + m)
  have h1 := (h.cert.ok x hx).lt
  --> h1 : x.a < x.b
  have h2 := (h.cert.ok x hx).small
  --> h2 : x.b ≤ ay * n + m
  exact Finset.mem_Iic.2 (Prod.mk_le_mk.2 (by omega))

noncomputable def graphs : Finset (Finset (ℕ × ℕ)) := finite_compatible.toFinset

theorem mem_graphs {G : Finset (ℕ × ℕ)} : G ∈ graphs ↔ ∃ C, Compatible G C := Set.Finite.mem_toFinset _

theorem family_graphs : Family (site ·.1) (site ·.2) graphs := by
  constructor <;> simp only [mem_graphs]
  --> ⊢ ∀ (G : Finset (ℕ × ℕ)), (∃ C, Compatible G C) → ∀ e ∈ G, Fits (site e.1) (site e.2)
  · rintro G ⟨C, h⟩ e he
    --> G : Finset (ℕ × ℕ);  C : Multiset Move;  h : Compatible G C;  e : ℕ × ℕ;  he : e ∈ G
    obtain ⟨x, hx, rfl, w⟩ := h.sub e he
    --> x : Move;  hx : x ∈ C;  w : ¬Wall x.a x.b;  he : x.edge ∈ G  ⊢ Fits (site x.edge.1) (site x.edge.2)
    obtain ⟨h1, -, h2, -⟩ := h.cert.ok x hx
    --> h1 : x.a < x.b;  h2 : row x.a ≤ ax * m ∧ row x.b ≤ ax * m ∧ col x.b ≤ ax * n
    unfold Wall at w
    --> w : ¬(col x.a = ax * n ∨ row x.a = ax * m ∧ row x.b = ax * m)
    obtain ⟨h3, h4⟩ := (h.cert.ok x hx).inBox
    --> h3 : InBox (site x.a);  h4 : InBox (site x.b)
    have := col_mono h1.le
    --> this : col x.a ≤ col x.b
    refine ⟨h3, h4, ?_, ?_, (h.cert.prim hx).not_mem h1⟩
    --> ⊢ (site x.edge.1).1 < ↑ax * ↑n ∨ (site x.edge.2).1 < ↑ax * ↑n
    · simp only [site, Move.edge]
      --> ⊢ ↑(col x.a) < ↑ax * ↑n ∨ ↑(col x.b) < ↑ax * ↑n
      omega
    --> ⊢ level (site x.edge.1) < ↑ax * ↑m ∨ level (site x.edge.2) < ↑ax * ↑m
    · simp only [level_site, Move.edge]
      --> ⊢ ↑(row x.a) < ↑ax * ↑m ∨ ↑(row x.b) < ↑ax * ↑m
      omega
  --> ⊢ ∀ (G : Finset (ℕ × ℕ)), (∃ C, Compatible G C) → ∀ e ∈ G, ∀ f ∈ G, ∀ z ∈ line (site e.1) (site e.2), z ∈ line (site f.1) (site f.2) → e = f
  · rintro G ⟨C, h⟩ e he f hf z h1 h2
    --> G : Finset (ℕ × ℕ);  C : Multiset Move;  h : Compatible G C;  e : ℕ × ℕ;  he : e ∈ G;  f : ℕ × ℕ
    --> hf : f ∈ G;  z : ℝ × ℝ;  h1 : z ∈ line (site e.1) (site e.2);  h2 : z ∈ line (site f.1) (site f.2)
    obtain ⟨x, hx, rfl, -⟩ := h.sub e he
    --> x : Move;  hx : x ∈ C;  he : x.edge ∈ G;  h1 : z ∈ line (site x.edge.1) (site x.edge.2)  ⊢ x.edge = f
    obtain ⟨y, hy, rfl, -⟩ := h.sub f hf
    --> y : Move;  hy : y ∈ C;  hf : y.edge ∈ G;  h2 : z ∈ line (site y.edge.1) (site y.edge.2)
    --> ⊢ x.edge = y.edge
    rw [h.cert.plane hx hy h1 h2]
  --> ⊢ ∀ (G : Finset (ℕ × ℕ)), (∃ C, Compatible G C) → ∀ (H : Finset (ℕ × ℕ)), (∃ C, Compatible H C) → ∀ e ∈ G, ∀ f ∈ H, s(site e.1, site e.2) = s(site f.1, site f.2) → e = f
  · rintro G ⟨C, h⟩ H ⟨D, h'⟩ e he f hf
    --> G : Finset (ℕ × ℕ);  C : Multiset Move;  h : Compatible G C;  H : Finset (ℕ × ℕ);  D : Multiset Move
    --> h' : Compatible H D;  e : ℕ × ℕ;  he : e ∈ G;  f : ℕ × ℕ;  hf : f ∈ H
    obtain ⟨x, hx, rfl, -⟩ := h.sub e he
    --> x : Move;  hx : x ∈ C;  he : x.edge ∈ G
    --> ⊢ s(site x.edge.1, site x.edge.2) = s(site f.1, site f.2) → x.edge = f
    obtain ⟨y, hy, rfl, -⟩ := h'.sub f hf
    --> y : Move;  hy : y ∈ D;  hf : y.edge ∈ H
    --> ⊢ s(site x.edge.1, site x.edge.2) = s(site y.edge.1, site y.edge.2) → x.edge = y.edge
    have h1 := (h.cert.ok x hx).lt
    --> h1 : x.a < x.b
    have h2 := (h'.cert.ok y hy).lt
    --> h2 : y.a < y.b
    simp only [Sym2.eq_iff, site, Move.edge, Prod.mk.injEq]
    --> ⊢ (↑(col x.a) = ↑(col y.a) ∧ ↑x.a = ↑y.a) ∧ ↑(col x.b) = ↑(col y.b) ∧ ↑x.b = ↑y.b ∨ (↑(col x.a) = ↑(col y.b) ∧ ↑x.a = ↑y.b) ∧ ↑(col x.b) = ↑(col y.a) ∧ ↑x.b = ↑y.a → x.a = y.a ∧ x.b = y.b
    omega

/-- What lies above the edge from `a` to `b` in the triangulation of `G`. -/
noncomputable def reply (G : Finset (ℕ × ℕ)) (a b : ℕ) : ℕ :=
  Classical.epsilon fun k => ∃ C, Compatible G C ∧ ∃ x ∈ C, x.a = a ∧ x.b = b ∧ x.k = k

theorem Compatible.reply_eq {G : Finset (ℕ × ℕ)} (h : Compatible G C) {x : Move} (hx : x ∈ C) :
    reply G x.a x.b = x.k := by
  obtain ⟨D, h', y, hy, ha, hb, hk⟩ := Classical.epsilon_spec
    (p := fun k => ∃ C, Compatible G C ∧ ∃ y ∈ C, y.a = x.a ∧ y.b = x.b ∧ y.k = k)
    ⟨_, C, h, x, hx, rfl, rfl, rfl⟩
  --> D : Multiset Move;  h' : Compatible G D;  y : Move;  hy : y ∈ D;  ha : y.a = x.a;  hb : y.b = x.b
  --> hk : y.k = Classical.epsilon fun k => ∃ C, Compatible G C ∧ ∃ y ∈ C, y.a = x.a ∧ y.b = x.b ∧ y.k = k
  exact hk.symm.trans (h.cert.same h'.cert (h.downSub h') (h'.downSub h) hx hy ha hb)

open Classical in
theorem Cert.many (h : Cert C) :
    2 ^ C.countP (¬·.Forced) ≤ (graphs.filter (Compatible · C)).card := by
  let free := (C.filter (¬·.Forced)).toFinset
  let g (A : Finset Move) := (C.toFinset.filter fun x => x.f = 1 ∧ x.k = 1 ∨ x ∈ A).image Move.edge
  have mem (A e) : e ∈ g A ↔ ∃ x, (x ∈ C ∧ (x.f = 1 ∧ x.k = 1 ∨ x ∈ A)) ∧ x.edge = e := by simp [g]
  have hfree {A x} (hA : A ∈ free.powerset) (hx : x ∈ A) : x ∈ C ∧ ¬x.Forced :=
    Multiset.mem_filter.1 (Multiset.mem_toFinset.1 (Finset.mem_powerset.1 hA hx))
  rw [Multiset.countP_eq_card_filter, ← Multiset.toFinset_card_of_nodup (h.nodup.filter _),
    ← Finset.card_powerset]
  --> ⊢ (Multiset.filter (fun x => ¬x.Forced) C).toFinset.powerset.card ≤ {x ∈ graphs | Compatible x C}.card
  refine Finset.card_le_card_of_injOn g (fun A hA => ?_) fun A hA B hB e => ?_
  --> A : Finset Move;  hA : A ∈ ↑(Multiset.filter (fun x => ¬x.Forced) C).toFinset.powerset
  --> ⊢ g A ∈ ↑({x ∈ graphs | Compatible x C})
  · have : Compatible (g A) C := by
      refine ⟨h, fun x hx hf hk => (mem ..).2 ⟨x, ⟨hx, .inl ⟨hf, hk⟩⟩, rfl⟩, fun e he => ?_⟩
      --> e : ℕ × ℕ;  he : e ∈ g A  ⊢ ∃ x ∈ C, x.edge = e ∧ ¬Wall x.a x.b
      obtain ⟨x, ⟨hx, h1 | h1⟩, rfl⟩ := (mem ..).1 he
      --> x : Move;  hx : x ∈ C;  h1 : x.f = 1 ∧ x.k = 1;  he : x.edge ∈ g A
      --> ⊢ ∃ x_1 ∈ C, x_1.edge = x.edge ∧ ¬Wall x_1.a x_1.b
      · exact ⟨x, hx, rfl, (((h.ok x hx).kind.resolve_left (by omega)).1.resolve_right (by omega)).2.2.2⟩
      --> x : Move;  hx : x ∈ C;  h1 : x ∈ A;  he : x.edge ∈ g A
      --> ⊢ ∃ x_1 ∈ C, x_1.edge = x.edge ∧ ¬Wall x_1.a x_1.b
      · exact ⟨x, hx, rfl, fun w => (hfree hA h1).2 (.inr w)⟩
    exact Finset.mem_filter.2 ⟨mem_graphs.2 ⟨C, this⟩, this⟩
  --> A : Finset Move;  hA : A ∈ ↑(Multiset.filter (fun x => ¬x.Forced) C).toFinset.powerset
  --> B : Finset Move;  hB : B ∈ ↑(Multiset.filter (fun x => ¬x.Forced) C).toFinset.powerset;  e : g A = g B
  --> ⊢ A = B
  · have {A B} (hA : A ∈ free.powerset) (e : g A = g B) : A ⊆ B := fun x hx => by
      --> hA✝ : A✝ ∈ ↑(Multiset.filter (fun x => ¬x.Forced) C).toFinset.powerset
      --> hB : B✝ ∈ ↑(Multiset.filter (fun x => ¬x.Forced) C).toFinset.powerset;  e✝ : g A✝ = g B✝
      --> hA : A ∈ free.powerset;  x : Move;  hx : x ∈ A  ⊢ x ∈ B
      obtain ⟨h1, h2⟩ := hfree hA hx
      --> h1 : x ∈ C;  h2 : ¬x.Forced
      obtain ⟨y, ⟨hy, h3⟩, h4⟩ := (mem B x.edge).1 (e ▸ (mem A _).2 ⟨x, ⟨h1, .inr hx⟩, rfl⟩)
      --> y : Move;  h4 : y.edge = x.edge;  hy : y ∈ C;  h3 : y.f = 1 ∧ y.k = 1 ∨ y ∈ B
      obtain rfl := h.ext h1 hy (congrArg Prod.fst h4) (congrArg Prod.snd h4)
      --> hx : y ∈ A;  h1 : y ∈ C;  h2 : ¬y.Forced;  h4 : y.edge = y.edge  ⊢ y ∈ B
      exact h3.resolve_left fun w => h2 (.inl w)
    exact (this hA e).antisymm (this hB e.symm)

end Low

end

section



/-! Sequential Monte Carlo: four particles continue the triangulation for a block of moves, and one survives. -/

namespace Low
open Chance Finset Cell

/-- `game`, where player `i` bets only on the numbers `idx i s`. -/
theorem game_on {ι κ : Type} {R : ℕ} (hR : 0 < R) (n : ℕ) (I : Finset ι) (S : Finset κ) (idx : ι → κ → ℕ)
    (inj : ∀ i, ∀ s ∈ S, ∀ t ∈ S, idx i s = idx i t → s = t) (lt : ∀ i, ∀ s ∈ S, idx i s < n)
    (X : ι → κ → Draw → ℕ → ℝ) (h0 : ∀ i s d k, 0 ≤ X i s d k)
    (causal : ∀ i, ∀ s ∈ S, ∀ d e, Agree (fun _ => R) (idx i s) d e → X i s d = X i s e)
    (fair : ∀ i s d, ∑ k ∈ range R, X i s d k ≤ R) {C : ℝ} (hC : 0 ≤ C) (E : Set Draw)
    (hE : ∀ d ∈ E, C ≤ ∑ i ∈ I, ∏ s ∈ S, X i s d (randint d (idx i s) R)) :
    C * law.real E ≤ I.card := by
  refine game (fun _ => hR) n I (fun i j d k => ∏ s ∈ S with idx i s = j, X i s d k)
    (fun _ _ _ _ => prod_nonneg fun _ _ => h0 ..) ?_ ?_ hC E ?_
  --> ⊢ ∀ (i : ι), ∀ j < n, ∀ (d e : Draw), Agree (fun x => R) j d e → (fun k => ∏ s ∈ S with idx i s = j, X i s d k) = fun k => ∏ s ∈ S with idx i s = j, X i s e k
  · refine fun i j _ d e h => funext fun k => prod_congr rfl fun s hs => ?_
    --> i : ι;  j : ℕ;  x✝ : j < n;  d e : Draw;  h : Agree (fun x => R) j d e;  k : ℕ;  s : κ
    --> hs : s ∈ {s ∈ S | idx i s = j}  ⊢ X i s d k = X i s e k
    obtain ⟨hS, rfl⟩ := mem_filter.1 hs
    --> hS : s ∈ S;  x✝ : idx i s < n;  h : Agree (fun x => R) (idx i s) d e
    --> hs : s ∈ {s_1 ∈ S | idx i s_1 = idx i s}
    rw [causal i s hS d e h]
  --> ⊢ ∀ (i : ι), ∀ j < n, ∀ (d : Draw), ∑ k ∈ range R, ∏ s ∈ S with idx i s = j, X i s d k ≤ ↑R
  · intro i j _ d
    --> i : ι;  j : ℕ;  a✝ : j < n;  d : Draw
    rcases (S.filter (idx i · = j)).eq_empty_or_nonempty with h | ⟨s, h⟩
    --> h : {x ∈ S | idx i x = j} = ∅
    · simp [h]
    --> s : κ;  h : s ∈ {x ∈ S | idx i x = j}
    obtain ⟨hs, rfl⟩ := mem_filter.1 h
    --> hs : s ∈ S;  a✝ : idx i s < n;  h : s ∈ {x ∈ S | idx i x = idx i s}
    --> ⊢ ∑ k ∈ range R, ∏ s ∈ S with idx i s = idx i s, X i s d k ≤ ↑R
    rw [eq_singleton_iff_unique_mem.2 ⟨h, fun t ht => inj i t (mem_filter.1 ht).1 s hs (mem_filter.1 ht).2⟩]
    --> ⊢ ∑ k ∈ range R, ∏ s ∈ {s}, X i s d k ≤ ↑R
    simpa using fair i s d
  --> ⊢ ∀ d ∈ E, C ≤ ∑ i ∈ I, ∏ j ∈ range n, ∏ s ∈ S with idx i s = j, X i s d (randint d j R)
  · refine fun d hd => (hE d hd).trans_eq (sum_congr rfl fun i _ => ?_)
    --> d : Draw;  hd : d ∈ E;  i : ι;  x✝ : i ∈ I
    --> ⊢ ∏ s ∈ S, X i s d (randint d (idx i s) R) = ∏ j ∈ range n, ∏ s ∈ S with idx i s = j, X i s d (randint d j R)
    rw [← prod_fiberwise_of_maps_to fun s hs => mem_range.2 (lt i s hs)]
    --> ⊢ ∏ j ∈ range n, ∏ i_1 ∈ S with idx i i_1 = j, X i i_1 d (randint d (idx i i_1) R) = …
    exact prod_congr rfl fun j _ => prod_congr rfl fun s hs => by rw [(mem_filter.1 hs).2]

variable [Cell]
noncomputable section

def answer (u lo hi : ℕ) : ℕ := if u < lo then 0 else if u < hi then 1 else 2

def width (R k lo hi : ℕ) : ℕ := if k = 0 then lo else if k = 1 then hi - lo else R - hi

theorem card_answer (R k lo hi : ℕ) : ((range R).filter (k = answer · lo hi)).card ≤ width R k lo hi := by
  refine (card_le_card (t := if k = 0 then Ico 0 lo else if k = 1 then Ico lo hi else Ico hi R) ?_).trans ?_
  --> ⊢ {x ∈ range R | k = answer x lo hi} ⊆ if k = 0 then Ico 0 lo else if k = 1 then Ico lo hi else Ico hi R
  · intro u hu
    --> u : ℕ;  hu : u ∈ {x ∈ range R | k = answer x lo hi}
    --> ⊢ u ∈ if k = 0 then Ico 0 lo else if k = 1 then Ico lo hi else Ico hi R
    obtain ⟨hR, rfl⟩ := mem_filter.1 hu
    --> hR : u ∈ range R;  hu : u ∈ {x ∈ range R | answer u lo hi = answer x lo hi}
    --> ⊢ u ∈ if answer u lo hi = 0 then Ico 0 lo else if answer u lo hi = 1 then Ico lo hi else Ico hi R
    rw [mem_range] at hR
    --> hR : u < R
    by_cases h1 : u < lo <;> by_cases h2 : u < hi <;> simp [answer, h1, h2] <;> omega
  --> ⊢ #(if k = 0 then Ico 0 lo else if k = 1 then Ico lo hi else Ico hi R) ≤ width R k lo hi
  · unfold width
    --> ⊢ … ≤ if k = 0 then lo else if k = 1 then hi - lo else R - hi
    split_ifs <;> simp

open Classical in
def price (R u : ℕ) (x : Move) (lo hi : ℕ) : ℕ :=
  if 2 ≤ x.f then 2 * R else
  if x.k = answer u lo hi ∧ x.Ok then (if x.Forced then 2 else 1) * width R x.k lo hi else 0

def code (N : ℕ) (t : ℕ × ℕ × ℕ) : ℕ := N + ((1073741824 * t.1 + t.2.1) * 4 + t.2.2)

def hash (N : ℕ) (d : Draw) (M : Multiset (ℕ × ℕ × ℕ)) : ℕ :=
  ((M.map (code N)).map (randint d · 34359738368)).sum

def flow (N : ℕ) (d : Draw) (x : Move) : ℕ :=
  if 2 ≤ x.f then 68719476736 else 68719476736 + hash N d x.made - hash N d x.used

theorem hash_small (N : ℕ) (d : Draw) (x : Move) :
    hash N d x.used ≤ 68719476736 ∧ hash N d x.made ≤ 68719476736 := by
  have h (j : ℕ) := (randint_lt d j (n := 34359738368) (by omega)).le
  --> h : ∀ (j : ℕ), randint d j 34359738368 ≤ 34359738368
  have h1 (j : ℕ) : _ ≤ 68719476736 := (h j).trans (by omega)
  --> h1 : ∀ (j : ℕ), randint d j 34359738368 ≤ 68719476736
  have h2 (i j : ℕ) : _ ≤ 68719476736 := add_le_add (h i) (h j)
  --> h2 : ∀ (i j : ℕ), randint d i 34359738368 + randint d j 34359738368 ≤ 68719476736
  unfold Move.used Move.made
  --> ⊢ hash N d ((x.a, x.b, x.f) ::ₘ if x.k = 2 then {(x.c, x.a, 2)} else 0) ≤ 68719476736 ∧ hash N d (if x.k = 0 then {(x.a, x.b, 2)} else if x.k = 1 then {(x.a, x.c, 0), (x.c, x.b, 0)} else {(x.c, x.b, 1)}) ≤ 68719476736
  constructor <;> split_ifs <;> simp [hash, h1, h2]

theorem flow_le (N : ℕ) (d : Draw) (x : Move) : flow N d x ≤ 137438953472 := by
  have := hash_small N d x
  --> this : hash N d x.used ≤ 68719476736 ∧ hash N d x.made ≤ 68719476736
  unfold flow
  --> ⊢ (if 2 ≤ x.f then 68719476736 else 68719476736 + hash N d x.made - hash N d x.used) ≤ 137438953472
  split_ifs <;> omega

def bet (R : ℕ) (G : Finset (ℕ × ℕ)) (a b f lo hi u : ℕ) : ℝ :=
  if f < 2 then if reply G a b = answer u lo hi then R / width R (reply G a b) lo hi else 0 else 1

theorem sum_stake {R w : ℕ} {P : ℕ → Prop} [DecidablePred P] (h : ((range R).filter P).card ≤ w) :
    ∑ u ∈ range R, (if P u then R / w else 0 : ℝ) ≤ R := by
  rw [← sum_filter, sum_const, nsmul_eq_mul, mul_div_left_comm]
  --> ⊢ ↑R * (↑(#({a ∈ range R | P a})) / ↑w) ≤ ↑R
  exact mul_le_of_le_one_right R.cast_nonneg (div_le_one_of_le₀ (Nat.cast_le.2 h) (by positivity))

theorem bet_fair (R G a b f lo hi) : ∑ u ∈ range R, bet R G a b f lo hi u ≤ R := by
  by_cases hf : f < 2
  --> hf : f < 2
  · simpa only [bet, if_pos hf] using sum_stake (card_answer ..)
  --> hf : ¬f < 2
  · simp only [bet, if_neg hf]
    --> ⊢ ∑ u ∈ range R, 1 ≤ ↑R
    simp

def toll (u lo hi : ℕ) : ℕ := if lo ≤ u ∧ u < hi then hi - lo else 0

theorem toll_fair (R lo hi : ℕ) : ∑ u ∈ range R, (R / toll u lo hi : ℝ) ≤ R := by
  simp only [toll, Nat.cast_ite, div_ite, Nat.cast_zero, div_zero]
  --> ⊢ (∑ x ∈ range R, if lo ≤ x ∧ x < hi then ↑R / ↑(hi - lo) else 0) ≤ ↑R
  exact sum_stake ((card_le_card fun u hu => mem_Ico.2 (mem_filter.1 hu).2).trans_eq (Nat.card_Ico ..))

/-- Particle `p` uses number `slot L b t + p` in step `t` of block `b`. Number `slot L b L` picks the survivor. -/
def slot (L b t : ℕ) : ℕ := 4 * ((L + 1) * b + t)

theorem slot_lt {L b c t : ℕ} (h : b < c) (ht : t ≤ L) (u : ℕ) : slot L b t + 4 ≤ slot L c u := by
  unfold slot
  --> ⊢ 4 * ((L + 1) * b + t) + 4 ≤ 4 * ((L + 1) * c + u)
  nlinarith [u.zero_le]

/-- The arguments are the block, the particle and the step. A step is idle if `2 ≤ f`. -/
structure Sampler (B L R : ℕ) where
  move : Draw → ℕ → ℕ → ℕ → Move
  (lo hi : Draw → ℕ → ℕ → ℕ → ℕ)
  cut : Draw → ℕ → ℕ → ℕ
  win : Draw → ℕ → Fin 4
  causal : ∀ b p t d e, Agree (fun _ => R) (slot L b t) d e → (move d b p t).a = (move e b p t).a ∧
    (move d b p t).b = (move e b p t).b ∧ (move d b p t).f = (move e b p t).f ∧
    lo d b p t = lo e b p t ∧ hi d b p t = hi e b p t
  closed : ∀ b d e, Agree (fun _ => R) (slot L b L) d e → move d b = move e b ∧ cut d b = cut e b
  decided : ∀ b d e, Agree (fun _ => R) (slot L b L + 4) d e → win d b = win e b

def sizes (N R j : ℕ) : ℕ := if j < N then R else 34359738368

variable {N B L R : ℕ}

theorem sizes_pos (hR : 0 < R) (j : ℕ) : 0 < sizes N R j := by unfold sizes; /-> ⊢ 0 < if j < N then R else 34359738368 -/ split_ifs <;> omega

theorem Agree.const {t : ℕ} {d e : Draw} (h : Agree (sizes N R) t d e) (ht : t ≤ N) :
    Agree (fun _ => R) t d e := fun j hj => by simpa [sizes, hj.trans_le ht] using h j hj

theorem token_bound {C : Multiset Move} (h : ∀ x ∈ C, x.Ok) {t : ℕ × ℕ × ℕ}
    (ht : t ∈ allMade C + allUsed C) : t.1 < 1073741824 ∧ t.2.1 < 1073741824 ∧ t.2.2 < 4 := by
  obtain ⟨a, b, c⟩ := t
  --> a b c : ℕ;  ht : (a, b, c) ∈ allMade C + allUsed C
  --> ⊢ (a, b, c).1 < 1073741824 ∧ (a, b, c).2.1 < 1073741824 ∧ (a, b, c).2.2 < 4
  have := small
  --> this : ay * n + m < 1073741824
  simp only [allMade, allUsed, Multiset.mem_add, Multiset.mem_bind, front, Multiset.mem_map,
    Multiset.mem_range, Prod.mk.injEq] at ht ⊢
  --> ht : ((∃ a_1 < n + m, first a_1 = a ∧ first (a_1 + 1) = b ∧ 0 = c) ∨ ∃ a_1 ∈ C, (a, b, c) ∈ a_1.made) ∨ (∃ a_1 < n + m, last a_1 = a ∧ last (a_1 + 1) = b ∧ 2 = c) ∨ ∃ a_1 ∈ C, (a, b, c) ∈ a_1.used
  --> ⊢ a < 1073741824 ∧ b < 1073741824 ∧ c < 4
  rcases ht with (⟨j, ht⟩ | ⟨x, hx, ht⟩) | ⟨j, ht⟩ | ⟨x, hx, ht⟩
  --> j : ℕ;  ht : j < n + m ∧ first j = a ∧ first (j + 1) = b ∧ 0 = c
  any_goals
    have h1 := front_small ht.1
    have h2 := front_small ht.1.le
    rw [Nat.succ_eq_add_one] at h1
    omega
  --> x : Move;  hx : x ∈ C;  ht : (a, b, c) ∈ x.made
  all_goals
    have := (h x hx).small
    obtain ⟨h1, h2, h3, k | ⟨⟨k, h4, h5, -⟩ | ⟨k, h4⟩, -⟩⟩ := h x hx <;>
    simp [Move.made, Move.used, k] at ht <;> omega

namespace Sampler
variable (s : Sampler B L R)

def cost (d : Draw) (b p : ℕ) : ℝ :=
  ∏ t ∈ range L, (price R (randint d (slot L b t + p) R) (s.move d b p t) (s.lo d b p t) (s.hi d b p t) : ℝ)

def flows (d : Draw) (b p : ℕ) : ℕ := ∑ t ∈ range L, flow (slot L B 0) d (s.move d b p t)

def fee (d : Draw) (b : ℕ) : ℕ := toll (randint d (slot L b L) R) (s.cut d b (s.win d b)) (s.cut d b (s.win d b + 1))

def Valid (d : Draw) : Prop := ∀ b : Fin B, 0 < s.cost d b (s.win d b) * s.fee d b

def total (d : Draw) : ℝ := ∏ b : Fin B, s.cost d b (s.win d b) * s.fee d b

def Balanced (d : Draw) : Prop :=
  hash (slot L B 0) d (front first 0) + ∑ b : Fin B, s.flows d b (s.win d b) =
    hash (slot L B 0) d (front last 2) + 68719476736 * (B * L)

def chosen (d : Draw) (z : Fin B × ℕ) : Move := s.move d z.1 (s.win d z.1) z.2

def active (d : Draw) : Finset (Fin B × ℕ) := (univ ×ˢ range L).filter fun z => (s.chosen d z).f < 2

def moves (d : Draw) : Multiset Move := (s.active d).1.map (s.chosen d)

theorem legal {d : Draw} (h : s.Valid d) {b : Fin B} {t : ℕ} (ht : t ∈ range L) (hf : (s.chosen d (b, t)).f < 2) :
    (s.chosen d (b, t)).k = answer (randint d (slot L b t + s.win d b) R) (s.lo d b (s.win d b) t)
      (s.hi d b (s.win d b) t) ∧ (s.chosen d (b, t)).Ok := by
  by_contra hc
  --> hc : ¬((s.chosen d (b, t)).k = answer (randint d (slot L (↑b) t + ↑(s.win d ↑b)) R) (s.lo d (↑b) (↑(s.win d ↑b)) t) (s.hi d (↑b) (↑(s.win d ↑b)) t) ∧ (s.chosen d (b, t)).Ok)
  --> ⊢ False
  exact left_ne_zero_of_mul (h b).ne' (prod_eq_zero ht (Nat.cast_eq_zero.2 ((if_neg hf.not_ge).trans (if_neg hc))))

theorem ok {d : Draw} (h : s.Valid d) : ∀ x ∈ s.moves d, x.Ok :=
  Multiset.forall_mem_map_iff.2 fun _ ht => (s.legal h (mem_product.1 (mem_filter.1 ht).1).2 (mem_filter.1 ht).2).2

theorem hash_eq {d : Draw} (h : s.Balanced d) :
    hash (slot L B 0) d (allMade (s.moves d)) = hash (slot L B 0) d (allUsed (s.moves d)) := by
  unfold Balanced flows at h
  --> h : hash (slot L B 0) d (front first 0) + ∑ b, ∑ t ∈ range L, flow (slot L B 0) d (s.move d (↑b) (↑(s.win d ↑b)) t) = hash (slot L B 0) d (front last 2) + 68719476736 * (B * L)
  generalize slot L B 0 = N at *
  --> N : ℕ
  --> h : hash N d (front first 0) + ∑ b, ∑ t ∈ range L, flow N d (s.move d (↑b) (↑(s.win d ↑b)) t) = hash N d (front last 2) + 68719476736 * (B * L)
  --> ⊢ hash N d (allMade (s.moves d)) = hash N d (allUsed (s.moves d))
  have e (F g) : hash N d (F + (s.moves d).bind g) =
      hash N d F + ∑ t ∈ univ ×ˢ range L, if (s.chosen d t).f < 2 then hash N d (g (s.chosen d t)) else 0 := by
    rw [← sum_filter]
    --> ⊢ hash N d (F + (s.moves d).bind g) = hash N d F + ∑ a ∈ univ ×ˢ range L with (s.chosen d a).f < 2, hash N d (g (s.chosen d a))
    simp only [hash, Multiset.map_add, Multiset.sum_add, Multiset.map_bind, Multiset.sum_bind, moves,
      Multiset.map_map, active, Function.comp, sum_map_val]
  have step (x : Move) : flow N d x + (if x.f < 2 then hash N d x.used else 0) =
      68719476736 + if x.f < 2 then hash N d x.made else 0 := by
    have := hash_small N d x
    --> this : hash N d x.used ≤ 68719476736 ∧ hash N d x.made ≤ 68719476736
    unfold flow
    --> ⊢ ((if 2 ≤ x.f then 68719476736 else 68719476736 + hash N d x.made - hash N d x.used) + …) = …
    split_ifs <;> omega
  have := sum_congr (s₁ := univ ×ˢ range L) rfl fun t _ => step (s.chosen d t)
  --> this : ∑ t ∈ univ ×ˢ range L, (flow N d (s.chosen d t) + if (s.chosen d t).f < 2 then hash N d (s.chosen d t).used else 0) = ∑ t ∈ univ ×ˢ range L, (68719476736 + if (s.chosen d t).f < 2 then hash N d (s.chosen d t).made else 0)
  rw [sum_add_distrib, sum_add_distrib, sum_const, card_product, card_fin, card_range, smul_eq_mul, sum_product] at this
  --> this : (∑ x, ∑ y ∈ range L, flow N d (s.chosen d (x, y)) + ∑ x ∈ univ ×ˢ range L, if (s.chosen d x).f < 2 then hash N d (s.chosen d x).used else 0) = B * L * 68719476736 + ∑ x ∈ univ ×ˢ range L, if (s.chosen d x).f < 2 then hash N d (s.chosen d x).made else 0
  rw [allMade, allUsed, e, e]
  --> ⊢ (hash N d (front first 0) + ∑ t ∈ univ ×ˢ range L, if (s.chosen d t).f < 2 then hash N d (s.chosen d t).made else 0) = hash N d (front last 2) + ∑ t ∈ univ ×ˢ range L, if (s.chosen d t).f < 2 then hash N d (s.chosen d t).used else 0
  dsimp only [chosen] at this ⊢
  --> this : (∑ x, ∑ y ∈ range L, flow N d (s.move d (↑x) (↑(s.win d ↑x)) y) + ∑ x ∈ univ ×ˢ range L, if (s.move d (↑x.1) (↑(s.win d ↑x.1)) x.2).f < 2 then hash N d (s.move d (↑x.1) (↑(s.win d ↑x.1)) x.2).used else 0) = B * L * 68719476736 + ∑ x ∈ univ ×ˢ range L, if (s.move d (↑x.1) (↑(s.win d ↑x.1)) x.2).f < 2 then hash N d (s.move d (↑x.1) (↑(s.win d ↑x.1)) x.2).made else 0
  --> ⊢ (hash N d (front first 0) + ∑ t ∈ univ ×ˢ range L, if (s.move d (↑t.1) (↑(s.win d ↑t.1)) t.2).f < 2 then hash N d (s.move d (↑t.1) (↑(s.win d ↑t.1)) t.2).made else 0) = hash N d (front last 2) + ∑ t ∈ univ ×ˢ range L, if (s.move d (↑t.1) (↑(s.win d ↑t.1)) t.2).f < 2 then hash N d (s.move d (↑t.1) (↑(s.win d ↑t.1)) t.2).used else 0
  omega

theorem rare (hR : 0 < R) :
    (34359738368 : ℕ) * law.real {d | s.Balanced d ∧ s.Valid d ∧ ¬Cert (s.moves d)} ≤ 1 := by
  let N := slot L B 0
  obtain ⟨m, hm⟩ := exists_gt (2 ^ 62 + N)
  --> m : ℕ;  hm : 2 ^ 62 + N < m
  refine hash_multiset (sizes_pos (N := N) hR) N m _ (fun j hj => if_neg hj.not_gt)
    (fun d => (allMade (s.moves d)).map (code N)) (fun d => (allUsed (s.moves d)).map (code N)) ?_ _ ?_
  --> ⊢ ∀ (d e : Draw), Agree (sizes N R) N d e → Multiset.map (code N) (allMade (s.moves d)) = Multiset.map (code N) (allMade (s.moves e)) ∧ Multiset.map (code N) (allUsed (s.moves d)) = Multiset.map (code N) (allUsed (s.moves e))
  · intro d e h
    --> d e : Draw;  h : Agree (sizes N R) N d e
    have : s.chosen d = s.chosen e := funext fun z => by
      --> z : Fin B × ℕ  ⊢ s.chosen d z = s.chosen e z
      replace h := (h.const le_rfl).mono (slot_lt z.1.2 le_rfl 0)
      --> h : Agree (fun x => R) (slot L (↑z.1) L + 4) d e
      rw [chosen, chosen, s.decided _ d e h, (s.closed _ d e (h.mono le_self_add)).1]
    simp only [moves, active, this, and_self]
  --> ⊢ ∀ d ∈ …, Multiset.map (code N) (allMade (s.moves d)) ≠ Multiset.map (code N) (allUsed (s.moves d)) ∧ (∀ j ∈ Multiset.map (code N) (allMade (s.moves d)) + Multiset.map (code N) (allUsed (s.moves d)), N ≤ j ∧ j < m) ∧ (Multiset.map (fun x => randint d x 34359738368) (Multiset.map (code N) (allMade (s.moves d)))).sum = (Multiset.map (fun x => randint d x 34359738368) (Multiset.map (code N) (allUsed (s.moves d)))).sum
  rintro d ⟨hb, hp, hc⟩
  --> d : Draw;  hb : s.Balanced d;  hp : s.Valid d;  hc : ¬Cert (s.moves d)
  have bound := @token_bound _ _ (s.ok hp)
  --> bound : ∀ {t : ℕ × ℕ × ℕ}, t ∈ allMade (s.moves d) + allUsed (s.moves d) → t.1 < 1073741824 ∧ t.2.1 < 1073741824 ∧ t.2.2 < 4
  refine ⟨fun h => hc ⟨s.ok hp, ?_⟩, ?_, s.hash_eq hb⟩
  --> h : Multiset.map (code N) (allMade (s.moves d)) = Multiset.map (code N) (allUsed (s.moves d))
  --> ⊢ allMade (s.moves d) = allUsed (s.moves d)
  · let inv (j : ℕ) := ((j - N) / 4294967296, (j - N) / 4 % 1073741824, (j - N) % 4)
    have key {M} (hM : M ⊆ allMade (s.moves d) + allUsed (s.moves d)) : (M.map (code N)).map inv = M := by
      rw [Multiset.map_map]
      --> ⊢ Multiset.map (inv ∘ code N) M = M
      refine (Multiset.map_congr rfl fun t ht => ?_).trans M.map_id
      --> t : ℕ × ℕ × ℕ;  ht : t ∈ M  ⊢ (inv ∘ code N) t = id t
      have := bound (hM ht)
      --> this : t.1 < 1073741824 ∧ t.2.1 < 1073741824 ∧ t.2.2 < 4
      simp only [Function.comp, inv, code, id, Prod.ext_iff]
      --> ⊢ (N + ((1073741824 * t.1 + t.2.1) * 4 + t.2.2) - N) / 4294967296 = t.1 ∧ (N + ((1073741824 * t.1 + t.2.1) * 4 + t.2.2) - N) / 4 % 1073741824 = t.2.1 ∧ (N + ((1073741824 * t.1 + t.2.1) * 4 + t.2.2) - N) % 4 = t.2.2
      omega
    rw [← key Multiset.subset_add_left, h, key Multiset.subset_add_right]
  --> ⊢ ∀ j ∈ Multiset.map (code N) (allMade (s.moves d)) + Multiset.map (code N) (allUsed (s.moves d)), N ≤ j ∧ j < m
  · rw [← Multiset.map_add, Multiset.forall_mem_map_iff]
    --> ⊢ ∀ x ∈ allMade (s.moves d) + allUsed (s.moves d), N ≤ code N x ∧ code N x < m
    intro t ht
    --> t : ℕ × ℕ × ℕ;  ht : t ∈ allMade (s.moves d) + allUsed (s.moves d)  ⊢ N ≤ code N t ∧ code N t < m
    have := bound ht
    --> this : t.1 < 1073741824 ∧ t.2.1 < 1073741824 ∧ t.2.2 < 4
    unfold code
    --> ⊢ N ≤ N + ((1073741824 * t.1 + t.2.1) * 4 + t.2.2) ∧ N + ((1073741824 * t.1 + t.2.1) * 4 + t.2.2) < m
    omega

def stake (i : Finset (ℕ × ℕ) × (Fin B → Fin 4)) (z : Fin B × ℕ) (d : Draw) (u : ℕ) : ℝ :=
  let p := i.2 z.1
  let x := s.move d z.1 p z.2
  if z.2 = L then R / toll u (s.cut d z.1 p) (s.cut d z.1 (p + 1))
  else bet R i.1 x.a x.b x.f (s.lo d z.1 p z.2) (s.hi d z.1 p z.2) u

theorem markov (hR : 0 < R) {C : ℝ} (hC : 0 ≤ C) :
    C * law.real {d | Cert (s.moves d) ∧ s.Valid d ∧ 4 ^ B * C ≤ ((2 * R) ^ L * R) ^ B / s.total d} ≤
      graphs.card := by
  classical
  have X0 (i z d u) : 0 ≤ s.stake i z d u := by
    simp only [stake, bet]
    positivity
  refine le_of_mul_le_mul_left ?_ (pow_pos four_pos B)
  --> ⊢ 4 ^ B * (C * …) ≤ 4 ^ B * ↑(#graphs)
  rw [← mul_assoc]
  --> ⊢ 4 ^ B * C * … ≤ 4 ^ B * ↑(#graphs)
  refine (game_on hR (slot L B 0) (graphs ×ˢ @univ (Fin B → Fin 4) _) (@univ (Fin B) _ ×ˢ range (L + 1))
    (fun i z => slot L z.1 z.2 + if z.2 = L then 0 else (i.2 z.1).1) ?_ ?_ s.stake X0 ?_ ?_
    (by positivity) _ ?_).trans (by simp [mul_comm])
  --> ⊢ ∀ (i : Finset (ℕ × ℕ) × (Fin B → Fin 4)), ∀ s ∈ univ ×ˢ range (L + 1), ∀ t ∈ univ ×ˢ range (L + 1), ((slot L (↑s.1) s.2 + if s.2 = L then 0 else ↑(i.2 s.1)) = slot L (↑t.1) t.2 + if t.2 = L then 0 else ↑(i.2 t.1)) → s = t
  · rintro i ⟨b, t⟩ ht ⟨c, u⟩ hu h
    --> i : Finset (ℕ × ℕ) × (Fin B → Fin 4);  b : Fin B;  t : ℕ;  ht : (b, t) ∈ univ ×ˢ range (L + 1)
    --> c : Fin B;  u : ℕ;  hu : (c, u) ∈ univ ×ˢ range (L + 1)
    --> h : (slot L ↑(b, t).1 (b, t).2 + if (b, t).2 = L then 0 else ↑(i.2 (b, t).1)) = slot L ↑(c, u).1 (c, u).2 + if (c, u).2 = L then 0 else ↑(i.2 (c, u).1)
    --> ⊢ (b, t) = (c, u)
    have h1 (h : b < c) := slot_lt h (mem_range_succ_iff.1 (mem_product.1 ht).2) u
    --> h1 : b < c → slot L ↑b (b, t).2 + 4 ≤ slot L (↑c) u
    have h2 (h : c < b) := slot_lt h (mem_range_succ_iff.1 (mem_product.1 hu).2) t
    --> h2 : c < b → slot L ↑c (c, u).2 + 4 ≤ slot L (↑b) t
    dsimp only at h h1 h2
    --> h : (slot L (↑b) t + if t = L then 0 else ↑(i.2 b)) = slot L (↑c) u + if u = L then 0 else ↑(i.2 c)
    --> h1 : b < c → slot L (↑b) t + 4 ≤ slot L (↑c) u;  h2 : c < b → slot L (↑c) u + 4 ≤ slot L (↑b) t
    obtain rfl : b = c := by split_ifs at h <;> omega
    --> ⊢ (b, t) = (b, u)
    unfold slot at h
    --> h : (4 * ((L + 1) * ↑b + t) + if t = L then 0 else ↑(i.2 b)) = 4 * ((L + 1) * ↑b + u) + if u = L then 0 else ↑(i.2 b)
    exact congrArg _ (by split_ifs at h <;> omega)
  --> ⊢ ∀ (i : Finset (ℕ × ℕ) × (Fin B → Fin 4)), ∀ s ∈ univ ×ˢ range (L + 1), (slot L (↑s.1) s.2 + if s.2 = L then 0 else ↑(i.2 s.1)) < slot L B 0
  · intro i z hz
    --> i : Finset (ℕ × ℕ) × (Fin B → Fin 4);  z : Fin B × ℕ;  hz : z ∈ univ ×ˢ range (L + 1)
    --> ⊢ (slot L (↑z.1) z.2 + if z.2 = L then 0 else ↑(i.2 z.1)) < slot L B 0
    have := slot_lt z.1.2 (mem_range_succ_iff.1 (mem_product.1 hz).2) 0
    --> this : slot L (↑z.1) z.2 + 4 ≤ slot L B 0
    split_ifs <;> omega
  --> ⊢ ∀ (i : Finset (ℕ × ℕ) × (Fin B → Fin 4)), ∀ s_1 ∈ univ ×ˢ range (L + 1), ∀ (d e : Draw), Agree (fun x => R) (slot L (↑s_1.1) s_1.2 + if s_1.2 = L then 0 else ↑(i.2 s_1.1)) d e → s.stake i s_1 d = s.stake i s_1 e
  · refine fun i z _ d e h => funext fun u => ?_
    --> i : Finset (ℕ × ℕ) × (Fin B → Fin 4);  z : Fin B × ℕ;  x✝ : z ∈ univ ×ˢ range (L + 1);  d e : Draw
    --> h : Agree (fun x => R) (slot L (↑z.1) z.2 + if z.2 = L then 0 else ↑(i.2 z.1)) d e;  u : ℕ
    --> ⊢ s.stake i z d u = s.stake i z e u
    replace h := h.mono le_self_add
    --> h : Agree (fun x => R) (slot L (↑z.1) z.2) d e
    refine ite_congr rfl (fun hz => ?_) fun _ => by simp only [s.causal _ _ _ d e h]
    --> hz : z.2 = L
    --> ⊢ ↑R / ↑(toll u (s.cut d ↑z.1 ↑(i.2 z.1)) (s.cut d (↑z.1) (↑(i.2 z.1) + 1))) = ↑R / ↑(toll u (s.cut e ↑z.1 ↑(i.2 z.1)) (s.cut e (↑z.1) (↑(i.2 z.1) + 1)))
    rw [hz] at h
    --> h : Agree (fun x => R) (slot L (↑z.1) L) d e
    rw [(s.closed _ d e h).2]
  --> ⊢ ∀ (i : Finset (ℕ × ℕ) × (Fin B → Fin 4)) (s_1 : Fin B × ℕ) (d : Draw), ∑ k ∈ range R, s.stake i s_1 d k ≤ ↑R
  · intro i z d
    --> i : Finset (ℕ × ℕ) × (Fin B → Fin 4);  z : Fin B × ℕ;  d : Draw
    --> ⊢ ∑ k ∈ range R, s.stake i z d k ≤ ↑R
    by_cases hz : z.2 = L <;> simp only [stake, hz, if_true, if_false, toll_fair, bet_fair]
  --> ⊢ ∀ d ∈ …, 4 ^ B * C ≤ ∑ i ∈ graphs ×ˢ univ, ∏ s_1 ∈ univ ×ˢ range (L + 1), s.stake i s_1 d (randint d (slot L (↑s_1.1) s_1.2 + if s_1.2 = L then 0 else ↑(i.2 s_1.1)) R)
  rintro d ⟨hc, hp, h⟩
  --> d : Draw;  hc : Cert (s.moves d);  hp : s.Valid d
  --> h : 4 ^ B * C ≤ ((2 * ↑R) ^ L * ↑R) ^ B / s.total d
  let w (b : Fin B) (t : ℕ) : ℝ := if (s.chosen d (b, t)).f < 2 then
    R / width R (s.chosen d (b, t)).k (s.lo d b (s.win d b) t) (s.hi d b (s.win d b) t) else 1
  refine le_trans (h.trans ?_) (sum_le_sum_of_subset_of_nonneg (product_subset_product
    (filter_subset (Compatible · (s.moves d)) _) (subset_univ {fun b : Fin B => s.win d b}))
    fun G _ _ => prod_nonneg fun t _ => X0 ..)
  --> ⊢ ((2 * ↑R) ^ L * ↑R) ^ B / s.total d ≤ ∑ i ∈ {x ∈ graphs | Compatible x (s.moves d)} ×ˢ {fun b => s.win d ↑b}, …
  rw [sum_product, sum_congr (g := fun _ => ∏ b, (∏ t ∈ range L, w b t) * (R / s.fee d b)) rfl, sum_const, nsmul_eq_mul]
  --> ⊢ ((2 * ↑R) ^ L * ↑R) ^ B / s.total d ≤ ↑(#({x ∈ graphs | Compatible x (s.moves d)})) * ∏ b, (∏ t ∈ range L, w b t) * (↑R / ↑(s.fee d ↑b))
  · refine le_trans (le_of_eq ?_) (mul_le_mul_of_nonneg_right (Nat.cast_le.2 hc.many) (by positivity))
    --> ⊢ ((2 * ↑R) ^ L * ↑R) ^ B / s.total d = ↑(2 ^ Multiset.countP (fun x => ¬x.Forced) (s.moves d)) * …
    rw [moves, Multiset.countP_map, ← filter_val, ← card_def, ← prod_const 2, active, prod_filter,
      prod_filter, Nat.cast_prod, prod_product, ← prod_mul_distrib, ← Fin.prod_const B, total, ← prod_div_distrib]
    --> ⊢ ∏ x, (2 * ↑R) ^ L * ↑R / (s.cost d ↑x ↑(s.win d ↑x) * ↑(s.fee d ↑x)) = ∏ x, (∏ y ∈ range L, ↑(if (s.chosen d (x, y)).f < 2 then if ¬(s.chosen d (x, y)).Forced then 2 else 1 else 1)) * ((∏ t ∈ range L, w x t) * (↑R / ↑(s.fee d ↑x)))
    refine prod_congr rfl fun b _ => ?_
    --> b : Fin B;  x✝ : b ∈ univ
    --> ⊢ (2 * ↑R) ^ L * ↑R / (s.cost d ↑b ↑(s.win d ↑b) * ↑(s.fee d ↑b)) = (∏ y ∈ range L, ↑(if (s.chosen d (b, y)).f < 2 then if ¬(s.chosen d (b, y)).Forced then 2 else 1 else 1)) * ((∏ t ∈ range L, w b t) * (↑R / ↑(s.fee d ↑b)))
    rw [mul_div_mul_comm, ← mul_assoc, ← prod_mul_distrib, pow_eq_prod_const, cost, ← prod_div_distrib]
    --> ⊢ (∏ x ∈ range L, 2 * ↑R / ↑(price R (randint d (slot L (↑b) x + ↑(s.win d ↑b)) R) (s.move d (↑b) (↑(s.win d ↑b)) x) (s.lo d (↑b) (↑(s.win d ↑b)) x) (s.hi d (↑b) (↑(s.win d ↑b)) x))) * (↑R / ↑(s.fee d ↑b)) = (∏ x ∈ range L, ↑(if (s.chosen d (b, x)).f < 2 then if ¬(s.chosen d (b, x)).Forced then 2 else 1 else 1) * w b x) * (↑R / ↑(s.fee d ↑b))
    refine congrArg (· * _) (prod_congr rfl fun t ht => ?_)
    --> t : ℕ;  ht : t ∈ range L
    --> ⊢ 2 * ↑R / ↑(price R (randint d (slot L (↑b) t + ↑(s.win d ↑b)) R) (s.move d (↑b) (↑(s.win d ↑b)) t) (s.lo d (↑b) (↑(s.win d ↑b)) t) (s.hi d (↑b) (↑(s.win d ↑b)) t)) = ↑(if (s.chosen d (b, t)).f < 2 then if ¬(s.chosen d (b, t)).Forced then 2 else 1 else 1) * w b t
    rw [show s.move d b _ t = s.chosen d (b, t) from rfl]
    --> ⊢ 2 * ↑R / ↑(price R … (s.chosen d (b, t)) (s.lo d (↑b) (↑(s.win d ↑b)) t) (s.hi d (↑b) (↑(s.win d ↑b)) t)) = …
    by_cases hf : (s.chosen d (b, t)).f < 2
    --> hf : (s.chosen d (b, t)).f < 2
    · simp only [price, w, if_pos hf, if_neg hf.not_ge, if_pos (s.legal hp ht hf)]
      --> ⊢ 2 * ↑R / ↑((if (s.chosen d (b, t)).Forced then 2 else 1) * width R (s.chosen d (b, t)).k (s.lo d (↑b) (↑(s.win d ↑b)) t) (s.hi d (↑b) (↑(s.win d ↑b)) t)) = ↑(if ¬(s.chosen d (b, t)).Forced then 2 else 1) * (↑R / ↑(width R (s.chosen d (b, t)).k (s.lo d (↑b) (↑(s.win d ↑b)) t) (s.hi d (↑b) (↑(s.win d ↑b)) t)))
      split_ifs <;> push_cast <;> ring
    --> hf : ¬(s.chosen d (b, t)).f < 2
    · simp only [price, w, if_neg hf, if_pos (not_lt.1 hf)]
      --> ⊢ 2 * ↑R / ↑(2 * R) = ↑1 * 1
      simp [hR.ne']
  --> ⊢ ∀ x ∈ …, ∑ y ∈ {fun b => s.win d ↑b}, ∏ s_1 ∈ univ ×ˢ range (L + 1), s.stake (x, y) s_1 d (randint d (slot L (↑s_1.1) s_1.2 + if s_1.2 = L then 0 else ↑((x, y).2 s_1.1)) R) = ∏ b, (∏ t ∈ range L, w b t) * (↑R / ↑(s.fee d ↑b))
  · intro G hG
    --> G : Finset (ℕ × ℕ);  hG : G ∈ {x ∈ graphs | Compatible x (s.moves d)}
    --> ⊢ ∑ y ∈ {fun b => s.win d ↑b}, ∏ s_1 ∈ univ ×ˢ range (L + 1), s.stake (G, y) s_1 d (randint d (slot L (↑s_1.1) s_1.2 + if s_1.2 = L then 0 else ↑((G, y).2 s_1.1)) R) = …
    rw [sum_singleton, prod_product]
    --> ⊢ ∏ x, ∏ y ∈ range (L + 1), s.stake (G, fun b => s.win d ↑b) (x, y) d (randint d (slot L ↑(x, y).1 (x, y).2 + if (x, y).2 = L then 0 else ↑((G, fun b => s.win d ↑b).2 (x, y).1)) R) = …
    refine prod_congr rfl fun b _ => (prod_range_succ ..).trans
      (congrArg₂ _ (prod_congr rfl fun t ht => ?_) (by simp [stake, fee]))
    --> b : Fin B;  x✝ : b ∈ univ;  t : ℕ;  ht : t ∈ range L
    --> ⊢ s.stake (G, fun b => s.win d ↑b) (b, t) d (randint d (slot L ↑(b, t).1 (b, t).2 + if (b, t).2 = L then 0 else ↑((G, fun b => s.win d ↑b).2 (b, t).1)) R) = w b t
    refine (if_neg (mem_range.1 ht).ne).trans (ite_congr rfl (fun hf => ?_) fun _ => rfl)
    --> hf : (s.chosen d (b, t)).f < 2  ⊢ (long)
    have ha : (b, t) ∈ s.active d := mem_filter.2 ⟨mk_mem_product (mem_univ _) ht, hf⟩
    have h1 := (mem_filter.1 hG).2.reply_eq (Multiset.mem_map_of_mem _ ha)
    --> h1 : reply G (s.chosen d (b, t)).a (s.chosen d (b, t)).b = (s.chosen d (b, t)).k  ⊢ (long)
    rw [if_neg (mem_range.1 ht).ne, ← h1]
    exact if_pos (h1.trans (s.legal hp ht hf).1)

theorem lower (hb : Bounded) (hR : 0 < R) {b : ℝ} {E : Set Draw}
    (hp : (1 : ℝ) / 10 ^ 9 / 16 < law.real E) (hE : ∀ d ∈ E, s.Balanced d ∧ s.Valid d ∧
      b ≤ (B * (L * Real.log (2 * R) + Real.log R - Real.log 4) - Real.log (s.total d) - 25) / area) : Lower b := by
  refine lower_of_pow_le hb area_pos family_graphs.pow_le ?_
  --> ⊢ Real.exp (b * ↑area) ≤ ↑(#graphs)
  refine le_trans ?_ (s.markov hR (Real.exp_nonneg (b * area + 25)))
  --> ⊢ Real.exp (b * ↑area) ≤ Real.exp (b * ↑area + 25) * law.real {d | Cert (s.moves d) ∧ s.Valid d ∧ 4 ^ B * Real.exp (b * ↑area + 25) ≤ ((2 * ↑R) ^ L * ↑R) ^ B / s.total d}
  have h1 := s.rare hR
  --> h1 : ↑34359738368 * law.real {d | s.Balanced d ∧ s.Valid d ∧ ¬Cert (s.moves d)} ≤ 1
  generalize hA : {d | s.Balanced d ∧ _} = A at h1
  --> A : Set Draw;  hA : {d | s.Balanced d ∧ s.Valid d ∧ ¬Cert (s.moves d)} = A
  --> h1 : ↑34359738368 * law.real A ≤ 1
  generalize hB : {d | Cert (s.moves d) ∧ _} = C
  --> C : Set Draw
  --> hB : {d | Cert (s.moves d) ∧ s.Valid d ∧ 4 ^ B * Real.exp (b * ↑area + 25) ≤ ((2 * ↑R) ^ L * ↑R) ^ B / s.total d} = C
  --> ⊢ Real.exp (b * ↑area) ≤ Real.exp (b * ↑area + 25) * law.real C
  have h2 : E ⊆ A ∪ C := by
    intro d hd
    --> d : Draw;  hd : d ∈ E  ⊢ d ∈ A ∪ C
    obtain ⟨h2, h3, h4⟩ := hE d hd
    --> h2 : s.Balanced d;  h3 : s.Valid d
    --> h4 : b ≤ (↑B * (↑L * Real.log (2 * ↑R) + Real.log ↑R - Real.log 4) - Real.log (s.total d) - 25) / ↑area
    subst hA hB
    --> h1 : ↑34359738368 * law.real {d | s.Balanced d ∧ s.Valid d ∧ ¬Cert (s.moves d)} ≤ 1
    --> ⊢ d ∈ {d | s.Balanced d ∧ s.Valid d ∧ ¬Cert (s.moves d)} ∪ {d | Cert (s.moves d) ∧ s.Valid d ∧ 4 ^ B * Real.exp (b * ↑area + 25) ≤ ((2 * ↑R) ^ L * ↑R) ^ B / s.total d}
    refine (em' (Cert (s.moves d))).imp (fun h => ⟨h2, h3, h⟩) fun h => ⟨h, h3, ?_⟩
    --> h : Cert (s.moves d)  ⊢ 4 ^ B * Real.exp (b * ↑area + 25) ≤ ((2 * ↑R) ^ L * ↑R) ^ B / s.total d
    rw [le_div_iff₀ (Nat.cast_pos.2 area_pos)] at h4
    --> h4 : b * ↑area ≤ ↑B * (↑L * Real.log (2 * ↑R) + Real.log ↑R - Real.log 4) - Real.log (s.total d) - 25
    have h5 : 0 < s.total d := prod_pos fun b _ => h3 b
    rw [← Real.log_le_log_iff (by positivity) (by positivity), Real.log_div (by positivity) h5.ne', Real.log_pow]
    --> ⊢ Real.log (4 ^ B * Real.exp (b * ↑area + 25)) ≤ ↑B * Real.log ((2 * ↑R) ^ L * ↑R) - Real.log (s.total d)
    iterate 2 rw [Real.log_mul (by positivity) (by positivity), Real.log_pow]
    --> ⊢ ↑B * Real.log 4 + Real.log (Real.exp (b * ↑area + 25)) ≤ ↑B * (↑L * Real.log (2 * ↑R) + Real.log ↑R) - Real.log (s.total d)
    rw [Real.log_exp]
    --> ⊢ ↑B * Real.log 4 + (b * ↑area + 25) ≤ ↑B * (↑L * Real.log (2 * ↑R) + Real.log ↑R) - Real.log (s.total d)
    linarith
  replace h2 := (MeasureTheory.measureReal_mono h2 (MeasureTheory.measure_ne_top law _)).trans
    (MeasureTheory.measureReal_union_le A C)
  --> h2 : law.real E ≤ law.real A + law.real C
  have h3 : 2.7 ^ 25 ≤ Real.exp 25 := by
    rw [show (25 : ℝ) = (25 : ℕ) by norm_num, ← Real.exp_one_pow]
    --> ⊢ 2.7 ^ 25 ≤ Real.exp 1 ^ 25
    gcongr
    --> ⊢ 2.7 ≤ Real.exp 1
    linarith [Real.exp_one_gt_d9]
  have h4 : 1 / 2.7 ^ 25 ≤ law.real C := by push_cast at h1; norm_num; /-> h1 : 34359738368 * law.real A ≤ 1  ⊢ 10000000000000000000000000 / 608266787713357709119683992618861307 ≤ law.real C -/ linarith
  rw [Real.exp_add, mul_assoc]
  --> ⊢ Real.exp (b * ↑area) ≤ Real.exp (b * ↑area) * (Real.exp 25 * law.real C)
  exact le_mul_of_one_le_right (by positivity)
    (le_trans (by norm_num) (mul_le_mul h3 h4 (by positivity) (by positivity)))

end Sampler
end
end Low

end

open MeasureTheory Chance in
/-- The union bound over 16 attempts. -/
theorem Low.of_attempts {E F : Set Draw} {p : ℝ} (hp : p < law.real E) (h : ∀ d ∈ E, ∃ j < 16, part d j ∈ F) :
    p / 16 < law.real F := by
  have h1 : E ⊆ ⋃ j ∈ Finset.range 16, (part · j) ⁻¹' F := fun d hd => by simpa using h d hd
  have h2 (j) (_ : j ∈ Finset.range 16) : law.real ((part · j) ⁻¹' F) ≤ law.real F :=
    ENNReal.toReal_mono (measure_ne_top _ _) ((law_part j).measure_preimage_le F)
  have := ((measureReal_mono h1 (measure_ne_top law _)).trans (measureReal_biUnion_finset_le _ _)).trans
    (Finset.sum_le_sum h2)
  --> this : law.real E ≤ ∑ i ∈ Finset.range 16, law.real F
  simp only [Finset.sum_const, Finset.card_range, nsmul_eq_mul, Nat.cast_ofNat] at this
  --> this : law.real E ≤ 16 * law.real F
  linarith
/-! Connects the trusted part of numerics.py with `Low.Sampler.lower`. The policy is never unfolded. -/

namespace Low
open Chance Finset
open Numerics (search hashPart openPart checked sealed charged survivor cellN cellM cellX cellY BLOCKS GROUPS RES getA getB getF getLo getHi getMove getApex)

attribute [local irreducible] Numerics.cellN Numerics.cellM Numerics.cellX Numerics.cellY
  Numerics.BLOCKS Numerics.GROUPS Numerics.chances Numerics.winner Numerics.cut Numerics.raised Numerics.shifted
  Numerics.RES Numerics.getA Numerics.getB Numerics.getF
  Numerics.getLo Numerics.getHi Numerics.getMove Numerics.getApex

open Lean Meta Elab Tactic in
/-- Reduces `(have x := a; have y := b; c) = (have x := a'; have y := b'; c)` to `a = a'` and `b = b'`. -/
elab "have_congr" : tactic => withMainContext do
  let some (_, .letE x s a (.letE y t b c _) _, .letE _ _ a' (.letE _ _ b' _ _) _) :=
    (← getMainTarget).consumeMData.eq? | throwError "unexpected goal"
  let h1 ← mkFreshExprSyntheticOpaqueMVar (← mkEq a a')
  let h2 ← mkFreshExprSyntheticOpaqueMVar (← mkEq b b')
  (← getMainGoal).assign (mkAppN (.const ``congrArg₂ [1, 1, 1])
    #[s, t, t, .lam x s (.lam y t c .default) .default, a, a', b, b', h1, h2])
  replaceMainGoal [h1.mvarId!, h2.mvarId!]

local notation "L" => 3 * (25 * GROUPS)
local notation "S" => Numerics.run.S
local notation "Block" => Numerics.run.S.blockBox
local notation "Particle" => Numerics.run.S.blockBox.particleBox
local notation "T" => Numerics.run.S.blockBox.particleBox.T

theorem search_eq {h : ℕ} {x : ℝ} (h0 : h ≤ x) (h1 : x < h + 1) (n a : ℕ) (ha : a ≤ h) (hn : h < a + 2 ^ n) :
    search n a x = h := by
  have key (m : ℕ) : x < m ↔ h < m :=
    ⟨fun g => Nat.cast_lt.1 (h0.trans_lt g), fun g => h1.trans_le (by exact_mod_cast g)⟩
  induction n generalizing a with
  --> hn : h < a + 2 ^ 0  ⊢ search 0 a x = h
  | zero => rw [search, if_pos rfl]; /-> ⊢ a = h -/ omega
  | succ n ih =>
    --> ih : ∀ a ≤ h, h < a + 2 ^ n → search n a x = h;  hn : h < a + 2 ^ (n + 1)  ⊢ search (n + 1) a x = h
    rw [search, if_neg n.succ_ne_zero]
    --> ⊢ search (n + 1 - 1) (if x < ↑(a + 2 ^ (n + 1 - 1)) then a else a + 2 ^ (n + 1 - 1)) x = h
    simp only [key, Nat.add_sub_cancel]
    --> ⊢ search n (if h < a + 2 ^ n then a else a + 2 ^ n) x = h
    apply ih <;> split_ifs <;> omega

theorem hash_sealed (h : ℕ) (y c p : ℝ) : hashPart (sealed h y c p) = h % 36028797018963968 := by
  have : 0 ≤ checked y c p ∧ checked y c p < 1 := by
    unfold checked
    --> ⊢ (0 ≤ if 0 < p ∧ 0 < y ∧ y < 1 ∧ c ≤ 2097152 * y then y else 0) ∧ (if 0 < p ∧ 0 < y ∧ y < 1 ∧ c ≤ 2097152 * y then y else 0) < 1
    split_ifs with g
    --> g : 0 < p ∧ 0 < y ∧ y < 1 ∧ c ≤ 2097152 * y  ⊢ 0 ≤ y ∧ y < 1
    exacts [⟨g.2.1.le, g.2.2.1⟩, by simp]
  rw [hashPart, sealed]
  --> ⊢ search 55 0 (↑(h % 36028797018963968) + checked y c p) = h % 36028797018963968
  exact search_eq (by linarith [this.1]) (by linarith [this.2]) _ _ (by omega) (by omega)

theorem open_sealed (h : ℕ) (y c p : ℝ) : openPart (sealed h y c p) = checked y c p := by
  rw [openPart, hash_sealed, sealed, add_sub_cancel_left]

theorem of_checked {x y c p : ℝ} (e : x = checked y c p) (h : 0 < x) : 0 < p ∧ c ≤ 2097152 * x := by
  unfold checked at e
  --> e : x = if 0 < p ∧ 0 < y ∧ y < 1 ∧ c ≤ 2097152 * y then y else 0
  split_ifs at e with g
  --> g : 0 < p ∧ 0 < y ∧ y < 1 ∧ c ≤ 2097152 * y;  e : x = y
  exacts [⟨g.1, e ▸ g.2.2.2⟩, absurd e h.ne']

theorem prod_groups (f : ℕ → ℝ) (a b : ℕ) :
    ∏ t ∈ range (a * b), f t = ∏ g ∈ range b, ∏ t ∈ range a, f (a * g + t) := by
  induction b with
  --> ⊢ ∏ t ∈ range (a * 0), f t = ∏ g ∈ range 0, ∏ t ∈ range a, f (a * g + t)
  | zero => simp
  --> ih : ∏ t ∈ range (a * b), f t = ∏ g ∈ range b, ∏ t ∈ range a, f (a * g + t)
  --> ⊢ ∏ t ∈ range (a * (b + 1)), f t = ∏ g ∈ range (b + 1), ∏ t ∈ range a, f (a * g + t)
  | succ b ih => rw [Nat.mul_succ, prod_range_add, ih, prod_range_succ]

theorem slot_eq (b t : ℕ) : Numerics.slot b t = slot L b t := rfl

theorem table_causal {d e : Draw} {b t : ℕ} (h : Agree (fun _ => RES) (slot L b t) d e) (m : ℕ → ℝ) (p i : ℕ)
    (hi : i / 18 ≤ 3000 + t ∨ t = L) : T d m b p i = T e m b p i := by
  induction i using Nat.strong_induction_on with | _ i ih
  --> ih : ∀ m_1 < i, m_1 / 18 ≤ 3000 + t ∨ t = 3 * (25 * GROUPS) → T d m b p m_1 = T e m b p m_1
  refine (Numerics.run.S.blockBox.particleBox.T.eq_def ..).trans
    (Eq.trans ?_ (Numerics.run.S.blockBox.particleBox.T.eq_def ..).symm)
  have_congr
  · funext j
    --> j : ℕ  ⊢ (long)
    repeat refine funext fun _ => ?_
    exact ite_congr rfl (fun _ => rfl) fun _ => ite_congr rfl (fun hj => ih j (by omega) (by omega)) fun _ => rfl
  --> ⊢ (if 3000 < i / 18 ∧ i / 18 ≤ 3000 + 75 * GROUPS then randint d (Numerics.slot b (i / 18 - 3000 - 1) + p % 4) RES else 0) = if 3000 < i / 18 ∧ i / 18 ≤ 3000 + 75 * GROUPS then randint e (Numerics.slot b (i / 18 - 3000 - 1) + p % 4) RES else 0
  · exact ite_congr rfl (fun hj => h _ (by rw [slot_eq, slot, slot]; omega)) fun _ => rfl

theorem table_closed {d e : Draw} {b : ℕ} (h : Agree (fun _ => RES) (slot L b L) d e) (m : ℕ → ℝ) (p : ℕ) :
    T d m b p = T e m b p := funext fun i => table_causal h m p i (.inr rfl)

noncomputable section

def read {α : Type} (f : ℕ → ℕ → α) (w : ℕ → ℕ) (t : ℕ) : α :=
  f (w (18 * (3000 + t) + 0)) (w (18 * (3000 + t) + 17))

def moveOf (w : ℕ → ℕ) (t : ℕ) : Move := ⟨read getA w t, read getB w t, read getF w t,
  read getMove w t (w (18 * (3000 + (t + 1)) + 0)), read getApex w t (w (18 * (3000 + (t + 1)) + 0))⟩

def odds (d : Draw) (m : ℕ → ℝ) (b : ℕ) : ℕ := Numerics.chances (openPart (Particle d m b 0 0))
  (openPart (Particle d m b 1 0)) (openPart (Particle d m b 2 0)) (openPart (Particle d m b 3 0))

def pick (d : Draw) (m : ℕ → ℝ) (b : ℕ) : ℕ := Numerics.winner (odds d m b) (randint d (slot L b L) RES) % 4

def past (d : Draw) (n j : ℕ) : ℝ := if j < n then if j % 1600 = 0 then openPart (S d j) else S d j else 0

theorem cell_step (d : Draw) (n : ℕ) :
    S d n = if n % 1600 = 0 then Block d (past d n) (n / 1600) 0 else Numerics.shifted (past d n (n - 1)) :=
  Numerics.run.S.eq_def d n

theorem block_eq (d : Draw) (m : ℕ → ℝ) (b : ℕ) : Block d m b 0 =
    charged (hashPart (Particle d m b (pick d m b) 0)) (openPart (Particle d m b (pick d m b) 0))
      (toll (randint d (slot L b L) RES) (Numerics.cut (odds d m b) (pick d m b))
        (Numerics.cut (odds d m b) (pick d m b + 1))) := by
  have key (z : ℕ → ℝ) (k : ℕ) :
      (if k % 4 = 0 then z 0 else if k % 4 = 1 then z 1 else if k % 4 = 2 then z 2 else z 3) = z (k % 4) := by
    split_ifs <;> exact congrArg z (by omega)
  rw [Numerics.run.S.blockBox]
  --> ⊢ survivor (randint d (Numerics.slot b (3 * (25 * GROUPS))) RES) ((fun j => if j < 4 then (fun lane => Particle d m b lane 0) j else 0) 0) ((fun j => if j < 4 then (fun lane => Particle d m b lane 0) j else 0) 1) ((fun j => if j < 4 then (fun lane => Particle d m b lane 0) j else 0) 2) ((fun j => if j < 4 then (fun lane => Particle d m b lane 0) j else 0) 3) = …
  simp only [Nat.reduceLT, if_true, survivor, key (Particle d m b · 0), pick, odds, slot_eq, toll, Numerics.toll]
  rfl

end

class CellOk : Prop where
  out : 0 < cellN ∧ 0 < cellM ∧ 0 < cellX ∧ cellX * cellM < cellY ∧ cellY * cellN + cellM < 1073741824 ∧
    cellX * 98306 % cellY = 1 ∧ 0 < RES ∧ GROUPS < 1900

variable [ok : CellOk]

noncomputable instance theCell : Cell := ⟨cellN, cellM, cellX, cellY, ok.1.1, ok.1.2.1, ok.1.2.2.1, ok.1.2.2.2.1,
  ok.1.2.2.2.2.1, _, ok.1.2.2.2.2.2.1⟩

theorem cell_eq : Cell.n = cellN ∧ Cell.m = cellM ∧ Cell.ax = cellX ∧ Cell.ay = cellY := ⟨rfl, rfl, rfl, rfl⟩

theorem onWall_eq (a b : ℕ) : Numerics.onWall a b = if Wall a b then 1 else 0 := rfl

theorem legal_iff {a b f k c : ℕ} (hf : f < 2) : Numerics.legal a b k c = 1 ↔ Move.Ok ⟨a, b, f, k, c⟩ := by
  rw [Numerics.legal, Ne.ite_eq_left_iff one_ne_zero, onWall_eq, Ne.ite_eq_right_iff one_ne_zero]
  --> ⊢ a < b ∧ Numerics.rowOf a ≤ cellX * cellM ∧ Numerics.rowOf b ≤ cellX * cellM ∧ Numerics.colOf b ≤ cellX * cellN ∧ (k = 0 ∨ (k = 1 ∧ a < c ∧ c < b ∧ ¬Wall a b ∨ k = 2 ∧ c < a) ∧ Numerics.colOf a * b + Numerics.colOf b * c + Numerics.colOf c * a = Numerics.colOf b * a + Numerics.colOf c * b + Numerics.colOf a * c + 1) ↔ …
  exact ⟨fun ⟨h1, h2, h3, h4, h5⟩ => ⟨h1, hf, ⟨h2, h3, h4⟩, h5⟩, fun ⟨h1, _, ⟨h2, h3, h4⟩, h5⟩ => ⟨h1, h2, h3, h4, h5⟩⟩

theorem price_eq (u a b f lo hi k c : ℕ) :
    Numerics.price u a b f lo hi k c = price RES u ⟨a, b, f, k, c⟩ lo hi := by
  classical
  refine ite_congr rfl (fun _ => rfl) fun hf => if_congr (and_congr Iff.rfl (legal_iff (not_le.1 hf))) ?_ rfl
  --> hf : ¬2 ≤ { a := a, b := b, f := f, k := k, c := c }.f
  --> ⊢ (if f * k = 1 ∨ Numerics.onWall a b = 1 then 2 else 1) * Numerics.width k lo hi = (if ….Forced then 2 else 1) * width RES { a := a, b := b, f := f, k := k, c := c }.k lo hi
  refine congrArg₂ _ (if_congr ?_ rfl rfl) rfl
  --> ⊢ f * k = 1 ∨ Numerics.onWall a b = 1 ↔ { a := a, b := b, f := f, k := k, c := c }.Forced
  rw [onWall_eq, Ne.ite_eq_left_iff one_ne_zero, mul_eq_one]

theorem tok_eq (d : Draw) (a b c : ℕ) : Numerics.tok d a b c = randint d (code (slot L BLOCKS 0) (a, b, c)) 34359738368 := by
  simp only [Numerics.tok, code, slot_eq]

theorem sum_moves (g : ℕ × ℕ × ℕ → ℕ) (h : ℕ → ℕ) (a b f k c : ℕ) :
    (((Move.made ⟨a, b, f, k, c⟩).map g).map h).sum = (if k = 0 then h (g (a, b, 2)) else
      if k = 1 then h (g (a, c, 0)) + h (g (c, b, 0)) else h (g (c, b, 1))) ∧
    (((Move.used ⟨a, b, f, k, c⟩).map g).map h).sum = h (g (a, b, f)) + if k = 2 then h (g (c, a, 2)) else 0 := by
  simp only [Move.made, Move.used]
  --> ⊢ ((Multiset.map (fun x => h x) (Multiset.map g (if k = 0 then {(a, b, 2)} else if k = 1 then {(a, c, 0), (c, b, 0)} else {(c, b, 1)}))).sum = …) ∧ (Multiset.map (fun x => h x) (Multiset.map g ((a, b, f) ::ₘ if k = 2 then {(c, a, 2)} else 0))).sum = …
  constructor <;> split_ifs <;> simp

theorem flow_eq (d : Draw) (a b f k c : ℕ) : Numerics.flow d a b f k c = flow (slot L BLOCKS 0) d ⟨a, b, f, k, c⟩ := by
  rw [Numerics.flow, flow, hash, hash, (sum_moves ..).1, (sum_moves ..).2]
  repeat rw [tok_eq]

noncomputable def costOf (d : Draw) (b p : ℕ) (w : ℕ → ℕ) : ℝ :=
  ∏ t ∈ range L, (price RES (randint d (slot L b t + p) RES) (moveOf w t) (read getLo w t) (read getHi w t) : ℝ)

theorem particle_eq (d : Draw) (m : ℕ → ℝ) (b p : ℕ) : Particle d m b p 0 =
    sealed (∑ t ∈ range L, flow (slot L BLOCKS 0) d (moveOf (T d m b p) t))
      (Numerics.run.S.blockBox.particleBox.summaryBox m b (fun j => T d m b p (j % (18 * (3000 + 75 * GROUPS + 1))))
        (Real.log (max (costOf d b p (T d m b p)) 1)) 0)
      (Real.log (max (costOf d b p (T d m b p)) 1)) (costOf d b p (T d m b p)) := by
  rw [Numerics.run.S.blockBox.particleBox, costOf, prod_groups, prod_groups]
  simp only [Numerics.priceOf, price_eq, Numerics.flowOf, flow_eq, slot_eq, moveOf, read, Nat.cast_prod]

theorem particle_causal {d e : Draw} {b : ℕ} (h : Agree (fun _ => RES) (slot L b L) d e) (m : ℕ → ℝ) {p : ℕ}
    (hp : p < 4) : openPart (Particle d m b p 0) = openPart (Particle e m b p 0) := by
  have hc (w) : costOf d b p w = costOf e b p w := prod_congr rfl fun t ht => by
    --> w : ℕ → ℕ;  t : ℕ;  ht : t ∈ range (3 * (25 * GROUPS))
    --> ⊢ ↑(price RES (randint d (slot (3 * (25 * GROUPS)) b t + p) RES) (moveOf w t) (read getLo w t) (read getHi w t)) = ↑(price RES (randint e (slot (3 * (25 * GROUPS)) b t + p) RES) (moveOf w t) (read getLo w t) (read getHi w t))
    rw [h (slot L b t + p) (by rw [mem_range] at ht; unfold slot; /-> ht : t < 3 * (25 * GROUPS)  ⊢ 4 * ((3 * (25 * GROUPS) + 1) * b + t) + p < 4 * ((3 * (25 * GROUPS) + 1) * b + 3 * (25 * GROUPS)) -/ omega)]
  rw [particle_eq, particle_eq, open_sealed, open_sealed, table_closed h, hc]

theorem odds_causal {d e : Draw} {b : ℕ} (h : Agree (fun _ => RES) (slot L b L) d e) (m : ℕ → ℝ) :
    odds d m b = odds e m b := by
  simp only [odds, particle_causal h, Nat.reduceLT]

theorem pick_causal {d e : Draw} {b : ℕ} (h : Agree (fun _ => RES) (slot L b L + 4) d e) (m : ℕ → ℝ) :
    pick d m b = pick e m b := by
  rw [pick, pick, odds_causal (h.mono le_self_add), h _ (by omega)]

theorem pick_lt (d : Draw) (m : ℕ → ℝ) (b : ℕ) : pick d m b < 4 := Nat.mod_lt _ four_pos

theorem past_causal {d e : Draw} {b t : ℕ} (h : Agree (fun _ => RES) (slot L b t) d e) (n : ℕ) (hn : n ≤ 1600 * b) :
    past d n = past e n := by
  induction n using Nat.strong_induction_on with | _ n ih
  --> ih : ∀ m < n, m ≤ 1600 * b → past d m = past e m
  refine funext fun j => ite_congr rfl (fun hj => ite_congr rfl (fun h0 => ?_) fun h0 => ?_) fun _ => rfl
  --> j : ℕ;  hj : j < n;  h0 : j % 1600 = 0  ⊢ openPart (S d j) = openPart (S e j)
  all_goals rw [cell_step d, cell_step e, ih j hj (by omega)]
  --> ⊢ openPart (if j % 1600 = 0 then Block d (past e j) (j / 1600) 0 else Numerics.shifted (past e j (j - 1))) = openPart (if j % 1600 = 0 then Block e (past e j) (j / 1600) 0 else Numerics.shifted (past e j (j - 1)))
  · replace h := h.mono (slot_lt (b := j / 1600) (by omega) le_rfl t)
    --> h : Agree (fun x => RES) (slot (3 * (25 * GROUPS)) (j / 1600) (3 * (25 * GROUPS)) + 4) d e
    rw [if_pos h0, if_pos h0, block_eq, block_eq, pick_causal h, particle_causal (h.mono le_self_add) _ (pick_lt ..),
      odds_causal (h.mono le_self_add), h _ (by omega)]
    simp only [charged, open_sealed]
  --> h0 : ¬j % 1600 = 0
  --> ⊢ (if j % 1600 = 0 then Block d (past e j) (j / 1600) 0 else Numerics.shifted (past e j (j - 1))) = if j % 1600 = 0 then Block e (past e j) (j / 1600) 0 else Numerics.shifted (past e j (j - 1))
  · rw [if_neg h0, if_neg h0]

noncomputable def sampler : Sampler BLOCKS L RES where
  move d b p := moveOf (T d (past d (1600 * b)) b p)
  lo d b p := read getLo (T d (past d (1600 * b)) b p)
  hi d b p := read getHi (T d (past d (1600 * b)) b p)
  cut d b := Numerics.cut (odds d (past d (1600 * b)) b)
  win d b := ⟨_, pick_lt d (past d (1600 * b)) b⟩
  causal b p t d e h := by
    have key (m o) (ho : o < 18) := table_causal h m p (18 * (3000 + t) + o) (by omega)
    --> key : ∀ (m : ℕ → ℝ), ∀ o < 18, T d m b p (18 * (3000 + t) + o) = T e m b p (18 * (3000 + t) + o)
    --> ⊢ (long)
    simp only [moveOf, read, past_causal h _ le_rfl, key, Nat.reduceLT, and_self]
  closed b d e h := by simp only [past_causal h _ le_rfl, table_closed h, odds_causal h, and_self]
  decided b d e h := by simp only [past_causal (h.mono le_self_add) _ le_rfl, pick_causal h]

theorem block_spec (d : Draw) (b : ℕ) (h : 0 < openPart (S d (1600 * b))) :
    hashPart (S d (1600 * b)) = sampler.flows d b (sampler.win d b) ∧
    0 < sampler.cost d b (sampler.win d b) * sampler.fee d b ∧
    Real.log (sampler.cost d b (sampler.win d b) * sampler.fee d b) ≤ 2097152 * openPart (S d (1600 * b)) := by
  obtain ⟨z, y, e1, e2⟩ : ∃ z y, S d (1600 * b) = charged (hashPart z) (openPart z) (sampler.fee d b) ∧
      z = sealed (sampler.flows d b (sampler.win d b)) y (Real.log (max (sampler.cost d b (sampler.win d b)) 1))
        (sampler.cost d b (sampler.win d b)) := by
    rw [cell_step, if_pos (Nat.mul_mod_right ..), Nat.mul_div_cancel_left _ (by omega)]
    --> ⊢ ∃ z y, Block d (past d (1600 * b)) b 0 = … ∧ …
    exact ⟨_, _, block_eq .., particle_eq ..⟩
  have h0 : sampler.flows d b (sampler.win d b) ≤ _ := sum_le_card_nsmul _ _ _ fun t _ => flow_le ..
  --> h0 : sampler.flows d b ↑(sampler.win d b) ≤ #(range (3 * (25 * GROUPS))) • 137438953472
  rw [card_range, smul_eq_mul] at h0
  --> h0 : sampler.flows d b ↑(sampler.win d b) ≤ 3 * (25 * GROUPS) * 137438953472
  generalize S d _ = x, sampler.flows d b _ = f, sampler.cost d b _ = c, sampler.fee d b = k at *
  --> x : ℝ;  f : ℕ;  c : ℝ;  k : ℕ;  h : 0 < openPart x;  e1 : x = charged (hashPart z) (openPart z) k
  --> e2 : z = sealed f y (Real.log (max c 1)) c;  h0 : f ≤ 3 * (25 * GROUPS) * 137438953472
  --> ⊢ hashPart x = f ∧ 0 < c * ↑k ∧ Real.log (c * ↑k) ≤ 2097152 * openPart x
  simp only [charged] at e1
  --> e1 : x = sealed (hashPart z) (Numerics.raised (openPart z) (2097152 * openPart z + Real.log (max (↑k) 1))) (2097152 * openPart z + Real.log (max (↑k) 1)) (openPart z * ↑k)
  obtain ⟨h1, h2⟩ := of_checked ((congrArg _ e1).trans (open_sealed ..)) h
  --> h1 : 0 < openPart z * ↑k;  h2 : 2097152 * openPart z + Real.log (max (↑k) 1) ≤ 2097152 * openPart x
  have hz := pos_of_mul_pos_left h1 k.cast_nonneg
  --> hz : 0 < openPart z
  have hk := pos_of_mul_pos_right h1 hz.le
  --> hk : 0 < ↑k
  obtain ⟨h3, h4⟩ := of_checked ((congrArg _ e2).trans (open_sealed ..)) hz
  --> h3 : 0 < c;  h4 : Real.log (max c 1) ≤ 2097152 * openPart z
  refine ⟨?_, mul_pos h3 hk, ?_⟩
  --> ⊢ hashPart x = f
  · have := ok.1.2.2.2.2.2.2.2
    --> this : GROUPS < 1900
    rw [e1, hash_sealed, e2, hash_sealed]
    --> ⊢ f % 36028797018963968 % 36028797018963968 = f
    omega
  --> ⊢ Real.log (c * ↑k) ≤ 2097152 * openPart x
  · rw [Real.log_mul h3.ne' hk.ne']
    --> ⊢ Real.log c + Real.log ↑k ≤ 2097152 * openPart x
    linarith [Real.log_le_log h3 (le_max_left _ 1), Real.log_le_log hk (le_max_left _ 1)]

theorem hash_front (N : ℕ) (d : Draw) (s : ℕ → ℕ) (c : ℕ) :
    hash N d (front s c) = ∑ j ∈ Finset.range (Cell.n + Cell.m), randint d (code N (s j, s (j + 1), c)) 34359738368 := by
  simp only [hash, front, Multiset.map_map, Finset.sum, Finset.range_val, Function.comp]

theorem of_score {b p q : ℝ} {c : Prop} [Decidable c] (hb : 0 < b) (h : b ≤ Numerics.score q)
    (hq : q = if c then p else 0) :
    c ∧ 0 < p ∧ b ≤ (BLOCKS * ((L : ℕ) * Real.log (2 * RES) + Real.log RES - Real.log 4) - 2097152 * p - 25) / (cellX * cellN * cellM : ℕ) := by
  by_cases hc : c <;> by_cases hp : 0 < p <;> simp [Numerics.score, hq, hc, hp, hb.not_ge] at h
  --> hc : c;  hp : 0 < p
  --> h : b ≤ (↑BLOCKS * (3 * (25 * ↑GROUPS) * Real.log (2 * ↑RES) + Real.log ↑RES - Real.log 4) - 2097152 * p - 25) / (↑cellX * ↑cellN * ↑cellM)
  exact ⟨hc, hp, by simpa using h⟩

theorem some_attempt (d : Draw) (h : Passes d) :
    ∃ j < 16, part d j ∈ {e | (3.2679 : ℝ) ≤ Numerics.score (Numerics.run e)} := by
  by_contra hc
  --> hc : ¬∃ j < 16, part d j ∈ {e | 3.2679 ≤ Numerics.score (Numerics.run e)}  ⊢ False
  have hz (r : ℕ) : ¬3.2679 ≤ Numerics.attempt d r := fun hj => hc ⟨_, Nat.mod_lt _ (by omega), hj⟩
  simp only [Passes, hz, or_self, false_and] at h

theorem lower_of_passes (hb : Bounded) (h : (1 : ℝ) / 10 ^ 9 < law.real {d | Passes d}) : Lower (3.2679) := by
  refine sampler.lower hb ok.1.2.2.2.2.2.2.1 (of_attempts h some_attempt) fun d hd => ?_
  --> d : Draw;  hd : d ∈ {e | 3.2679 ≤ Numerics.score (Numerics.run e)}
  --> ⊢ sampler.Balanced d ∧ sampler.Valid d ∧ 3.2679 ≤ (↑BLOCKS * (↑(3 * (25 * GROUPS)) * Real.log (2 * ↑RES) + Real.log ↑RES - Real.log 4) - Real.log (sampler.total d) - 25) / ↑Cell.area
  obtain ⟨⟨h1, h2⟩, -, h3⟩ := of_score (by norm_num) hd (Numerics.run.eq_1 d)
  --> h1 : (∑ b ∈ range BLOCKS, if 0 < openPart (S d (1600 * b)) then 0 else 1) = 0
  --> h2 : ∑ j ∈ range (cellN + cellM), Numerics.tok d (Numerics.firstFront j) (Numerics.firstFront (j + 1)) 0 + ∑ b ∈ range BLOCKS, hashPart (S d (1600 * b)) = ∑ j ∈ range (cellN + cellM), Numerics.tok d (Numerics.lastFront j) (Numerics.lastFront (j + 1)) 2 + 68719476736 * (BLOCKS * (3 * (25 * GROUPS)))
  --> h3 : 3.2679 ≤ (↑BLOCKS * (↑(3 * (25 * GROUPS)) * Real.log (2 * ↑RES) + Real.log ↑RES - Real.log 4) - 2097152 * ∑ b ∈ range BLOCKS, openPart (S d (1600 * b)) - 25) / ↑(cellX * cellN * cellM)
  have key (b : Fin BLOCKS) := block_spec d b (zero_ne_one.ite_eq_left_iff.1 (sum_eq_zero_iff.1 h1 b (mem_range.2 b.2)))
  --> key : ∀ (b : Fin BLOCKS), hashPart (S d (1600 * ↑b)) = sampler.flows d ↑b ↑(sampler.win d ↑b) ∧ 0 < sampler.cost d ↑b ↑(sampler.win d ↑b) * ↑(sampler.fee d ↑b) ∧ Real.log (sampler.cost d ↑b ↑(sampler.win d ↑b) * ↑(sampler.fee d ↑b)) ≤ 2097152 * openPart (S d (1600 * ↑b))
  refine ⟨?_, fun b => (key b).2.1, h3.trans (div_le_div_of_nonneg_right ?_ (Nat.cast_nonneg _))⟩
  --> ⊢ sampler.Balanced d
  · rw [sum_range (n := BLOCKS)] at h2
    --> h2 : … + ∑ i, hashPart (S d (1600 * ↑i)) = …
    simp only [tok_eq, Numerics.firstFront, Numerics.lastFront, key] at h2
    --> h2 : ∑ j ∈ range (cellN + cellM), randint d (code (slot (3 * (25 * GROUPS)) BLOCKS 0) (cellY * min j cellN + (j - cellN), cellY * min (j + 1) cellN + (j + 1 - cellN), 0)) 34359738368 + ∑ x, sampler.flows d ↑x ↑(sampler.win d ↑x) = ∑ j ∈ range (cellN + cellM), randint d (code (slot (3 * (25 * GROUPS)) BLOCKS 0) (cellY * (j - cellM) + min j cellM, cellY * (j + 1 - cellM) + min (j + 1) cellM, 2)) 34359738368 + …
    simp only [Sampler.Balanced, hash_front, first, last, cell_eq]
    exact h2
  --> ⊢ … - 2097152 * ∑ b ∈ range BLOCKS, openPart (S d (1600 * b)) - 25 ≤ ↑BLOCKS * (↑(3 * (25 * GROUPS)) * Real.log (2 * ↑RES) + Real.log ↑RES - Real.log 4) - Real.log (sampler.total d) - 25
  · rw [Sampler.total, Real.log_prod fun b _ => (key b).2.1.ne', sum_range, mul_sum]
    --> ⊢ … - ∑ i, 2097152 * openPart (S d (1600 * ↑i)) - 25 ≤ … - ∑ i, Real.log (sampler.cost d ↑i ↑(sampler.win d ↑i) * ↑(sampler.fee d ↑i)) - 25
    exact sub_le_sub_right (sub_le_sub_left (sum_le_sum fun b _ => (key b).2.2) _) _

end Low

theorem main : Facts → Lower (3.2679) :=
  fun h => @Low.lower_of_passes ⟨h.1⟩ count_bounded h.2.1
```

## Numerical facts for the upper bound

The proof assumes some finite numerical facts, as the proposition `Facts`, with their definitions in the namespace `Numerics`. They were checked in ball arithmetic by a generated program, which isn't shown.

## Proof for the upper bound

What is the same as in the lower bound's proof, or nearly so, is left out.

```lean
-- Left out here: 33 repetitive declarations (V, det, Dir, …, between).
section
namespace Up
noncomputable section
variable [Dir]
variable {p q r s t s' t' z w a b : V}

/-- Two consecutive edges that dip below a common cover are two sides of a triangle. -/
theorem Cov.frame (hu : Cov s t p q) (hv : Cov s t q r) (cu : H s t q < H s t p)
    (cv : H s t q < H s t r) : det (q - p) (r - q) = 1 ∧ Cov s t p r := …  -- left out, as it's much like another proof

-- Left out here: 49 repetitive declarations (apex, prim_of_line, mem_line, …, H_sign).
end
noncomputable section
variable [Dir]

theorem X_det (a b w : V) : det a b * X w = det w b * X a + det a w * X b := by simp [det, X]; /-> ⊢ (↑a.1 * ↑b.2 - ↑a.2 * ↑b.1) * (↑w.1 + Dir.θ * ↑w.2) = (↑w.1 * ↑b.2 - ↑w.2 * ↑b.1) * (↑a.1 + Dir.θ * ↑a.2) + (↑a.1 * ↑w.2 - ↑a.2 * ↑w.1) * (↑b.1 + Dir.θ * ↑b.2) -/ ring

-- Left out here: 16 repetitive declarations (child0_a, child0_b, child1_a, …, exists_own).
namespace Frame
variable {f g : Frame} {i j : Bool}

theorem s_inj (h : f.s = g.s) : f = g := by
  obtain ⟨a, b, h1, h2, d⟩ := f
  --> a b : V;  h1 : 0 < X a;  h2 : 0 < X b;  d : det a b = 1;  h : { a := a, b := b, ok := ⋯ }.s = g.s
  --> ⊢ { a := a, b := b, ok := ⋯ } = g
  obtain ⟨a', b', h3, h4, d'⟩ := g
  --> a' b' : V;  h3 : 0 < X a';  h4 : 0 < X b';  d' : det a' b' = 1
  --> h : { a := a, b := b, ok := ⋯ }.s = { a := a', b := b', ok := ⋯ }.s
  --> ⊢ { a := a, b := b, ok := ⋯ } = { a := a', b := b', ok := ⋯ }
  obtain rfl : b' = a + b - a' := eq_sub_of_add_eq' h.symm
  --> ⊢ { a := a, b := b, ok := ⋯ } = { a := a', b := a + b - a', ok := ⋯ }
  have e : det a' b = 1 + det a a' := by simp [det] at d' ⊢; /-> d' : a'.1 * (a.2 + b.2 - a'.2) - a'.2 * (a.1 + b.1 - a'.1) = 1  ⊢ a'.1 * b.2 - a'.2 * b.1 = 1 + (a.1 * a'.2 - a.2 * a'.1) -/ linarith
  have k := X_det a b a'
  --> k : ↑(det a b) * X a' = ↑(det a' b) * X a + ↑(det a a') * X b
  simp only [X_sub, X_add, d, e, Int.cast_one, Int.cast_add] at h4 k
  --> h4 : 0 < X a + X b - X a';  k : 1 * X a' = (1 + ↑(det a a')) * X a + ↑(det a a') * X b
  have k1 : (-1 : ℝ) < det a a' := by by_contra! c; /-> c : ↑(det a a') ≤ -1  ⊢ False -/ nlinarith
  have k2 : (det a a' : ℝ) < 1 := by by_contra! c; /-> c : 1 ≤ ↑(det a a')  ⊢ False -/ nlinarith
  have : det a a' = 0 := by norm_cast at k1 k2; /-> k1 : Int.negSucc 0 < det a a';  k2 : det a a' < 1 -/ omega
  obtain rfl : a' = a := X_inj (by simpa [this] using k)
  --> ⊢ { a := a', b := b, ok := ⋯ } = { a := a', b := a' + b - a', ok := ⋯ }
  simp

/-- The length of the run of digits `i` that ends the address. -/
def run (f : Frame) (i : Bool) : ℕ := ⌊X (f.side (!i)) / X (f.side i)⌋₊

theorem run_child : (f.child i).run i = f.run i + 1 := by
  obtain ⟨h1, h2, -⟩ := f.ok
  --> h1 : 0 < X f.a;  h2 : 0 < X f.b
  cases i <;> rw [run, run, ← Nat.floor_add_one (by simp [side]; positivity)] <;>
    simp [side, s, add_div, h1.ne', h2.ne', add_comm]

end Frame
end
end Up

end

section -- Two.Walk


/-! The weight of a front whose edges carry weights for the triangle above them.
It is defined by the leftmost-first schedule, but obeys the same rules anywhere in the front. -/

namespace Up
noncomputable section
open NNReal Classical

/-- An edge, the partners that it may merge with on its right, and the weights of a split and of a merge on its left. -/
structure It where
  v : V
  R : V → Prop
  M : ℝ≥0
  L : ℝ≥0

def It.any (m : ℝ≥0) (v : V) : It := ⟨v, fun _ => True, m, 1⟩

variable [Dir] (g : V)

def mv1 (N : List It → List It → ℝ≥0) (l : List It) (v : V) (r : List It) : ℝ≥0 :=
  if h : ∃ f : Frame, f.s = v then N l (.any 1 h.choose.b :: .any 1 h.choose.a :: r) else 0

def mv2 (N : List It → List It → ℝ≥0) : List It → V → List It → ℝ≥0
  | [], _, _ => 0
  | u :: l, v, r => if Fr u.v v ∧ u.R v then
    N l (.any 2⁻¹ (u.v + v) :: r) + if l = [] ∧ r = [] ∧ u.v + v = g then 1 else 0 else 0

def scan (N : List It → List It → ℝ≥0) : List It → List It → ℝ≥0
  | _, [] => 0
  | l, x :: r => scan N (x :: l) r + x.M * mv1 N l x.v r + x.L * mv2 g N l x.v r

/-- The runs of at most `k` triangles in which the edges of `l` merge with their right neighbours. -/
def W : ℕ → List It → List It → ℝ≥0
  | 0 => 0
  | k + 1 => scan g (W k)

def Y (k : ℕ) (l r : List It) : ℝ≥0 := W g k [] (l.reverse ++ r)

variable {g} {k : ℕ} {l r α : List It} {u x y z : It} {f : Frame} {a b w : V}

@[simp] theorem W_zero : W g 0 l r = 0 := rfl
@[simp] theorem W_nil : W g k l [] = 0 := by cases k <;> rfl

theorem W_cons : W g (k + 1) l (x :: r) =
    W g (k + 1) (x :: l) r + x.M * mv1 (W g k) l x.v r + x.L * mv2 g (W g k) l x.v r := rfl

@[simp] theorem mv1_s {N} : mv1 N l f.s r = N l (.any 1 f.b :: .any 1 f.a :: r) := by
  have h : ∃ e : Frame, e.s = f.s := ⟨f, rfl⟩
  rw [mv1, dif_pos h, Frame.s_inj h.choose_spec]

/-- An inequality survives any context on its left. -/
theorem W_ctx {r1 r2} (c1 c2 : ℝ≥0) (d : ℕ) (ne : r ≠ [])
    (h : ∀ k l, l ≠ [] → W g k l r ≤ c1 * W g (k - d) l r1 + c2 * W g (k - d) l r2) (n : l ≠ [] ∨ α ≠ []) :
    W g k l (α ++ r) ≤ c1 * W g (k - d) l (α ++ r1) + c2 * W g (k - d) l (α ++ r2) := by
  induction k generalizing l α with | zero => simp | succ k ih
  --> ih : ∀ {l α : List It}, l ≠ [] ∨ α ≠ [] → W g k l (α ++ r) ≤ c1 * W g (k - d) l (α ++ r1) + c2 * W g (k - d) l (α ++ r2)
  --> ⊢ W g (k + 1) l (α ++ r) ≤ c1 * W g (k + 1 - d) l (α ++ r1) + c2 * W g (k + 1 - d) l (α ++ r2)
  induction α generalizing l with | nil => exact h _ _ (by simpa using n) | cons x α i1
  --> x : It
  --> i1 : ∀ {l : List It}, l ≠ [] ∨ α ≠ [] → W g (k + 1) l (α ++ r) ≤ c1 * W g (k + 1 - d) l (α ++ r1) + c2 * W g (k + 1 - d) l (α ++ r2)
  --> n : l ≠ [] ∨ x :: α ≠ []
  --> ⊢ W g (k + 1) l (x :: α ++ r) ≤ c1 * W g (k + 1 - d) l (x :: α ++ r1) + c2 * W g (k + 1 - d) l (x :: α ++ r2)
  have i (l x α) := @ih l (x :: α) (by simp)
  --> i : ∀ (l : List It) (x : It) (α : List It), W g k l (x :: α ++ r) ≤ c1 * W g (k - d) l (x :: α ++ r1) + c2 * W g (k - d) l (x :: α ++ r2)
  have i2 : mv1 (W g k) l x.v (α ++ r) ≤ c1 * mv1 (W g (k - d)) l x.v (α ++ r1) + c2 * mv1 (W g (k - d)) l x.v (α ++ r2) := by
    unfold mv1; split; /-> h✝ : ∃ f, f.s = x.v  ⊢ W g k l (It.any 1 h✝.choose.b :: It.any 1 h✝.choose.a :: (α ++ r)) ≤ c1 * W g (k - d) l (It.any 1 h✝.choose.b :: It.any 1 h✝.choose.a :: (α ++ r1)) + c2 * W g (k - d) l (It.any 1 h✝.choose.b :: It.any 1 h✝.choose.a :: (α ++ r2)) -/ exacts [i _ _ (_ :: _), zero_le]
  have i3 : mv2 g (W g k) l x.v (α ++ r) ≤ if k < d then 0 else
      c1 * mv2 g (W g (k - d)) l x.v (α ++ r1) + c2 * mv2 g (W g (k - d)) l x.v (α ++ r2) := by
    obtain _ | ⟨u, l⟩ := l
    --> n : [] ≠ [] ∨ x :: α ≠ []
    --> i2 : mv1 (W g k) [] x.v (α ++ r) ≤ c1 * mv1 (W g (k - d)) [] x.v (α ++ r1) + c2 * mv1 (W g (k - d)) [] x.v (α ++ r2)
    --> ⊢ mv2 g (W g k) [] x.v (α ++ r) ≤ if k < d then 0 else c1 * mv2 g (W g (k - d)) [] x.v (α ++ r1) + c2 * mv2 g (W g (k - d)) [] x.v (α ++ r2)
    · simp [mv2]
    --> u : It;  n : u :: l ≠ [] ∨ x :: α ≠ []
    --> i2 : mv1 (W g k) (u :: l) x.v (α ++ r) ≤ c1 * mv1 (W g (k - d)) (u :: l) x.v (α ++ r1) + c2 * mv1 (W g (k - d)) (u :: l) x.v (α ++ r2)
    --> ⊢ mv2 g (W g k) (u :: l) x.v (α ++ r) ≤ if k < d then 0 else c1 * mv2 g (W g (k - d)) (u :: l) x.v (α ++ r1) + c2 * mv2 g (W g (k - d)) (u :: l) x.v (α ++ r2)
    by_cases c : Fr u.v x.v ∧ u.R x.v
    swap; /-> c : ¬(Fr u.v x.v ∧ u.R x.v) -/ simp [mv2, c]
    --> c : Fr u.v x.v ∧ u.R x.v
    simp only [mv2, if_pos c]
    --> ⊢ (W g k l (It.any 2⁻¹ (u.v + x.v) :: (α ++ r)) + if l = [] ∧ α ++ r = [] ∧ u.v + x.v = g then 1 else 0) ≤ if k < d then 0 else c1 * (W g (k - d) l (It.any 2⁻¹ (u.v + x.v) :: (α ++ r1)) + if l = [] ∧ α ++ r1 = [] ∧ u.v + x.v = g then 1 else 0) + c2 * (W g (k - d) l (It.any 2⁻¹ (u.v + x.v) :: (α ++ r2)) + if l = [] ∧ α ++ r2 = [] ∧ u.v + x.v = g then 1 else 0)
    grw [if_neg (by simp [ne]), add_zero, ← List.cons_append, i]
    --> ⊢ c1 * W g (k - d) l (It.any 2⁻¹ (u.v + x.v) :: α ++ r1) + c2 * W g (k - d) l (It.any 2⁻¹ (u.v + x.v) :: α ++ r2) ≤ …
    split
    --> h✝ : k < d
    --> ⊢ c1 * W g (k - d) l (It.any 2⁻¹ (u.v + x.v) :: α ++ r1) + c2 * W g (k - d) l (It.any 2⁻¹ (u.v + x.v) :: α ++ r2) ≤ 0
    · simp [Nat.sub_eq_zero_of_le ‹k < d›.le]
    --> h✝ : ¬k < d
    --> ⊢ c1 * W g (k - d) l (It.any 2⁻¹ (u.v + x.v) :: α ++ r1) + c2 * W g (k - d) l (It.any 2⁻¹ (u.v + x.v) :: α ++ r2) ≤ c1 * (W g (k - d) l (It.any 2⁻¹ (u.v + x.v) :: (α ++ r1)) + if l = [] ∧ α ++ r1 = [] ∧ u.v + x.v = g then 1 else 0) + c2 * (W g (k - d) l (It.any 2⁻¹ (u.v + x.v) :: (α ++ r2)) + if l = [] ∧ α ++ r2 = [] ∧ u.v + x.v = g then 1 else 0)
    · gcongr <;> simp
  grw [List.cons_append, W_cons, i1 (by simp), i2, i3]
  --> ⊢ (c1 * W g (k + 1 - d) (x :: l) (α ++ r1) + c2 * W g (k + 1 - d) (x :: l) (α ++ r2) + x.M * (c1 * mv1 (W g (k - d)) l x.v (α ++ r1) + c2 * mv1 (W g (k - d)) l x.v (α ++ r2)) + x.L * if k < d then 0 else c1 * mv2 g (W g (k - d)) l x.v (α ++ r1) + c2 * mv2 g (W g (k - d)) l x.v (α ++ r2)) ≤ …
  split
  --> h✝ : k < d  ⊢ … + x.L * 0 ≤ …
  · simp [show k + 1 - d = 0 by omega, show k - d = 0 by omega, mv1]
  --> h✝ : ¬k < d  ⊢ … + x.L * (… + …) ≤ …
  · simp only [show k + 1 - d = k - d + 1 by omega, List.cons_append, W_cons]
    --> ⊢ c1 * W g (k - d + 1) (x :: l) (α ++ r1) + c2 * W g (k - d + 1) (x :: l) (α ++ r2) + … + … ≤ c1 * (W g (k - d + 1) (x :: l) (α ++ r1) + x.M * mv1 (W g (k - d)) l x.v (α ++ r1) + x.L * mv2 g (W g (k - d)) l x.v (α ++ r1)) + c2 * (W g (k - d + 1) (x :: l) (α ++ r2) + x.M * mv1 (W g (k - d)) l x.v (α ++ r2) + x.L * mv2 g (W g (k - d)) l x.v (α ++ r2))
    exact le_of_eq (by ring)

theorem W_cover (hy : y.v = x.v) (hz : z.v = x.v) (h : ∀ w, Fr x.v w → x.R w → y.R w ∨ z.R w) :
    W g k (α ++ x :: l) r ≤ W g k (α ++ y :: l) r + W g k (α ++ z :: l) r := by
  induction k generalizing α r with | zero => simp | succ k ih
  --> ih : ∀ {r α : List It}, W g k (α ++ x :: l) r ≤ W g k (α ++ y :: l) r + W g k (α ++ z :: l) r
  --> ⊢ W g (k + 1) (α ++ x :: l) r ≤ W g (k + 1) (α ++ y :: l) r + W g (k + 1) (α ++ z :: l) r
  induction r generalizing α with | nil => simp | cons t r i1
  --> t : It
  --> i1 : ∀ {α : List It}, W g (k + 1) (α ++ x :: l) r ≤ W g (k + 1) (α ++ y :: l) r + W g (k + 1) (α ++ z :: l) r
  --> ⊢ W g (k + 1) (α ++ x :: l) (t :: r) ≤ W g (k + 1) (α ++ y :: l) (t :: r) + W g (k + 1) (α ++ z :: l) (t :: r)
  have i2 : mv1 (W g k) (α ++ x :: l) t.v r ≤ mv1 (W g k) (α ++ y :: l) t.v r + mv1 (W g k) (α ++ z :: l) t.v r := by
    unfold mv1; split; /-> h✝ : ∃ f, f.s = t.v  ⊢ W g k (α ++ x :: l) (It.any 1 h✝.choose.b :: It.any 1 h✝.choose.a :: r) ≤ W g k (α ++ y :: l) (It.any 1 h✝.choose.b :: It.any 1 h✝.choose.a :: r) + W g k (α ++ z :: l) (It.any 1 h✝.choose.b :: It.any 1 h✝.choose.a :: r) -/ exacts [ih, zero_le]
  have i3 : mv2 g (W g k) (α ++ x :: l) t.v r ≤ mv2 g (W g k) (α ++ y :: l) t.v r + mv2 g (W g k) (α ++ z :: l) t.v r := by
    cases α <;> simp [mv2, hy, hz]
    --> i2 : mv1 (W g k) ([] ++ x :: l) t.v r ≤ mv1 (W g k) ([] ++ y :: l) t.v r + mv1 (W g k) ([] ++ z :: l) t.v r
    --> ⊢ (if Fr x.v t.v ∧ x.R t.v then W g k l (It.any 2⁻¹ (x.v + t.v) :: r) + if l = [] ∧ r = [] ∧ x.v + t.v = g then 1 else 0 else 0) ≤ (if Fr x.v t.v ∧ y.R t.v then W g k l (It.any 2⁻¹ (x.v + t.v) :: r) + if l = [] ∧ r = [] ∧ x.v + t.v = g then 1 else 0 else 0) + if Fr x.v t.v ∧ z.R t.v then W g k l (It.any 2⁻¹ (x.v + t.v) :: r) + if l = [] ∧ r = [] ∧ x.v + t.v = g then 1 else 0 else 0
    · by_cases c : Fr x.v t.v ∧ x.R t.v
      --> c : Fr x.v t.v ∧ x.R t.v
      · obtain e | e := h _ c.1 c.2 <;> simp [c, e]
      --> c : ¬(Fr x.v t.v ∧ x.R t.v)
      · simp [c]
    --> i2 : mv1 (W g k) (head✝ :: tail✝ ++ x :: l) t.v r ≤ mv1 (W g k) (head✝ :: tail✝ ++ y :: l) t.v r + mv1 (W g k) (head✝ :: tail✝ ++ z :: l) t.v r
    --> ⊢ (if Fr head✝.v t.v ∧ head✝.R t.v then W g k (tail✝ ++ x :: l) (It.any 2⁻¹ (head✝.v + t.v) :: r) else 0) ≤ (if Fr head✝.v t.v ∧ head✝.R t.v then W g k (tail✝ ++ y :: l) (It.any 2⁻¹ (head✝.v + t.v) :: r) else 0) + if Fr head✝.v t.v ∧ head✝.R t.v then W g k (tail✝ ++ z :: l) (It.any 2⁻¹ (head✝.v + t.v) :: r) else 0
    · split; /-> h✝ : Fr head✝.v t.v ∧ head✝.R t.v  ⊢ W g k (tail✝ ++ x :: l) (It.any 2⁻¹ (head✝.v + t.v) :: r) ≤ W g k (tail✝ ++ y :: l) (It.any 2⁻¹ (head✝.v + t.v) :: r) + W g k (tail✝ ++ z :: l) (It.any 2⁻¹ (head✝.v + t.v) :: r) -/ exacts [ih, zero_le]
  simp only [W_cons, ← List.cons_append]
  --> ⊢ W g (k + 1) (t :: α ++ x :: l) r + t.M * mv1 (W g k) (α ++ x :: l) t.v r + t.L * mv2 g (W g k) (α ++ x :: l) t.v r ≤ W g (k + 1) (t :: α ++ y :: l) r + t.M * mv1 (W g k) (α ++ y :: l) t.v r + t.L * mv2 g (W g k) (α ++ y :: l) t.v r + (W g (k + 1) (t :: α ++ z :: l) r + t.M * mv1 (W g k) (α ++ z :: l) t.v r + t.L * mv2 g (W g k) (α ++ z :: l) t.v r)
  grw [i1, i2, i3]
  --> ⊢ W g (k + 1) (t :: α ++ y :: l) r + W g (k + 1) (t :: α ++ z :: l) r + t.M * (mv1 (W g k) (α ++ y :: l) t.v r + mv1 (W g k) (α ++ z :: l) t.v r) + t.L * (mv2 g (W g k) (α ++ y :: l) t.v r + mv2 g (W g k) (α ++ z :: l) t.v r) ≤ …
  exact le_of_eq (by ring)

theorem Y_shift : Y g k l (x :: r) = Y g k (x :: l) r := by simp [Y]

theorem Y_ctx {r1 r2} (c1 c2 e : ℝ≥0) (d : ℕ)
    (h : ∀ k l, W g (k + 1) l (x :: r) ≤ c1 * W g (k + 1 - d) l r1 + c2 * W g (k + 1 - d) l r2 + if l = [] then e else 0) :
    Y g k l (x :: r) ≤ c1 * Y g (k - d) l r1 + c2 * Y g (k - d) l r2 + if l = [] then e else 0 := by
  split_ifs with c
  --> c : l = []  ⊢ Y g k l (x :: r) ≤ c1 * Y g (k - d) l r1 + c2 * Y g (k - d) l r2 + e
  · cases k; simp [Y]; /-> ⊢ Y g (n✝ + 1) l (x :: r) ≤ c1 * Y g (n✝ + 1 - d) l r1 + c2 * Y g (n✝ + 1 - d) l r2 + e -/ simpa [Y, c] using h _ []
  --> c : ¬l = []  ⊢ Y g k l (x :: r) ≤ c1 * Y g (k - d) l r1 + c2 * Y g (k - d) l r2 + 0
  · refine (W_ctx c1 c2 d (by simp) (fun k l n => ?_) (by simp [c])).trans le_self_add
    --> c : ¬l✝ = [];  n : l ≠ []  ⊢ W g k l (x :: r) ≤ c1 * W g (k - d) l r1 + c2 * W g (k - d) l r2
    cases k; simp; /-> ⊢ W g (n✝ + 1) l (x :: r) ≤ c1 * W g (n✝ + 1 - d) l r1 + c2 * W g (n✝ + 1 - d) l r2 -/ simpa [n] using h _ l

theorem Y_cover (hy : y.v = x.v) (hz : z.v = x.v) (h : ∀ w, Fr x.v w → x.R w → y.R w ∨ z.R w)
    (hM : x.M ≤ y.M + z.M) (hL : x.L ≤ y.L + z.L) : Y g k l (x :: r) ≤ Y g k l (y :: r) + Y g k l (z :: r) := by
  refine (Y_ctx (r1 := y :: r) (r2 := z :: r) 1 1 0 0 fun k l => ?_).trans (by simp)
  --> ⊢ W g (k + 1) l (x :: r) ≤ 1 * W g (k + 1 - 0) l (y :: r) + 1 * W g (k + 1 - 0) l (z :: r) + if l = [] then 0 else 0
  have := W_cover (g := g) (k := k + 1) (α := []) (l := l) (r := r) hy hz h
  --> this : W g (k + 1) ([] ++ x :: l) r ≤ W g (k + 1) ([] ++ y :: l) r + W g (k + 1) ([] ++ z :: l) r
  simp [W_cons, hy, hz] at this ⊢
  --> this : W g (k + 1) (x :: l) r ≤ W g (k + 1) (y :: l) r + W g (k + 1) (z :: l) r
  --> ⊢ W g (k + 1) (x :: l) r + x.M * mv1 (W g k) l x.v r + x.L * mv2 g (W g k) l x.v r ≤ W g (k + 1) (y :: l) r + y.M * mv1 (W g k) l x.v r + y.L * mv2 g (W g k) l x.v r + (W g (k + 1) (z :: l) r + z.M * mv1 (W g k) l x.v r + z.L * mv2 g (W g k) l x.v r)
  grw [this, hM, hL]
  --> ⊢ W g (k + 1) (y :: l) r + W g (k + 1) (z :: l) r + (y.M + z.M) * mv1 (W g k) l x.v r + (y.L + z.L) * mv2 g (W g k) l x.v r ≤ …
  exact le_of_eq (by ring)

theorem det_trans (ha : 0 ≤ X a) (hb : 0 ≤ X b) (hw : 0 < X w) (h1 : 0 < det a b) (h2 : 0 ≤ det b w) : 0 < det a w := by
  have : det a w * X b = det a b * X w + det b w * X a := by simp [det, X]; /-> ⊢ (↑a.1 * ↑w.2 - ↑a.2 * ↑w.1) * (↑b.1 + Dir.θ * ↑b.2) = (↑a.1 * ↑b.2 - ↑a.2 * ↑b.1) * (↑w.1 + Dir.θ * ↑w.2) + (↑b.1 * ↑w.2 - ↑b.2 * ↑w.1) * (↑a.1 + Dir.θ * ↑a.2) -/ ring
  rify at h1 h2 ⊢
  --> h1 : 0 < ↑(det a b);  h2 : 0 ≤ ↑(det b w)  ⊢ 0 < ↑(det a w)
  exact pos_of_mul_pos_left (by rw [this]; positivity) hb

theorem Fr.trans (h : Fr a b) (hw : 0 < X w) (h2 : 0 ≤ det b w) : 0 < det a w :=
  det_trans h.1.le h.2.1.le hw (by simp [h.2.2]) h2

/-- The promises that the left part of a front can make, and that the right part can keep. -/
def Prom : Fin 2 → List It → V → Prop
  | 0, [], w => Fr (1, 0) w ∧ w = (0, 1)
  | 0, u :: _, w => Fr u.v w ∧ u.R w
  | 1, [], _ => False
  | 1, x :: _, w => 0 < X w ∧ (x.L ≠ 0 ∧ x.v = w ∨ (x.M ≠ 0 ∧ ∃ f : Frame, f.s = x.v ∧ 0 ≤ det f.b w) ∨
      ∃ b, Fr x.v b ∧ x.R b ∧ 0 ≤ det (x.v + b) w)

/-- The top edge must merge with the other side. -/
def Sure (i : Fin 2) : List It → Prop
  | [] => True
  | x :: _ => x.M = 0 ∧ if i = 0 then x.L = 0 else ∀ w, ¬ x.R w

def Fine : List It → Prop
  | [] => True
  | u :: l => Fine l ∧ ∃ w b, Prom 0 l w ∧ Fr u.v b ∧ u.R b ∧ 0 ≤ det (u.v + b) w

theorem Prom.pos {i} (h : Prom i l w) : 0 < X w := by
  fin_cases i <;> cases l; /-> h : Prom ((fun i => i) ⟨0, ⋯⟩) [] w -/ exacts [h.1.2.1, h.1.2.1, h.elim, h.1]

variable (hg : Fr (1, 0) (0, 1) ∧ 0 ≤ det g (0, 1))
include hg

theorem W_prom (h : W g k l r ≠ 0) : Fine l ∧ ∃ w, Prom 0 l w ∧ Prom 1 r w := by
  induction k generalizing l r with | zero => simp at h | succ k ih
  --> ih : ∀ {l r : List It}, W g k l r ≠ 0 → Fine l ∧ ∃ w, Prom 0 l w ∧ Prom 1 r w
  --> h : W g (k + 1) l r ≠ 0
  induction r generalizing l with | nil => simp at h | cons x r i1
  --> x : It;  i1 : ∀ {l : List It}, W g (k + 1) l r ≠ 0 → Fine l ∧ ∃ w, Prom 0 l w ∧ Prom 1 r w
  --> h : W g (k + 1) l (x :: r) ≠ 0  ⊢ Fine l ∧ ∃ w, Prom 0 l w ∧ Prom 1 (x :: r) w
  simp only [W_cons, ne_eq, add_eq_zero, not_and_or, mul_eq_zero, not_or] at h
  --> h : (¬W g (k + 1) (x :: l) r = 0 ∨ ¬x.M = 0 ∧ ¬mv1 (W g k) l x.v r = 0) ∨ ¬x.L = 0 ∧ ¬mv2 g (W g k) l x.v r = 0
  obtain (h | ⟨m, h⟩) | ⟨m, h⟩ := h
  --> h : ¬W g (k + 1) (x :: l) r = 0
  · obtain ⟨a, w, b, c, d⟩ := (i1 h).1
    --> a : Fine l;  w b : V;  c : Prom 0 l w;  d : Fr x.v b ∧ x.R b ∧ 0 ≤ det (x.v + b) w
    exact ⟨a, w, c, c.pos, .inr (.inr ⟨b, d⟩)⟩
  --> m : ¬x.M = 0;  h : ¬mv1 (W g k) l x.v r = 0
  · obtain ⟨f, e⟩ : ∃ f : Frame, f.s = x.v := by_contra fun n => h (dif_neg n)
    rw [← e, mv1_s] at h
    --> h : ¬W g k l (It.any 1 f.b :: It.any 1 f.a :: r) = 0
    obtain ⟨a, w, c, p, d⟩ := ih h
    --> a : Fine l;  w : V;  c : Prom 0 l w;  p : 0 < X w
    --> d : (It.any 1 f.b).L ≠ 0 ∧ (It.any 1 f.b).v = w ∨ ((It.any 1 f.b).M ≠ 0 ∧ ∃ f_1, f_1.s = (It.any 1 f.b).v ∧ 0 ≤ det f_1.b w) ∨ ∃ b, Fr (It.any 1 f.b).v b ∧ (It.any 1 f.b).R b ∧ 0 ≤ det ((It.any 1 f.b).v + b) w
    refine ⟨a, w, c, p, .inr (.inl ⟨m, f, e, ?_⟩)⟩
    --> ⊢ 0 ≤ det f.b w
    obtain ⟨-, rfl⟩ | ⟨-, f', e : _ = f.b, d⟩ | ⟨b, e, -, d⟩ := d
    --> c : Prom 0 l (It.any 1 f.b).v;  p : 0 < X (It.any 1 f.b).v  ⊢ 0 ≤ det f.b (It.any 1 f.b).v
    · simp [It.any, det, mul_comm]
    --> f' : Frame;  e : f'.s = f.b;  d : 0 ≤ det f'.b w
    · exact e ▸ ((f'.child true).ok.trans p d).le
    --> b : V;  e : Fr (It.any 1 f.b).v b;  d : 0 ≤ det ((It.any 1 f.b).v + b) w
    · exact ((Frame.child ⟨_, _, e⟩ false).ok.trans p d).le
  --> m : ¬x.L = 0;  h : ¬mv2 g (W g k) l x.v r = 0
  · obtain _ | ⟨u, l⟩ := l
    --> h : ¬mv2 g (W g k) [] x.v r = 0  ⊢ Fine [] ∧ ∃ w, Prom 0 [] w ∧ Prom 1 (x :: r) w
    · exact (h rfl).elim
    --> u : It;  h : ¬mv2 g (W g k) (u :: l) x.v r = 0
    --> ⊢ Fine (u :: l) ∧ ∃ w, Prom 0 (u :: l) w ∧ Prom 1 (x :: r) w
    obtain ⟨c, h⟩ := ite_ne_right_iff.1 h
    --> c : Fr u.v x.v ∧ u.R x.v
    --> h : (W g k l (It.any 2⁻¹ (u.v + x.v) :: r) + if l = [] ∧ r = [] ∧ u.v + x.v = g then 1 else 0) ≠ 0
    refine ⟨?_, _, c, c.1.2.1, .inl ⟨m, rfl⟩⟩
    --> ⊢ Fine (u :: l)
    split_ifs at h with e
    --> e : l = [] ∧ r = [] ∧ u.v + x.v = g;  h : W g k l (It.any 2⁻¹ (u.v + x.v) :: r) + 1 ≠ 0
    · obtain ⟨rfl, -, rfl⟩ := e
      --> hg : Fr (1, 0) (0, 1) ∧ 0 ≤ det (u.v + x.v) (0, 1)
      --> ih : ∀ {l r : List It}, W (u.v + x.v) k l r ≠ 0 → Fine l ∧ ∃ w, Prom 0 l w ∧ Prom 1 r w
      --> i1 : ∀ {l : List It}, W (u.v + x.v) (k + 1) l r ≠ 0 → Fine l ∧ ∃ w, Prom 0 l w ∧ Prom 1 r w
      --> h✝ : ¬mv2 (u.v + x.v) (W (u.v + x.v) k) [u] x.v r = 0
      --> h : W (u.v + x.v) k [] (It.any 2⁻¹ (u.v + x.v) :: r) + 1 ≠ 0  ⊢ Fine [u]
      exact ⟨trivial, _, _, ⟨hg.1, rfl⟩, c.1, c.2, hg.2⟩
    --> e : ¬(l = [] ∧ r = [] ∧ u.v + x.v = g);  h : W g k l (It.any 2⁻¹ (u.v + x.v) :: r) + 0 ≠ 0
    obtain ⟨a, w, b, p, d⟩ := ih (by simpa using h)
    --> a : Fine l;  w : V;  b : Prom 0 l w;  p : 0 < X w
    --> d : (It.any 2⁻¹ (u.v + x.v)).L ≠ 0 ∧ (It.any 2⁻¹ (u.v + x.v)).v = w ∨ ((It.any 2⁻¹ (u.v + x.v)).M ≠ 0 ∧ ∃ f, f.s = (It.any 2⁻¹ (u.v + x.v)).v ∧ 0 ≤ det f.b w) ∨ ∃ b, Fr (It.any 2⁻¹ (u.v + x.v)).v b ∧ (It.any 2⁻¹ (u.v + x.v)).R b ∧ 0 ≤ det ((It.any 2⁻¹ (u.v + x.v)).v + b) w
    refine ⟨a, w, _, b, c.1, c.2, ?_⟩
    --> ⊢ 0 ≤ det (u.v + x.v) w
    obtain ⟨-, rfl⟩ | ⟨-, f', e : _ = u.v + x.v, d⟩ | ⟨b, e, -, d⟩ := d
    --> b : Prom 0 l (It.any 2⁻¹ (u.v + x.v)).v;  p : 0 < X (It.any 2⁻¹ (u.v + x.v)).v
    --> ⊢ 0 ≤ det (u.v + x.v) (It.any 2⁻¹ (u.v + x.v)).v
    · simp [It.any, det, mul_comm]
    --> f' : Frame;  e : f'.s = u.v + x.v;  d : 0 ≤ det f'.b w
    · exact e ▸ ((f'.child true).ok.trans p d).le
    --> b : V;  e : Fr (It.any 2⁻¹ (u.v + x.v)).v b;  d : 0 ≤ det ((It.any 2⁻¹ (u.v + x.v)).v + b) w
    · exact ((Frame.child ⟨_, _, e⟩ false).ok.trans p d).le

theorem W_null (h : ∀ w, ¬ x.R w) : W g k (x :: l) r = 0 :=
  by_contra fun n => let ⟨_, w, a, _⟩ := W_prom hg n; h w a.2

theorem Y_dead (s : Sure 0 l) (h : ∀ w, Prom 0 l w → ¬ Prom 1 r w) : Y g k l r = 0 := by
  obtain _ | ⟨u, l⟩ := l
  --> s : Sure 0 [];  h : ∀ (w : V), Prom 0 [] w → ¬Prom 1 r w  ⊢ Y g k [] r = 0
  · exact by_contra fun n => let ⟨_, w, a, b⟩ := W_prom hg n; h w a b
  --> u : It;  s : Sure 0 (u :: l);  h : ∀ (w : V), Prom 0 (u :: l) w → ¬Prom 1 r w  ⊢ Y g k (u :: l) r = 0
  rw [← Y_shift, ← nonpos_iff_eq_zero]
  --> ⊢ Y g k l (u :: r) ≤ 0
  refine (Y_ctx (r1 := r) (r2 := r) 0 0 0 0 fun k l => ?_).trans (by simp)
  --> s : Sure 0 (u :: l✝);  h : ∀ (w : V), Prom 0 (u :: l✝) w → ¬Prom 1 r w
  --> ⊢ W g (k + 1) l (u :: r) ≤ 0 * W g (k + 1 - 0) l r + 0 * W g (k + 1 - 0) l r + if l = [] then 0 else 0
  simp [Sure] at s
  --> s : u.M = 0 ∧ u.L = 0
  simp [W_cons, s]
  --> ⊢ W g (k + 1) (u :: l) r = 0
  exact by_contra fun n => let ⟨_, w, a, b⟩ := W_prom hg n; h w a b

theorem Y_left (s : Sure 1 r) : Y g k [] r = 0 := by
  obtain _ | ⟨x, r⟩ := r
  --> s : Sure 1 []  ⊢ Y g k [] [] = 0
  · simp [Y]
  --> x : It;  s : Sure 1 (x :: r)  ⊢ Y g k [] (x :: r) = 0
  cases k <;> simp [Y, W_cons, mv2, s.1, W_null hg s.2]

theorem Y_split (e : x.v = f.s) (hR : ∀ w, ¬ x.R w) (hL : x.L = 0) :
    Y g k l (x :: r) ≤ x.M * Y g (k - 1) l (.any 1 f.b :: .any 1 f.a :: r) :=
  (Y_ctx (r1 := .any 1 f.b :: .any 1 f.a :: r) (r2 := r) x.M 0 0 1 fun k l => by
    --> ⊢ W g (k + 1) l (x :: r) ≤ x.M * W g (k + 1 - 1) l (It.any 1 f.b :: It.any 1 f.a :: r) + 0 * W g (k + 1 - 1) l r + if l = [] then 0 else 0
    simp [W_cons, W_null hg hR, hL, e]).trans (by simp)

theorem Y_merge (ha : u.v = f.a) (hb : x.v = f.b) (s0 : Sure 0 (u :: l)) (s1 : Sure 1 (x :: r)) (hL : x.L = 1) :
    Y g k (u :: l) (x :: r) ≤ Y g (k - 1) l (.any 2⁻¹ f.s :: r) + if l = [] ∧ r = [] ∧ f.s = g then 1 else 0 := by
  rw [← Y_shift, ite_and]
  --> ⊢ Y g k l (u :: x :: r) ≤ Y g (k - 1) l (It.any 2⁻¹ f.s :: r) + if l = [] then if r = [] ∧ f.s = g then 1 else 0 else 0
  refine (Y_ctx (r1 := .any 2⁻¹ f.s :: r) (r2 := r) 1 0 (if r = [] ∧ f.s = g then 1 else 0) 1 fun k l => ?_).trans (by simp)
  --> s0 : Sure 0 (u :: l✝)
  --> ⊢ W g (k + 1) l (u :: x :: r) ≤ 1 * W g (k + 1 - 1) l (It.any 2⁻¹ f.s :: r) + 0 * W g (k + 1 - 1) l r + …
  simp [Sure] at s0
  --> s0 : u.M = 0 ∧ u.L = 0
  simp [W_cons, W_null hg s1.2, s1.1, s0, hL, mv2, ha, hb, ← Frame.s.eq_1]
  --> ⊢ (if Fr f.a f.b ∧ u.R f.b then W g k l (It.any 2⁻¹ f.s :: r) + if l = [] ∧ r = [] ∧ f.s = g then 1 else 0 else 0) ≤ W g k l (It.any 2⁻¹ f.s :: r) + …
  split <;> simp [ite_and]

omit hg in
theorem Sys.le_W {Z} (h : Sys 1 1 g Z) {v r} (c : ℝ≥0) (lt : area (front .A (l.map It.v) v r) < k)
    (hl : ∀ u ∈ l, ∀ w, u.R w) (hv : ∀ w ∈ v :: r, ∃ f : Frame, f.s = w) :
    Z (front .R (l.map It.v) v r) + c * Z (front .M (l.map It.v) v r) + Z (front .L (l.map It.v) v r) ≤
    W g k l (.any c v :: r.map (.any 1)) := by
  induction k generalizing l v r c with
  | zero =>
    --> lt : area (front Lab.A (List.map It.v l) v r) < ↑0  ⊢ … ≤ ↑(W g 0 l …)
    have (t : Lab) : Z (front t (l.map It.v) v r) = 0 := by_contra fun n => lt.not_ge (by simpa [front] using (h.supp _ n).2)
    simp [this]
  | succ k ih
  --> ih : ∀ {l : List It} {v : V} {r : List V} (c : ℝ≥0), area (front Lab.A (List.map It.v l) v r) < ↑k → (∀ u ∈ l, ∀ (w : V), u.R w) → (∀ w ∈ v :: r, ∃ f, f.s = w) → Z (front Lab.R (List.map It.v l) v r) + ↑c * Z (front Lab.M (List.map It.v l) v r) + Z (front Lab.L (List.map It.v l) v r) ≤ ↑(W g k l (It.any c v :: List.map (It.any 1) r))
  --> lt : area (front Lab.A (List.map It.v l) v r) < ↑(k + 1)  ⊢ … ≤ ↑(W g (k + 1) l …)
  induction e : r.length using Nat.strong_induction_on generalizing l v r c with | _ n i1
  --> n : ℕ
  --> i1 : ∀ m < n, ∀ {l : List It} {v : V} {r : List V} (c : ℝ≥0), area (front Lab.A (List.map It.v l) v r) < ↑(k + 1) → (∀ u ∈ l, ∀ (w : V), u.R w) → (∀ w ∈ v :: r, ∃ f, f.s = w) → r.length = m → Z (front Lab.R (List.map It.v l) v r) + ↑c * Z (front Lab.M (List.map It.v l) v r) + Z (front Lab.L (List.map It.v l) v r) ≤ ↑(W g (k + 1) l (It.any c v :: List.map (It.any 1) r))
  --> e : r.length = n
  obtain ⟨⟨f, hf⟩, hr⟩ := List.forall_mem_cons.1 hv
  --> hr : ∀ x ∈ r, ∃ f, f.s = x;  f : Frame;  hf : f.s = v
  push_cast [W_cons]
  --> ⊢ … ≤ ↑(W g (k + 1) (It.any c v :: l) (List.map (It.any 1) r)) + ↑(It.any c v).M * ↑(mv1 (W g k) l (It.any c v).v (List.map (It.any 1) r)) + ↑(It.any c v).L * ↑(mv2 g (W g k) l (It.any c v).v (List.map (It.any 1) r))
  refine add_le_add_three ?_ (mul_le_mul_of_nonneg_left ?_ c.2) ?_
  --> ⊢ Z (front Lab.R (List.map It.v l) v r) ≤ ↑(W g (k + 1) (It.any c v :: l) (List.map (It.any 1) r))
  · obtain _ | ⟨w, r⟩ := r
    --> lt : area (front Lab.A (List.map It.v l) v []) < ↑(k + 1);  hv : ∀ w ∈ [v], ∃ f, f.s = w
    --> e : [].length = n;  hr : ∀ x ∈ [], ∃ f, f.s = x
    --> ⊢ Z (front Lab.R (List.map It.v l) v []) ≤ ↑(W g (k + 1) (It.any c v :: l) (List.map (It.any 1) []))
    · simp [front, h.right]
    --> w : V;  lt : area (front Lab.A (List.map It.v l) v (w :: r)) < ↑(k + 1)
    --> hv : ∀ w_1 ∈ v :: w :: r, ∃ f, f.s = w_1;  e : (w :: r).length = n;  hr : ∀ x ∈ w :: r, ∃ f, f.s = x
    --> ⊢ Z (front Lab.R (List.map It.v l) v (w :: r)) ≤ ↑(W g (k + 1) (It.any c v :: l) (List.map (It.any 1) (w :: r)))
    refine le_trans ?_ (@i1 _ (by simp [← e]) (.any c v :: l) w r 1 (lt.trans_eq' (by simp [front, det, It.any]))
      (List.forall_mem_cons.2 ⟨fun _ => trivial, hl⟩) hr rfl)
    --> ⊢ … ≤ Z (front Lab.R (List.map It.v (It.any c v :: l)) w r) + ↑1 * Z (front Lab.M (List.map It.v (It.any c v :: l)) w r) + Z (front Lab.L (List.map It.v (It.any c v :: l)) w r)
    simpa [front, It.any] using h.any ((v :: l.map It.v).reverse.map (·, .R)) (r.map (·, .A)) w
  --> ⊢ Z (front Lab.M (List.map It.v l) v r) ≤ ↑(mv1 (W g k) l (It.any c v).v (List.map (It.any 1) r))
  · subst hf
    --> lt : area (front Lab.A (List.map It.v l) f.s r) < ↑(k + 1);  hv : ∀ w ∈ f.s :: r, ∃ f, f.s = w
    --> ⊢ Z (front Lab.M (List.map It.v l) f.s r) ≤ ↑(mv1 (W g k) l (It.any c f.s).v (List.map (It.any 1) r))
    have := @ih l f.b (f.a :: r) 1 (by have d := f.ok.2.2; simp [front, det, Frame.s] at d lt ⊢; linarith) hl
      (List.forall_mem_cons.2 ⟨f.exists_own true, List.forall_mem_cons.2 ⟨f.exists_own false, hr⟩⟩)
    --> this : Z (front Lab.R (List.map It.v l) f.b (f.a :: r)) + ↑1 * Z (front Lab.M (List.map It.v l) f.b (f.a :: r)) + Z (front Lab.L (List.map It.v l) f.b (f.a :: r)) ≤ ↑(W g k l (It.any 1 f.b :: List.map (It.any 1) (f.a :: r)))
    grw [front, Frame.s, h.split _ _ _ _ f.ok, h.any, ← Frame.s]
    --> ⊢ 1 * (Z (List.map (fun x => (x, Lab.R)) (List.map It.v l).reverse ++ (f.b, Lab.R) :: (f.a, Lab.A) :: List.map (fun x => (x, Lab.A)) r) + Z (List.map (fun x => (x, Lab.R)) (List.map It.v l).reverse ++ (f.b, Lab.M) :: (f.a, Lab.A) :: List.map (fun x => (x, Lab.A)) r) + Z (List.map (fun x => (x, Lab.R)) (List.map It.v l).reverse ++ (f.b, Lab.L) :: (f.a, Lab.A) :: List.map (fun x => (x, Lab.A)) r)) ≤ …
    simpa [It.any, front]
  --> ⊢ Z (front Lab.L (List.map It.v l) v r) ≤ ↑(It.any c v).L * ↑(mv2 g (W g k) l (It.any c v).v (List.map (It.any 1) r))
  obtain _ | ⟨u, l⟩ := l
  --> lt : area (front Lab.A (List.map It.v []) v r) < ↑(k + 1);  hl : ∀ u ∈ [], ∀ (w : V), u.R w
  --> ⊢ Z (front Lab.L (List.map It.v []) v r) ≤ ↑(It.any c v).L * ↑(mv2 g (W g k) [] (It.any c v).v (List.map (It.any 1) r))
  · simp [front, h.left, It.any]
  --> u : It;  lt : area (front Lab.A (List.map It.v (u :: l)) v r) < ↑(k + 1)
  --> hl : ∀ u_1 ∈ u :: l, ∀ (w : V), u_1.R w
  --> ⊢ Z (front Lab.L (List.map It.v (u :: l)) v r) ≤ ↑(It.any c v).L * ↑(mv2 g (W g k) (u :: l) (It.any c v).v (List.map (It.any 1) r))
  by_cases f : Fr u.v v
  swap; /-> hf : f✝.s = v;  f : ¬Fr u.v v -/ simp [front, h.dead _ _ _ _ f, It.any]
  --> hf : f✝.s = v;  f : Fr u.v v
  obtain ⟨hu, hl⟩ := List.forall_mem_cons.1 hl
  --> hu : ∀ (w : V), u.R w;  hl : ∀ x ∈ l, ∀ (w : V), x.R w
  have := @ih l (u.v + v) r 2⁻¹ (by have d := f.2.2; simp [front, det] at d lt ⊢; linarith) hl
    (List.forall_mem_cons.2 ⟨⟨⟨_, _, f⟩, rfl⟩, hr⟩)
  --> this : Z (front Lab.R (List.map It.v l) (u.v + v) r) + ↑2⁻¹ * Z (front Lab.M (List.map It.v l) (u.v + v) r) + Z (front Lab.L (List.map It.v l) (u.v + v) r) ≤ ↑(W g k l (It.any 2⁻¹ (u.v + v) :: List.map (It.any 1) r))
  simp [mv2, It.any, f, hu, front] at this ⊢
  --> ⊢ Z ((List.map ((fun x => (x, Lab.R)) ∘ It.v) l).reverse ++ (u.v, Lab.R) :: (v, Lab.L) :: List.map (fun x => (x, Lab.A)) r) ≤ ↑(W g k l ({ v := u.v + v, R := fun x => True, M := 2⁻¹, L := 1 } :: List.map (It.any 1) r)) + ↑(if l = [] ∧ r = [] ∧ u.v + v = g then 1 else 0)
  by_cases e : l = [] ∧ r = []
  --> e : l = [] ∧ r = []
  · by_cases n : Z [(u.v, .R), (v, .L)] = 0
    --> i1 : ∀ m < n✝, …;  e✝ : r.length = n✝;  n : Z [(u.v, Lab.R), (v, Lab.L)] = 0
    · simp [e, n]; /-> ⊢ 0 ≤ ↑(W g k [] [{ v := u.v + v, R := fun x => True, M := 2⁻¹, L := 1 }]) + ↑(if u.v + v = g then 1 else 0) -/ positivity
    --> i1 : ∀ m < n✝, …;  e✝ : r.length = n✝;  n : ¬Z [(u.v, Lab.R), (v, Lab.L)] = 0
    simp [e, ← (h.supp _ n).1]
    --> ⊢ Z [(u.v, Lab.R), (v, Lab.L)] ≤ ↑(W (u.v + v) k [] […]) + 1
    exact le_add_of_nonneg_of_le zero_le_coe (h.final ..)
  --> e : ¬(l = [] ∧ r = [])
  · grw [h.merge _ _ _ _ (by simp; /-> ⊢ ¬l = [] ∨ ¬r = [] -/ tauto)]
    --> ⊢ 1 * (Z (… ++ (u.v + v, Lab.R) :: List.map (fun x => (x, Lab.A)) r) + Z ((List.map ((fun x => (x, Lab.R)) ∘ It.v) l).reverse ++ (u.v + v, Lab.M) :: List.map (fun x => (x, Lab.A)) r) / 2 + Z ((List.map ((fun x => (x, Lab.R)) ∘ It.v) l).reverse ++ (u.v + v, Lab.L) :: List.map (fun x => (x, Lab.A)) r)) ≤ …
    exact le_add_of_le_of_nonneg (by linarith) zero_le_coe

end
end Up

end

section -- Fast.Pos



/-! Positions, vectors, cuts and lists of edges in a known subtree of frames. -/

namespace Up
noncomputable section
open Numerics

theorem ite1 {p : Prop} [Decidable p] : (if p then 1 else 0 : ℕ) = 1 ↔ p := by simp

def kid (p : ℕ) (d : Bool) : ℕ := 2 * p + d.toNat + 1

@[simp] theorem kid_ne {p d} : kid p d ≠ 0 := by simp [kid]
@[simp] theorem kid_div {p d} : (kid p d - 1) / 2 = p := by cases d <;> simp [kid]; /-> ⊢ (2 * p + 1) / 2 = p -/ omega
@[simp] theorem kid_mod {p d} : (kid p d - 1) % 2 = d.toNat := by cases d <;> simp [kid]

theorem exists_kid {p : ℕ} (h : p ≠ 0) : ∃ q d, p = kid q d := ⟨(p - 1) / 2, by simp [kid]; /-> ⊢ p = 2 * ((p - 1) / 2) + 1 ∨ p = 2 * ((p - 1) / 2) + 1 + 1 -/ omega⟩

theorem kid_ind {P : ℕ → Prop} (h0 : P 0) (h1 : ∀ p d, P p → P (kid p d)) (p) : P p := by
  induction p using Nat.strong_induction_on with | _ p ih
  --> ih : ∀ m < p, P m
  by_cases h : p = 0
  --> h : p = 0
  · rwa [h]
  --> h : ¬p = 0
  obtain ⟨q, d, rfl⟩ := exists_kid h
  --> q : ℕ;  d : Bool;  ih : ∀ m < kid q d, P m;  h : ¬kid q d = 0  ⊢ P (kid q d)
  exact h1 _ _ (ih _ (by rw [kid]; /-> ⊢ q < 2 * q + d.toNat + 1 -/ omega))

@[simp] theorem cat_zero {p} : cat p 0 = p := by simp [cat]
@[simp] theorem cat_kid {p q d} : cat p (kid q d) = kid (cat p q) d := by rw [cat]; simp; /-> ⊢ 2 * cat p q + d.toNat + 1 = kid (cat p q) d -/ rfl

variable [Dir] {F G f : Frame} {p q : ℕ}

def loc (F : Frame) (p : ℕ) : Frame := if p = 0 then F else (loc F ((p - 1) / 2)).child ((p - 1) % 2 = 1)

@[simp] theorem loc_zero : loc F 0 = F := by simp [loc]
@[simp] theorem loc_kid {d} : loc F (kid p d) = (loc F p).child d := by rw [loc]; /-> ⊢ (if kid p d = 0 then F else (loc F ((kid p d - 1) / 2)).child (decide ((kid p d - 1) % 2 = 1))) = (loc F p).child d -/ simp
@[simp] theorem loc_cat : loc F (cat p q) = loc (loc F p) q := by induction q using kid_ind <;> simp [*]

theorem unify (h : loc F p = loc G q) : comp p q = 1 ∧ ∃ K, F = loc K (res p q) ∧ G = loc K (res q p) := by
  induction p using kid_ind generalizing q with
  --> h : loc F 0 = loc G q  ⊢ comp 0 q = 1 ∧ ∃ K, F = loc K (res 0 q) ∧ G = loc K (res q 0)
  | h0 => rw [comp, res, res.eq_1 q]; /-> ⊢ (if 0 = 0 ∨ q = 0 then 1 else if (0 - 1) % 2 = (q - 1) % 2 then comp ((0 - 1) / 2) ((q - 1) / 2) else 0) = 1 ∧ ∃ K, F = loc K (if 0 = 0 ∨ q = 0 then q else res ((0 - 1) / 2) ((q - 1) / 2)) ∧ G = loc K (if q = 0 ∨ 0 = 0 then 0 else res ((q - 1) / 2) ((0 - 1) / 2)) -/ simpa using h
  | h1 p d ih =>
    --> d : Bool
    --> ih : ∀ {q : ℕ}, loc F p = loc G q → comp p q = 1 ∧ ∃ K, F = loc K (res p q) ∧ G = loc K (res q p)
    --> h : loc F (kid p d) = loc G q
    --> ⊢ comp (kid p d) q = 1 ∧ ∃ K, F = loc K (res (kid p d) q) ∧ G = loc K (res q (kid p d))
    rw [comp, res, res.eq_1 q]
    --> ⊢ (if kid p d = 0 ∨ q = 0 then 1 else if (kid p d - 1) % 2 = (q - 1) % 2 then comp ((kid p d - 1) / 2) ((q - 1) / 2) else 0) = 1 ∧ ∃ K, F = loc K (if kid p d = 0 ∨ q = 0 then q else res ((kid p d - 1) / 2) ((q - 1) / 2)) ∧ G = loc K (if q = 0 ∨ kid p d = 0 then kid p d else res ((q - 1) / 2) ((kid p d - 1) / 2))
    induction q using kid_ind with
    --> h : loc F (kid p d) = loc G 0
    --> ⊢ (if kid p d = 0 ∨ 0 = 0 then 1 else if (kid p d - 1) % 2 = (0 - 1) % 2 then comp ((kid p d - 1) / 2) ((0 - 1) / 2) else 0) = 1 ∧ ∃ K, F = loc K (if kid p d = 0 ∨ 0 = 0 then 0 else res ((kid p d - 1) / 2) ((0 - 1) / 2)) ∧ G = loc K (if 0 = 0 ∨ kid p d = 0 then kid p d else res ((0 - 1) / 2) ((kid p d - 1) / 2))
    | h0 => simpa using h.symm
    | h1 q e =>
      --> e : Bool
      --> a✝ : loc F (kid p d) = loc G q → (if kid p d = 0 ∨ q = 0 then 1 else if (kid p d - 1) % 2 = (q - 1) % 2 then comp ((kid p d - 1) / 2) ((q - 1) / 2) else 0) = 1 ∧ ∃ K, F = loc K (if kid p d = 0 ∨ q = 0 then q else res ((kid p d - 1) / 2) ((q - 1) / 2)) ∧ G = loc K (if q = 0 ∨ kid p d = 0 then kid p d else res ((q - 1) / 2) ((kid p d - 1) / 2))
      --> h : loc F (kid p d) = loc G (kid q e)
      --> ⊢ (if kid p d = 0 ∨ kid q e = 0 then 1 else if (kid p d - 1) % 2 = (kid q e - 1) % 2 then comp ((kid p d - 1) / 2) ((kid q e - 1) / 2) else 0) = 1 ∧ ∃ K, F = loc K (if kid p d = 0 ∨ kid q e = 0 then kid q e else res ((kid p d - 1) / 2) ((kid q e - 1) / 2)) ∧ G = loc K (if kid q e = 0 ∨ kid p d = 0 then kid p d else res ((kid q e - 1) / 2) ((kid p d - 1) / 2))
      simp only [loc_kid] at h
      --> h : (loc F p).child d = (loc G q).child e
      obtain ⟨k, rfl⟩ := Frame.child_inj h
      --> k : loc F p = loc G q;  h : (loc F p).child d = (loc G q).child d
      --> ⊢ (if kid p d = 0 ∨ kid q d = 0 then 1 else if (kid p d - 1) % 2 = (kid q d - 1) % 2 then comp ((kid p d - 1) / 2) ((kid q d - 1) / 2) else 0) = 1 ∧ ∃ K, F = loc K (if kid p d = 0 ∨ kid q d = 0 then kid q d else res ((kid p d - 1) / 2) ((kid q d - 1) / 2)) ∧ G = loc K (if kid q d = 0 ∨ kid p d = 0 then kid p d else res ((kid q d - 1) / 2) ((kid p d - 1) / 2))
      simpa using ih k

@[simp] theorem loc_inj : loc F p = loc G p ↔ F = G := by
  refine ⟨fun h => ?_, fun h => h ▸ rfl⟩
  --> h : loc F p = loc G p  ⊢ F = G
  induction p using kid_ind with
  --> h : loc F 0 = loc G 0
  | h0 => simpa using h
  --> d : Bool;  ih : loc F p = loc G p → F = G;  h : loc F (kid p d) = loc G (kid p d)
  | h1 p d ih => rw [loc_kid, loc_kid] at h; /-> h : (loc F p).child d = (loc G p).child d -/ exact ih (Frame.child_inj h).1

def unloc (F : Frame) (p : ℕ) : Frame := @Classical.epsilon _ ⟨F⟩ (loc · p = F)

@[simp] theorem unloc_loc : unloc (loc F p) p = F := by simp [unloc, Classical.epsilon_singleton]

def vec (F : Frame) : ℕ → V
  | 0 => 0
  | 1 => F.a
  | 2 => F.b
  | p + 3 => (loc F p).s

variable {a b c d e h j k u v x y : ℕ} {w : V} {i : Fin 2} {L : List It}

@[simp] theorem vec_zero : vec F 0 = 0 := rfl
@[simp] theorem vec_s : vec F (p + 3) = (loc F p).s := rfl

@[simp] theorem vec_side : vec F (side 0 p) = (loc F p).a ∧ vec F (side 1 p) = (loc F p).b := by
  induction p using kid_ind with
  --> ⊢ vec F (side 0 0) = (loc F 0).a ∧ vec F (side 1 0) = (loc F 0).b
  | h0 => simp [side, vec]
  --> d : Bool;  ih : vec F (side 0 p) = (loc F p).a ∧ vec F (side 1 p) = (loc F p).b
  --> ⊢ vec F (side 0 (kid p d)) = (loc F (kid p d)).a ∧ vec F (side 1 (kid p d)) = (loc F (kid p d)).b
  | h1 p d ih => rw [side, side.eq_1 1]; /-> ⊢ vec F (if kid p d = 0 then 0 + 1 else if (kid p d - 1) % 2 = 0 then side 0 ((kid p d - 1) / 2) else (kid p d - 1) / 2 + 3) = (loc F (kid p d)).a ∧ vec F (if kid p d = 0 then 1 + 1 else if (kid p d - 1) % 2 = 1 then side 1 ((kid p d - 1) / 2) else (kid p d - 1) / 2 + 3) = (loc F (kid p d)).b -/ cases d <;> simp [ih]

@[simp] theorem vec_vcat : vec F (vcat p v) = vec (loc F p) v := by
  match v with
  --> ⊢ vec F (vcat p 0) = vec (loc F p) 0
  | 0 => rfl
  | 1 | 2 => simp [vcat]; rfl
  --> ⊢ vec F (vcat p (v + 3)) = vec (loc F p) (v + 3)
  | v + 3 => simp [vcat]

theorem vec_pos (F) : ∀ {v}, v ≠ 0 → 0 < X (vec F v)
  | 1, _ => F.ok.1
  | 2, _ => F.ok.2.1
  | p + 3, _ => ((loc F p).child true).ok.1

theorem cross_eq (F u v) : cross u v = (det (vec F u) (vec F v)).toNat := by
  have k (p m n) : lift p m n 0 • F.a + lift p m n 1 • F.b = m • (loc F p).a + n • (loc F p).b := by
    induction p using kid_ind generalizing m n with
    --> ⊢ lift 0 m n 0 • F.a + lift 0 m n 1 • F.b = m • (loc F 0).a + n • (loc F 0).b
    | h0 => simp [lift]
    --> d : Bool
    --> ih : ∀ (m n : ℕ), lift p m n 0 • F.a + lift p m n 1 • F.b = m • (loc F p).a + n • (loc F p).b
    --> ⊢ lift (kid p d) m n 0 • F.a + lift (kid p d) m n 1 • F.b = m • (loc F (kid p d)).a + n • (loc F (kid p d)).b
    | h1 p d ih => rw [lift, lift.eq_1 _ _ _ 1]; /-> ⊢ (if kid p d = 0 then if 0 = 0 then m else n else if (kid p d - 1) % 2 = 0 then lift ((kid p d - 1) / 2) (m + n) n 0 else lift ((kid p d - 1) / 2) m (m + n) 0) • F.a + (if kid p d = 0 then if 1 = 0 then m else n else if (kid p d - 1) % 2 = 0 then lift ((kid p d - 1) / 2) (m + n) n 1 else lift ((kid p d - 1) / 2) m (m + n) 1) • F.b = … -/ cases d <;> simp [ih, -nsmul_eq_mul, Frame.s] <;> module
  have k (v) : vec F v = coord v 0 • F.a + coord v 1 • F.b := by
    match v with
    | 0 | 1 | 2 | v + 3 => simp [coord, vec, k, -nsmul_eq_mul, Frame.s]
  have d := F.ok.2.2
  --> d : det F.a F.b = 1
  rw [k, k, cross, ← Int.toNat_sub]
  --> ⊢ (↑(coord u 0 * coord v 1) - ↑(coord u 1 * coord v 0)).toNat = (det (coord u 0 • F.a + coord u 1 • F.b) (coord v 0 • F.a + coord v 1 • F.b)).toNat
  congr 1
  --> ⊢ ↑(coord u 0 * coord v 1) - ↑(coord u 1 * coord v 0) = det (coord u 0 • F.a + coord u 1 • F.b) (coord v 0 • F.a + coord v 1 • F.b)
  simp [det] at d ⊢
  --> d : F.a.1 * F.b.2 - F.a.2 * F.b.1 = 1
  --> ⊢ ↑(coord u 0) * ↑(coord v 1) - ↑(coord u 1) * ↑(coord v 0) = (↑(coord u 0) * F.a.1 + ↑(coord u 1) * F.b.1) * (↑(coord v 0) * F.a.2 + ↑(coord v 1) * F.b.2) - (↑(coord u 0) * F.a.2 + ↑(coord u 1) * F.b.2) * (↑(coord v 0) * F.a.1 + ↑(coord v 1) * F.b.1)
  linear_combination (coord u 1 * coord v 0 - coord u 0 * coord v 1) * d

def Ab (F : Frame) (w : V) (x : ℕ) : Prop := (x % 2 : ℕ) ≤ det (vec F (x / 2)) w

@[simp] theorem ab_zero : Ab F w 0 ∧ ¬ Ab F w 1 := by simp [Ab, det]
@[simp] theorem ab_even : Ab F w (2 * v) ↔ 0 ≤ det (vec F v) w := by simp [Ab]
@[simp] theorem ab_odd : Ab F w (2 * v + 1) ↔ 0 < det (vec F v) w := by simp [Ab, Nat.mul_add_div]; /-> ⊢ 1 ≤ det (vec F v) w ↔ 0 < det (vec F v) w -/ rfl
@[simp] theorem ccat_zero : ccat p 0 v = vcat p v := rfl
@[simp] theorem ab_ccat (h : j ≠ 0) : Ab F w (ccat p j x) ↔ Ab (loc F p) w x := by simp [Ab, ccat, h, Nat.mul_add_div]

theorem Ab.le (h : Ab F w y) (p : 0 < X w) (o : cle x y = 1) : Ab F w x := by
  obtain rfl | rfl | ⟨a, b⟩ | o := ite1.1 o
  --> o : cle 0 y = 1  ⊢ Ab F w 0
  · simp
  --> h : Ab F w 1;  o : cle x 1 = 1
  · simp at h
  --> a : x / 2 = y / 2;  b : x ≤ y
  · unfold Ab at *; rw [a]; /-> h : ↑(y % 2) ≤ det (vec F (y / 2)) w  ⊢ ↑(x % 2) ≤ det (vec F (y / 2)) w -/ omega
  --> o : cross (x / 2) (y / 2) ≠ 0
  have k (v) : 0 ≤ X (vec F v) := by cases v; simp; /-> ⊢ 0 ≤ X (vec F (n✝ + 1)) -/ exact (vec_pos F (by simp)).le
  rw [cross_eq F] at o
  --> o : (det (vec F (x / 2)) (vec F (y / 2))).toNat ≠ 0
  have := det_trans (k (x / 2)) (k (y / 2)) p
  --> this : 0 < det (vec F (x / 2)) (vec F (y / 2)) → 0 ≤ det (vec F (y / 2)) w → 0 < det (vec F (x / 2)) w
  unfold Ab at *; /-> h : ↑(y % 2) ≤ det (vec F (y / 2)) w  ⊢ ↑(x % 2) ≤ det (vec F (x / 2)) w -/ omega

theorem Ab.skip (h : Ab F w x) (p : 0 < X w) (o : Ab F w a → Ab F w b) : Ab F w (skip x a b) := by
  unfold Numerics.skip; split_ifs with c; /-> c : cle a x = 1 ∧ cle x b = 1  ⊢ Ab F w b -/ exacts [o (h.le p c.1), h]

theorem Ab.jump (h : Ab F w x) (p : 0 < X w) (o : vec F u = 0 ∨ det (vec F u) w = 1) : Ab F w (jump u x) := by
  unfold Numerics.jump; split_ifs with c
  --> c : u = 0  ⊢ Ab F w x
  · exact h
  --> c : ¬u = 0  ⊢ Ab F w (Numerics.skip (jump2 u (jump1 u x (spine u (x / 2 - 3)))) 0 (2 * u + 1))
  replace o := o.resolve_left fun e => by simpa [e] using vec_pos F c
  --> o : det (vec F u) w = 1
  refine .skip ?_ p (by simp [o])
  --> ⊢ Ab F w (jump2 u (jump1 u x (spine u (x / 2 - 3))))
  have (q : ℕ) : Ab F w (jump1 u x q) := by
    unfold jump1; split_ifs with e
    --> e : side 0 q = u  ⊢ Ab F w (Numerics.skip x (2 * (q + 3) + 1) (2 * side 1 q))
    exacts [h.skip p (by simp [← e, det, Frame.s] at o ⊢; intro; linarith), h]
  unfold jump2; split_ifs with e
  --> e : u < 3  ⊢ Ab F w (jump1 u x (spine u (x / 2 - 3)))
  · apply this
  --> e : ¬u < 3  ⊢ Ab F w (Numerics.skip (jump1 u x (spine u (x / 2 - 3))) (2 * side 1 (u - 3) + 1) 1)
  obtain ⟨q, rfl⟩ := Nat.exists_eq_add_of_le' (not_lt.1 e)
  --> q : ℕ;  c : ¬q + 3 = 0;  o : det (vec F (q + 3)) w = 1
  --> this : ∀ (q_1 : ℕ), Ab F w (jump1 (q + 3) x q_1);  e : ¬q + 3 < 3
  --> ⊢ Ab F w (Numerics.skip (jump1 (q + 3) x (spine (q + 3) (x / 2 - 3))) (2 * side 1 (q + 3 - 3) + 1) 1)
  refine (this _).skip p fun b => ?_
  --> b : Ab F w (2 * side 1 (q + 3 - 3) + 1)  ⊢ Ab F w 1
  simp at b
  --> b : 0 < det (loc F q).b w
  have := (loc F q).ok.trans p b.le
  --> this : 0 < det (loc F q).a w
  simp [det, Frame.s] at o b this; /-> o : ((loc F q).a.1 + (loc F q).b.1) * w.2 - ((loc F q).a.2 + (loc F q).b.2) * w.1 = 1;  b : (loc F q).b.2 * w.1 < (loc F q).b.1 * w.2;  this : (loc F q).a.2 * w.1 < (loc F q).a.1 * w.2 -/ linarith

def item (F : Frame) (c : ℕ) : It := ⟨vec F (cell c 0), fun w => Ab F w (cell c 1) ∧ ¬ Ab F w (cell c 2), cell c 3 / 2, cell c 4⟩

def items (F : Frame) (c : ℕ) : List It := if c = 0 then [] else item F c :: items F (tl c)
decreasing_by rw [tl]; /-> ⊢ min (c - 1) (cell c 5) < c -/ omega

@[simp] theorem items_zero : items F 0 = [] := by simp [items]
theorem items_ne (h : c ≠ 0) : items F c = item F c :: items F (tl c) := by rw [items, if_neg h]

theorem eqc_sound (F) (o : eqc p c d = 1) : items (loc F p) c = item F d :: items (loc F p) (tl c) ∧
    items F d = item F d :: items F (tl d) := by
  obtain ⟨a, b, o⟩ := ite1.1 o
  --> a : c ≠ 0;  b : d ≠ 0;  o : ∀ j < 5, cell d j = if j < 3 then ccat p j (cell c j) else cell c j
  simp [items_ne a, items_ne b, item, o]

theorem app_sound (F) (o : app p c q e d = 1) : items F d = items (loc F p) c ++ items (loc F q) e := by
  fun_induction app p c q e d <;> simp at o
  --> h✝ : c✝ = 0 ∧ e✝ = 0;  o : True  ⊢ items F 0 = items (loc F p) c✝ ++ items (loc F q) e✝
  · simp [*]
  --> h✝ : ¬d✝ = 0
  --> ih1✝ : app p 0 q (tl e✝) (min (d✝ - 1) (cell d✝ 5)) = 1 → items F (min (d✝ - 1) (cell d✝ 5)) = items (loc F p) 0 ++ items (loc F q) (tl e✝)
  --> o : eqc q e✝ d✝ = 1 ∧ app p 0 q (tl e✝) (min (d✝ - 1) (cell d✝ 5)) = 1
  --> ⊢ items F d✝ = items (loc F p) 0 ++ items (loc F q) e✝
  all_goals rename_i ih; rw [(eqc_sound F o.1).1, (eqc_sound F o.1).2, tl, ih o.2]; simp

theorem fresh_sound (o : fresh c v k = 1) : items F c = .any (k / 2) (vec F v) :: items F (tl c) := by
  obtain ⟨a, o⟩ := ite1.1 o
  --> a : c ≠ 0;  o : cell c 0 = v ∧ cell c 1 = 0 ∧ cell c 2 = 1 ∧ cell c 3 = k ∧ cell c 4 = 1
  simp [items_ne a, item, o, It.any]

def In (F : Frame) (f : ℕ → ℕ) (w : V) : Prop :=
  0 < X w ∧ (vec F (f 0) = 0 ∨ det (vec F (f 0)) w = 1) ∧ Ab F w (f 1) ∧ ¬ Ab F w (f 2) ∧ (Ab F w (f 3) → Ab F w (f 4))

theorem In.free (m : In F (view j h) w) (o : free j h x y = 1) (a : Ab F w x) : Ab F w y :=
  let ⟨p, b, c, d, e⟩ := m
  ((((a.skip p fun _ => c).skip p e).jump p b).skip p (absurd · d)).le p o

def Sat (i : Fin 2) (F : Frame) (f : ℕ → ℕ) (s : ℕ) (L : List It) : Prop :=
  (s = 1 → Sure i L) ∧ ∀ w, Prom i L w → In F f w

theorem Sat.incl (s : Sat i F (view i h) (sure i h) L) (o : incl i h k = 1) : Sat i F (view i k) (sure i k) L := by
  obtain ⟨a, b, c, d, e⟩ := ite1.1 o
  --> a : sure (↑i) k ≠ 1 ∨ sure (↑i) h = 1;  b : view (↑i) k 0 = 0 ∨ view (↑i) k 0 = view (↑i) h 0
  --> c : free (↑i) h 0 (view (↑i) k 1) = 1;  d : free (↑i) h (view (↑i) k 2) 1 = 1
  --> e : free (↑i) h (view (↑i) k 3) (view (↑i) k 4) = 1
  refine ⟨fun e => s.1 (by omega), fun w p => ?_⟩
  --> w : V;  p : Prom i L w  ⊢ In F (view (↑i) k) w
  have m := s.2 w p
  --> m : In F (view (↑i) h) w
  exact ⟨m.1, by obtain b | b := b <;> simp [b, m.2.1], m.free c ab_zero.1, mt (m.free d) ab_zero.2, m.free e⟩

theorem sat_zero (o : ls h = 0) : Sat i F (view i h) (sure i h) L ↔
    Sat i (loc F (res (sq (sp h)) (pos h))) (atom (sp h)) (atom (sp h) 5) L := by
  simp [Sat, In, view, sure, o]

theorem sat_ne (i F L) (o : ls h ≠ 0) : Sat i F (view i h) (sure i h) (item F (ls h) :: L) := by
  refine ⟨by fin_cases i <;> simp +contextual [sure, o, Sure, item], fun w => ?_⟩
  --> w : V  ⊢ Prom i (item F (ls h) :: L) w → In F (view (↑i) h) w
  match i with
  --> ⊢ Prom 0 (item F (ls h) :: L) w → In F (view (↑0) h) w
  | 0 => intro ⟨a, b, c⟩; /-> a : Fr (item F (ls h)).v w;  b : Ab F w (cell (ls h) 1);  c : ¬Ab F w (cell (ls h) 2) -/ simpa [In, view, o] using ⟨a.2.1, .inr a.2.2, b, c⟩
  | 1 => ?_
  --> ⊢ Prom 1 (item F (ls h) :: L) w → In F (view (↑1) h) w
  intro ⟨p, m⟩
  --> p : 0 < X w
  --> m : (item F (ls h)).L ≠ 0 ∧ (item F (ls h)).v = w ∨ ((item F (ls h)).M ≠ 0 ∧ ∃ f, f.s = (item F (ls h)).v ∧ 0 ≤ det f.b w) ∨ ∃ b, Fr (item F (ls h)).v b ∧ (item F (ls h)).R b ∧ 0 ≤ det ((item F (ls h)).v + b) w
  simp [In, view, o, p, sure]
  --> ⊢ Ab F w (qlo (ls h)) ∧ ¬Ab F w (if cell (ls h) 3 = 0 ∧ cell (ls h) 2 = 0 then 2 * cell (ls h) 0 + 1 else 1)
  generalize ls h = c at *
  --> c : ℕ;  o : c ≠ 0
  --> m : (item F c).L ≠ 0 ∧ (item F c).v = w ∨ ((item F c).M ≠ 0 ∧ ∃ f, f.s = (item F c).v ∧ 0 ≤ det f.b w) ∨ ∃ b, Fr (item F c).v b ∧ (item F c).R b ∧ 0 ≤ det ((item F c).v + b) w
  --> ⊢ Ab F w (qlo c) ∧ ¬Ab F w (if cell c 3 = 0 ∧ cell c 2 = 0 then 2 * cell c 0 + 1 else 1)
  simp only [item, ne_eq, div_eq_zero_iff, Nat.cast_eq_zero, two_ne_zero, or_false] at m
  --> m : ¬cell c 4 = 0 ∧ vec F (cell c 0) = w ∨ (¬cell c 3 = 0 ∧ ∃ f, f.s = vec F (cell c 0) ∧ 0 ≤ det f.b w) ∨ ∃ b, Fr (vec F (cell c 0)) b ∧ (Ab F b (cell c 1) ∧ ¬Ab F b (cell c 2)) ∧ 0 ≤ det (vec F (cell c 0) + b) w
  obtain ⟨a, rfl⟩ | m := m
  --> a : ¬cell c 4 = 0;  p : 0 < X (vec F (cell c 0))
  --> ⊢ Ab F (vec F (cell c 0)) (qlo c) ∧ ¬Ab F (vec F (cell c 0)) …
  · split <;> simp [qlo, a,  det, Int.mul_comm]
  --> m : (¬cell c 3 = 0 ∧ ∃ f, f.s = vec F (cell c 0) ∧ 0 ≤ det f.b w) ∨ ∃ b, Fr (vec F (cell c 0)) b ∧ (Ab F b (cell c 1) ∧ ¬Ab F b (cell c 2)) ∧ 0 ≤ det (vec F (cell c 0) + b) w
  refine ⟨?_, by split_ifs with e; simp [e] at m; /-> e : ¬(cell c 3 = 0 ∧ cell c 2 = 0)  ⊢ ¬Ab F w 1 -/ simp⟩
  --> ⊢ Ab F w (qlo c)
  have lt : 0 < det (vec F (cell c 0)) w := by
    obtain ⟨-, f, e, d⟩ | ⟨b, e, -, d⟩ := m
    --> f : Frame;  e : f.s = vec F (cell c 0);  d : 0 ≤ det f.b w
    exacts [e ▸ (f.child true).ok.trans p d, (Frame.child ⟨_, _, e⟩ false).ok.trans p d]
  unfold qlo
  --> ⊢ Ab F w (have t := if cell c 2 = 0 then side 1 (cell c 0 - 3) else cell c 1 / 2; if cell c 4 ≠ 0 then 2 * cell c 0 else if (cell c 2 = 0 ∨ cell c 1 = 2 * t + 1) ∧ cross (cell c 0) t = 1 then 2 * t else 2 * cell c 0 + 1)
  extract_lets t
  --> t : ℕ  ⊢ Ab F w (if cell c 4 ≠ 0 then 2 * cell c 0 else …)
  clear_value t
  split_ifs with _ o <;> simp [lt, lt.le]
  --> _ : ¬cell c 4 ≠ 0;  o : (cell c 2 = 0 ∨ cell c 1 = 2 * t + 1) ∧ cross (cell c 0) t = 1
  --> ⊢ 0 ≤ det (vec F t) w
  obtain ⟨o, d⟩ := o
  --> o : cell c 2 = 0 ∨ cell c 1 = 2 * t + 1;  d : cross (cell c 0) t = 1
  replace d : det (vec F (cell c 0)) (vec F t) = 1 := by rw [cross_eq F] at d; /-> d : (det (vec F (cell c 0)) (vec F t)).toNat = 1 -/ omega
  have t0 := vec_pos F (v := t) (by rintro rfl; /-> o : cell c 2 = 0 ∨ cell c 1 = 2 * 0 + 1;  d : det (vec F (cell c 0)) (vec F 0) = 1  ⊢ False -/ simp [det] at d)
  --> t0 : 0 < X (vec F t)
  have key {b} (h1 : det (vec F (cell c 0)) b = 1) (h2 : 0 ≤ det b w) (h3 : 0 ≤ det (vec F t) b) : 0 ≤ det (vec F t) w := by
    have (u t : V) : det u b * det t w = det u t * det b w + det t b * det u w := by simp only [det]; /-> ⊢ (u.1 * b.2 - u.2 * b.1) * (t.1 * w.2 - t.2 * w.1) = (u.1 * t.2 - u.2 * t.1) * (b.1 * w.2 - b.2 * w.1) + (t.1 * b.2 - t.2 * b.1) * (u.1 * w.2 - u.2 * w.1) -/ ring
    rw [← one_mul (det _ w), ← h1, this, d]; /-> ⊢ 0 ≤ 1 * det b w + det (vec F t) b * det (vec F (cell c 0)) w -/ positivity
  obtain ⟨-, f, e, k⟩ | ⟨b, e, r, k⟩ := m
  --> f : Frame;  e : f.s = vec F (cell c 0);  k : 0 ≤ det f.b w
  · refine key (e ▸ (f.child true).ok.2.2) k (not_lt.1 fun n => ?_)
    --> n : det (vec F t) f.b < 0  ⊢ False
    have x := X_det f.s f.b (vec F t)
    --> x : ↑(det f.s f.b) * X (vec F t) = ↑(det (vec F t) f.b) * X f.s + ↑(det f.s (vec F t)) * X f.b
    have n := Int.le_sub_one_of_lt n
    --> n : det (vec F t) f.b ≤ 0 - 1
    rw [show det f.s f.b = 1 from (f.child true).ok.2.2, e, d, ← e, Frame.s, X_add] at x
    --> x : ↑1 * X (vec F t) = ↑(det (vec F t) f.b) * (X f.a + X f.b) + ↑1 * X f.b
    rify at n x
    --> n : ↑(det (vec F t) f.b) ≤ 0 - 1
    --> x : 1 * X (vec F t) = ↑(det (vec F t) f.b) * (X f.a + X f.b) + 1 * X f.b
    nlinarith [f.ok.1, f.ok.2.1]
  --> b : V;  e : Fr (vec F (cell c 0)) b;  r : Ab F b (cell c 1) ∧ ¬Ab F b (cell c 2)
  --> k : 0 ≤ det (vec F (cell c 0) + b) w
  · have e := e.2.2
    --> e : det (vec F (cell c 0)) b = 1
    obtain o | o := o <;> simp [o] at r
    --> o : cell c 1 = 2 * t + 1;  r : 0 < det (vec F t) b ∧ ¬Ab F b (cell c 2)
    refine key ?_ k ?_ <;> simp only [det, Prod.fst_add, Prod.snd_add] at e d r ⊢ <;> linarith

/-! A walk that never backtracks climbs in Conway's topograph, so its length is bounded by the size of its last frame. -/

def form (f : Frame) (u v : V) : ℤ := det f.a u * det f.a v + det f.b u * det f.b v + det f.s u * det f.s v

theorem form_add (f u v w) : form f (u + v) w = form f u w + form f v w ∧ form f w (u + v) = form f w u + form f w v := by
  simp [form, det]; constructor <;> ring

theorem form_comm (f u v) : form f u v = form f v u := by simp [form, mul_comm]

theorem form_pos (f) (h : 0 < X w) : 0 < form f w w := by
  have x := X_det f.a f.b w
  --> x : ↑(det f.a f.b) * X w = ↑(det w f.b) * X f.a + ↑(det f.a w) * X f.b
  rw [f.ok.2.2, show det w f.b = -det f.b w by simp [det, mul_comm]] at x
  --> x : ↑1 * X w = ↑(-det f.b w) * X f.a + ↑(det f.a w) * X f.b
  simp only [form, ← pow_two]
  --> ⊢ 0 < det f.a w ^ 2 + det f.b w ^ 2 + det f.s w ^ 2
  by_cases a : det f.a w = 0
  --> a : det f.a w = 0
  · have : det f.b w ≠ 0 := fun b => by simp [a, b, h.ne'] at x
    positivity
  --> a : ¬det f.a w = 0
  · positivity

def Out (f F : Frame) (n d : ℕ) : Prop := n ^ 2 ≤ form f F.a F.s + form f F.b F.b ∧
  n < if d = 0 then form f F.a F.s else if d = 1 then form f F.b F.s else -form f F.a F.b

theorem Out.mono (h : Out f F (j + k) d) : Out f F j d := ⟨h.1.trans' (by gcongr; simp), h.2.trans_le' (by simp)⟩

theorem out_step {d : Bool} (lt : c < 3) : (Out f F k d.toNat → c ≠ 2 → Out f (F.child d) (k + 1) c) ∧
    (Out f (F.child d) k 2 → c ≠ d.toNat → Out f F (k + 1) c) := by
  have := form_pos f F.ok.1
  --> this : 0 < form f F.a F.a
  have := form_pos f F.ok.2.1
  --> this : 0 < form f F.b F.b
  have := form_pos f (F.child true).ok.1
  --> this : 0 < form f (F.child true).a (F.child true).a
  simp [Frame.s, form_add, form_comm f F.b F.a] at this
  --> this : 0 < form f F.a F.a + form f F.a F.b + (form f F.a F.b + form f F.b F.b)
  cases d <;> interval_cases c <;> simp [Out, Frame.s, form_add, form_comm f F.b F.a] <;>
    (try constructor) <;> intros <;> constructor <;> linarith

theorem away_sound {t} (h : ∀ d < 3, d ≠ c → Out f (loc F p) k d) (lt : d < 3) (o : away t c p d q = 1) :
    Out f (loc F q) (k + if p = q then 0 else 1) d := by
  induction t generalizing c p d q k with | zero => simp [away] at o | succ t ih
  --> ih : ∀ {p q c d k : ℕ}, (∀ d < 3, d ≠ c → Out f (loc F p) k d) → d < 3 → away t c p d q = 1 → Out f (loc F q) (k + if p = q then 0 else 1) d
  --> o : away (t + 1) c p d q = 1
  rw [away, if_neg (by simp)] at o
  --> o : (if p = q then if c = d then 0 else 1 else if q < p then if c = 2 then 0 else away (t + 1 - 1) ((p - 1) % 2) ((p - 1) / 2) d q else if d = 2 then 0 else away (t + 1 - 1) c p ((q - 1) % 2) ((q - 1) / 2)) = 1
  split_ifs at o ⊢ with a b b e e
  --> a : p = q;  b : ¬c = d;  o : 1 = 1  ⊢ Out f (loc F q) (k + 0) d
  · exact a ▸ h d lt (.symm b)
  --> a : ¬p = q;  b : q < p;  e : ¬c = 2;  o : away (t + 1 - 1) ((p - 1) % 2) ((p - 1) / 2) d q = 1
  --> ⊢ Out f (loc F q) (k + 1) d
  · obtain ⟨p, d, rfl⟩ := exists_kid (p := p) (by omega)
    --> lt : d✝ < 3;  d : Bool;  h : ∀ d_1 < 3, d_1 ≠ c → Out f (loc F (kid p d)) k d_1;  a : ¬kid p d = q
    --> b : q < kid p d;  o : away (t + 1 - 1) ((kid p d - 1) % 2) ((kid p d - 1) / 2) d✝ q = 1
    --> ⊢ Out f (loc F q) (k + 1) d✝
    simp at o h
    --> o : away t d.toNat p d✝ q = 1;  h : ∀ d_1 < 3, ¬d_1 = c → Out f ((loc F p).child d) k d_1
    exact (ih (fun _ lt => (out_step lt).2 (h 2 (by simp) (Ne.symm e))) lt o).mono
  --> a : ¬p = q;  b : ¬q < p;  e : ¬d = 2;  o : away (t + 1 - 1) c p ((q - 1) % 2) ((q - 1) / 2) = 1
  --> ⊢ Out f (loc F q) (k + 1) d
  · obtain ⟨q, d, rfl⟩ := exists_kid (p := q) (by omega)
    --> lt : d✝ < 3;  e : ¬d✝ = 2;  d : Bool;  a : ¬p = kid q d;  b : ¬kid q d < p
    --> o : away (t + 1 - 1) c p ((kid q d - 1) % 2) ((kid q d - 1) / 2) = 1
    --> ⊢ Out f (loc F (kid q d)) (k + 1) d✝
    simp at o ⊢
    --> o : away t c p d.toNat q = 1  ⊢ Out f ((loc F q).child d) (k + 1) d✝
    exact (out_step lt).1 (ih h (d.toNat_lt.trans (by simp)) o).mono e

theorem out_self : Out f f 0 d := by
  have a := f.ok.2.2
  --> a : det f.a f.b = 1
  obtain ⟨b, c, e⟩ : det f.b f.a = -1 ∧ det f.s f.a = -1 ∧ det f.s f.b = 1 := by simp [det, Frame.s] at a ⊢; /-> a : f.a.1 * f.b.2 - f.a.2 * f.b.1 = 1  ⊢ f.b.1 * f.a.2 - f.b.2 * f.a.1 = -1 ∧ (f.a.1 + f.b.1) * f.a.2 - (f.a.2 + f.b.2) * f.a.1 = -1 ∧ (f.a.1 + f.b.1) * f.b.2 - (f.a.2 + f.b.2) * f.b.1 = 1 -/ grind
  simp only [Out, Frame.s, form_add]
  --> ⊢ ↑0 ^ 2 ≤ form f f.a f.a + form f f.a f.b + form f f.b f.b ∧ ↑0 < if d = 0 then form f f.a f.a + form f f.a f.b else if d = 1 then form f f.b f.a + form f f.b f.b else -form f f.a f.b
  simp [form, a, b, c, e, show ∀ v, det v v = 0 by simp [det, mul_comm]]

def len (v : V) : ℕ := v.1.natAbs + v.2.natAbs
def Frame.len (f : Frame) : ℕ := Up.len f.a + Up.len f.b

theorem len_loc (F p) : (loc F p).len ≤ 2 ^ p * F.len ∧ F.len ≤ 2 ^ p * (loc F p).len := by
  have k (F : Frame) (d) : (F.child d).len ≤ 2 * F.len ∧ F.len ≤ 2 * (F.child d).len := by
    cases d <;> simp [Frame.len, len, Frame.s] <;> omega
  induction p using kid_ind with | h0 => simp | h1 p d ih
  --> d : Bool;  ih : (loc F p).len ≤ 2 ^ p * F.len ∧ F.len ≤ 2 ^ p * (loc F p).len
  --> ⊢ (loc F (kid p d)).len ≤ 2 ^ kid p d * F.len ∧ F.len ≤ 2 ^ kid p d * (loc F (kid p d)).len
  constructor <;> grw [loc_kid, ← show p + 1 ≤ kid p d by rw [kid]; omega] <;> try simp
  --> ⊢ ((loc F p).child d).len ≤ 2 ^ (p + 1) * F.len
  · grw [(k _ d).1, ih.1, pow_succ', mul_assoc]
  --> ⊢ F.len ≤ 2 ^ (p + 1) * ((loc F p).child d).len
  · grw [ih.2, (k _ d).2, pow_succ, mul_assoc]

theorem Out.le (h : Out f F k d) : k ≤ 3 * f.len * F.len := by
  have k (F : Frame) : len F.a ≤ F.len ∧ len F.b ≤ F.len ∧ len F.s ≤ F.len := by simp [Frame.len, Up.len, Frame.s]; /-> ⊢ (F.a.1 + F.b.1).natAbs + (F.a.2 + F.b.2).natAbs ≤ F.a.1.natAbs + F.a.2.natAbs + (F.b.1.natAbs + F.b.2.natAbs) -/ omega
  --> ⊢ k✝ ≤ 3 * f.len * F.len
  have e (u v) : |det u v| ≤ Up.len u * Up.len v := by
    grw [det, abs_sub]; simp [Up.len]
    --> ⊢ |u.1| * |v.2| + |u.2| * |v.1| ≤ (|u.1| + |u.2|) * (|v.1| + |v.2|)
    nlinarith [abs_nonneg u.1, abs_nonneg u.2, abs_nonneg v.1, abs_nonneg v.2]
  have e (t u v) (a : Up.len t ≤ f.len) (b : Up.len u ≤ F.len) (c : Up.len v ≤ F.len) : det t u * det t v ≤ (f.len * F.len) ^ 2 := by
    grw [le_abs_self (_ * _), abs_mul, e, e, pow_two]; /-> ⊢ ↑(len t) * ↑(len u) * (↑(len t) * ↑(len v)) ≤ ↑f.len * ↑F.len * (↑f.len * ↑F.len) -/ gcongr
  have := h.1
  --> this : ↑k✝ ^ 2 ≤ form f F.a F.s + form f F.b F.b
  grw [form, form, e, e, e, e, e, e] at this <;> try simp [k]
  --> this : ↑k✝ ^ 2 ≤ (↑f.len * ↑F.len) ^ 2 + (↑f.len * ↑F.len) ^ 2 + (↑f.len * ↑F.len) ^ 2 + ((↑f.len * ↑F.len) ^ 2 + (↑f.len * ↑F.len) ^ 2 + (↑f.len * ↑F.len) ^ 2)
  exact Nat.mul_self_le_mul_self_iff.1 (by zify; /-> ⊢ ↑k✝ * ↑k✝ ≤ 3 * ↑f.len * ↑F.len * (3 * ↑f.len * ↑F.len) -/ nlinarith)

end
end Up

end

section -- Fast.Skel


/-! A checked skeleton is a terminating two-stack automaton that dominates `Y`. -/

namespace Up
noncomputable section
open Numerics NNReal

/-- The frame `(e1, e2)` has the address that the start needs. -/
class Root extends Dir where
  G : Frame
  ha : (loc G (st 0)).a = (1, 0)
  hb : (loc G (st 0)).b = (0, 1)

theorem exists_root : Nonempty Root := by
  suffices ∀ p, ∃ ρ, Irrational ρ ∧ 0 < ρ ∧ ∀ [Dir] (F : Frame), X F.b = ρ * X F.a → ∃ G, loc G p = F by
    --> this : ∀ (p : ℕ), ∃ ρ, Irrational ρ ∧ 0 < ρ ∧ ∀ [inst : Dir] (F : Frame), X F.b = ρ * X F.a → ∃ G, loc G p = F
    obtain ⟨ρ, a, b, h⟩ := this (st 0)
    --> ρ : ℝ;  a : Irrational ρ;  b : 0 < ρ
    --> h : ∀ [inst : Dir] (F : Frame), X F.b = ρ * X F.a → ∃ G, loc G (st 0) = F
    let _ : Dir := ⟨ρ, a⟩
    obtain ⟨G, h⟩ := h ⟨(1, 0), (0, 1), by simpa [Fr, X, det]⟩ (by simp [X]; /-> ⊢ Dir.θ = ρ -/ rfl)
    --> G : Frame;  h : loc G (st 0) = { a := (1, 0), b := (0, 1), ok := ⋯ }
    exact ⟨⟨G, by rw [h], by rw [h]⟩⟩
  refine kid_ind ⟨√2, irrational_sqrt_two, by simp, by simp⟩ fun p d ⟨ρ, a, b, h⟩ =>
    ⟨bif d then (ρ⁻¹ + (1 : ℕ))⁻¹ else ρ + (1 : ℕ), by cases d <;> simpa [-Nat.cast_one], by cases d <;> dsimp <;> positivity, fun F e => ?_⟩
  --> p : ℕ;  d : Bool
  --> x✝ : ∃ ρ, Irrational ρ ∧ 0 < ρ ∧ ∀ [inst : Dir] (F : Frame), X F.b = ρ * X F.a → ∃ G, loc G p = F
  --> ρ : ℝ;  a : Irrational ρ;  b : 0 < ρ
  --> h : ∀ [inst : Dir] (F : Frame), X F.b = ρ * X F.a → ∃ G, loc G p = F;  F : Frame
  --> e : X F.b = (bif d then (ρ⁻¹ + ↑1)⁻¹ else ρ + ↑1) * X F.a  ⊢ ∃ G, loc G (kid p d) = F
  obtain ⟨F, c, rfl⟩ : ∃ G c, Frame.child G c = F := ⟨_, _, F.child_up⟩
  --> ⊢ ∃ G, loc G (kid p d) = F.child c
  obtain ⟨rfl, k⟩ : c = d ∧ X F.b = ρ * X F.a := by
    obtain ⟨_, _, -⟩ := F.ok
    --> left✝¹ : 0 < X F.a;  left✝ : 0 < X F.b
    cases c <;> cases d <;> simp [Frame.s] at e ⊢ <;> (try field_simp at e) <;> nlinarith
  --> ⊢ ∃ G, loc G (kid p c) = F.child c
  obtain ⟨G, rfl⟩ := h F k
  --> G : Frame;  k : X (loc G p).b = ρ * X (loc G p).a
  --> e : X ((loc G p).child c).b = (bif c then (ρ⁻¹ + ↑1)⁻¹ else ρ + ↑1) * X ((loc G p).child c).a
  --> ⊢ ∃ G_1, loc G_1 (kid p c) = (loc G p).child c
  exact ⟨G, loc_kid⟩

def add1 (e : ℕ) (π : List ℕ) : List ℕ := if e = 0 then π else e :: π

abbrev P2 := Fin 2 → List ℕ

def add (n : ℕ) (σ : P2) : P2 := fun i => add1 (eg n i) (σ i)
def top (n : ℕ) (σ : P2) : P2 := fun i => (List.range (cnt n i)).map (letter n i) ++ σ i

variable [Root]

def fr (i : Fin 2) : List ℕ → Frame
  | [] => loc Root.G (pos (bot i))
  | e :: π => loc (unloc (fr i π) (pos (es e))) (pos (ed e))

def stk (i : Fin 2) : List ℕ → List It
  | [] => []
  | e :: π => items (unloc (fr i π) (pos (es e))) (ls (es e)) ++ stk i π

/-- `π` is a path of edges, last first, from the bottom to the space `s`. -/
def Path (i : Fin 2) : ℕ → List ℕ → Prop
  | s, [] => s = sp (bot i)
  | s, e :: π => e ≠ 0 ∧ e < nE ∧ s = sp (ed e) ∧ Path i (sp (es e)) π ∧ ∃ G, fr i π = loc G (pos (es e))

def Half (i : Fin 2) (h : ℕ) (G : Frame) (π : List ℕ) (L : List It) : Prop :=
  Path i (sp h) π ∧ fr i π = loc G (pos h) ∧ L = items G (ls h) ++ stk i π

def Node (n : ℕ) (G : Frame) (σ : P2) (L : Fin 2 → List It) : Prop := ∀ i : Fin 2, Half i (half n i) G (σ i) (L i)

variable {F G : Frame} {i : Fin 2} {c e h j k m n p s u : ℕ} {π : List ℕ} {σ τ : P2} {l : List It} {L L' : Fin 2 → List It} {g : V}

theorem hop_sound (o : hop h e p k = 1) : Half i h G π l ↔ Half i k (loc G p) (add1 e π) l := by
  obtain ⟨rfl, a, b, c⟩ | ⟨e0, lt, a, b, c, d, o⟩ := ite1.1 o
  --> o : hop h 0 p k = 1;  a : sp h = sp k;  b : pos h = cat p (pos k);  c : app p (ls k) 0 0 (ls h) = 1
  --> ⊢ Half i h G π l ↔ Half i k (loc G p) (add1 0 π) l
  · simp [Half, add1, a, b, app_sound G c]
  --> e0 : e ≠ 0;  lt : e < nE;  a : sp h = sp (es e);  b : sp k = sp (ed e)
  --> c : pos h = cat (res (pos (es e)) (pos h)) (pos (es e))
  --> d : cat p (pos k) = cat (res (pos (es e)) (pos h)) (pos (ed e))
  --> o : app p (ls k) (res (pos (es e)) (pos h)) (ls (es e)) (ls h) = 1
  generalize res _ _ = q at c d o
  --> q : ℕ;  c : pos h = cat q (pos (es e));  d : cat p (pos k) = cat q (pos (ed e))
  --> o : app p (ls k) q (ls (es e)) (ls h) = 1
  replace d := congrArg (loc G) d
  --> d : loc G (cat p (pos k)) = loc G (cat q (pos (ed e)))
  simp at d
  --> d : loc (loc G p) (pos k) = loc (loc G q) (pos (ed e))
  simp [Half, Path, fr, stk, add1, e0, lt, a, b, c, d, app_sound G o]
  --> ⊢ Path i (sp (es e)) π ∧ fr i π = loc (loc G q) (pos (es e)) ∧ l = items (loc G p) (ls k) ++ (items (loc G q) (ls (es e)) ++ stk i π) ↔ (Path i (sp (es e)) π ∧ ∃ G, fr i π = loc G (pos (es e))) ∧ unloc (fr i π) (pos (es e)) = loc G q ∧ l = items (loc G p) (ls k) ++ (items (unloc (fr i π) (pos (es e))) (ls (es e)) ++ stk i π)
  constructor
  --> ⊢ Path i (sp (es e)) π ∧ fr i π = loc (loc G q) (pos (es e)) ∧ l = items (loc G p) (ls k) ++ (items (loc G q) (ls (es e)) ++ stk i π) → (Path i (sp (es e)) π ∧ ∃ G, fr i π = loc G (pos (es e))) ∧ unloc (fr i π) (pos (es e)) = loc G q ∧ l = items (loc G p) (ls k) ++ (items (unloc (fr i π) (pos (es e))) (ls (es e)) ++ stk i π)
  · simp +contextual
  --> ⊢ … → Path i (sp (es e)) π ∧ fr i π = loc (loc G q) (pos (es e)) ∧ l = items (loc G p) (ls k) ++ (items (loc G q) (ls (es e)) ++ stk i π)
  · intro ⟨⟨a, F, b⟩, c, d⟩
    --> a : Path i (sp (es e)) π;  F : Frame;  b : fr i π = loc F (pos (es e))
    --> c : unloc (fr i π) (pos (es e)) = loc G q
    --> d : l = items (loc G p) (ls k) ++ (items (unloc (fr i π) (pos (es e))) (ls (es e)) ++ stk i π)
    simp [b] at c d
    --> c : F = loc G q;  d : l = items (loc G p) (ls k) ++ (items F (ls (es e)) ++ stk i π)
    simp [a, b, c, d]

theorem Node.same (o : same n p m = 1) : Node n G σ L ↔ Node m (loc G p) σ L :=
  forall_congr' fun i => hop_sound (ite1.1 o i i.2)

theorem Half.atop (a : Half i h G π l) (o : atop h k = 1) : Half i k G π (items G (ls k) ++ stk i π) := by
  simp [Half, ite1.1 o, a.1, a.2.1]

theorem Half.sat0 (a : Half i h G π l) (o : known h = 1)
    (s : ∀ H, fr i π = loc H (sq (sp h)) → Sat i H (atom (sp h)) (atom (sp h) 5) (stk i π)) :
    Sat i G (view i h) (sure i h) l := by
  obtain ⟨-, a, rfl⟩ := a
  --> a : fr i π = loc G (pos h)  ⊢ Sat i G (view (↑i) h) (sure (↑i) h) (items G (ls h) ++ stk i π)
  by_cases c : ls h = 0
  --> c : ls h = 0
  · simpa [sat_zero c, c] using s _ (by rw [← loc_cat, ite1.1 o, a])
  --> c : ¬ls h = 0
  · exact items_ne c ▸ sat_ne _ _ _ c

theorem root_fr : Fr (1, 0) (0, 1) := Root.ha ▸ Root.hb ▸ Frame.ok _

variable (ok : skelok = 1)
include ok

omit [Root] in
theorem edge_ok (a : e ≠ 0) (b : e < nE) : edgeok e (es e) (ed e) = 1 := ((ite1.1 ok).2.2.1 e b).resolve_left a

theorem Path.sat (a : Path i s π) : sd s = i ∧ ∀ H, fr i π = loc H (sq s) → Sat i H (atom s) (atom s 5) (stk i π) := by
  have key {h G l} (a : ls h = 0) (o : known h = 1) (s : Sat i G (view i h) (sure i h) l) (H)
      (e : loc G (pos h) = loc H (sq (sp h))) : Sat i H (atom (sp h)) (atom (sp h) 5) l := by
    rw [← ite1.1 o, loc_cat, loc_inj] at e
    --> e : loc G (res (Numerics.sq (sp h)) (pos h)) = H
    exact e ▸ (sat_zero a).1 s
  induction π generalizing s with
  | nil =>
    --> a : Path i s []
    --> ⊢ sd s = ↑i ∧ ∀ (H : Frame), fr i [] = loc H (Numerics.sq s) → Sat i H (atom s) (atom s 5) (stk i [])
    cases a
    --> ⊢ sd (sp (bot ↑i)) = ↑i ∧ ∀ (H : Frame), fr i [] = loc H (Numerics.sq (sp (bot ↑i))) → Sat i H (atom (sp (bot ↑i))) (atom (sp (bot ↑i)) 5) (stk i [])
    obtain ⟨o, a⟩ := (ite1.1 ok).2.1
    --> o : botok (st 5) (ls (st 5)) = 1
    --> a : ∀ i < 2, sd (sp (bot i)) = i ∧ ls (bot i) = 0 ∧ known (bot i) = 1
    obtain ⟨a, b, c⟩ := a i i.2
    --> a : sd (sp (bot ↑i)) = ↑i;  b : ls (bot ↑i) = 0;  c : known (bot ↑i) = 1
    refine ⟨a, key b c ⟨fun _ => trivial, ?_⟩⟩
    --> ⊢ ∀ (w : V), Prom i (stk i []) w → In Root.G (view (↑i) (bot ↑i)) w
    fin_cases i <;> rintro w ⟨f, rfl⟩
    --> key : ∀ {h : ℕ} {G : Frame} {l : List It}, ls h = 0 → known h = 1 → Sat ((fun i => i) ⟨0, ⋯⟩) G (view (↑((fun i => i) ⟨0, ⋯⟩)) h) (sure (↑((fun i => i) ⟨0, ⋯⟩)) h) l → ∀ (H : Frame), … → Sat ((fun i => i) ⟨0, ⋯⟩) H (atom (sp h)) (atom (sp h) 5) l
    --> a : sd (sp (bot ↑((fun i => i) ⟨0, ⋯⟩))) = ↑((fun i => i) ⟨0, ⋯⟩)
    --> b : ls (bot ↑((fun i => i) ⟨0, ⋯⟩)) = 0;  c : known (bot ↑((fun i => i) ⟨0, ⋯⟩)) = 1
    --> f : Fr (1, 0) (0, 1)  ⊢ In Root.G (view (↑((fun i => i) ⟨0, ⋯⟩)) (bot ↑((fun i => i) ⟨0, ⋯⟩))) (0, 1)
    obtain ⟨n, e0, e1, e2, o⟩ := ite1.1 o
    --> n : ls (st 5) ≠ 0;  e0 : cell (ls (st 5)) 0 = side 0 (st 0)
    --> e1 : cell (ls (st 5)) 1 = 2 * side 1 (st 0);  e2 : cell (ls (st 5)) 2 = 2 * side 1 (st 0) + 1
    --> o : incl 0 (st 5) (bot 0) = 1
    exact ((sat_ne 0 _ [] n).incl o).2 _ (by simpa [Prom, item, e0, e1, e2, Root.ha, Root.hb, det])
  | cons e π ih =>
    --> e : ℕ
    --> ih : ∀ {s : ℕ}, Path i s π → sd s = ↑i ∧ ∀ (H : Frame), fr i π = loc H (Numerics.sq s) → Sat i H (atom s) (atom s 5) (stk i π)
    --> a : Path i s (e :: π)
    --> ⊢ sd s = ↑i ∧ ∀ (H : Frame), fr i (e :: π) = loc H (Numerics.sq s) → Sat i H (atom s) (atom s 5) (stk i (e :: π))
    obtain ⟨a, b, rfl, p, G, f⟩ := a
    --> a : e ≠ 0;  b : e < nE;  p : Path i (sp (es e)) π;  G : Frame;  f : fr i π = loc G (pos (es e))
    --> ⊢ sd (sp (ed e)) = ↑i ∧ ∀ (H : Frame), fr i (e :: π) = loc H (Numerics.sq (sp (ed e))) → Sat i H (atom (sp (ed e))) (atom (sp (ed e)) 5) (stk i (e :: π))
    obtain ⟨s, -, ⟨k1, k2, z, o⟩, -⟩ := ite1.1 (edge_ok ok a b)
    --> s : sd (sp (es e)) = sd (sp (ed e));  k1 : known (es e) = 1;  k2 : known (ed e) = 1
    --> z : ls (ed e) = 0;  o : incl (sd (sp (es e))) (es e) (ed e) = 1
    rw [(ih p).1] at s o
    --> s : ↑i = sd (sp (ed e));  o : incl (↑i) (es e) (ed e) = 1
    exact ⟨s.symm, key z k2 ((Half.sat0 ⟨p, by simp [f], rfl⟩ k1 (ih p).2).incl o)⟩

theorem Half.sat (a : Half i h G π l) (o : known h = 1) : Sat i G (view i h) (sure i h) l := a.sat0 o (a.1.sat ok).2

theorem Half.sure (a : Half i h G π l) (o : sure i h = 1) : Sure i l := by
  obtain ⟨a, -, rfl⟩ := a
  --> a : Path i (sp h) π  ⊢ Sure i (items G (ls h) ++ stk i π)
  by_cases c : ls h = 0
  swap; /-> c : ¬ls h = 0 -/ exact items_ne c ▸ (sat_ne _ _ _ c).1 o
  --> c : ls h = 0
  obtain ⟨k, G, e, f, o⟩ : ∃ k G, sp h = sp k ∧ fr i π = loc G (pos k) ∧ known k = 1 := by
    cases π
    --> a : Path i (sp h) []  ⊢ ∃ k G, sp h = sp k ∧ fr i [] = loc G (pos k) ∧ known k = 1
    exacts [⟨_, _, a, rfl, ((ite1.1 ok).2.1.2 i i.2).2.2⟩, ⟨_, _, a.2.2.1, rfl, (ite1.1 (edge_ok ok a.1 a.2.1)).2.2.1.2.1⟩]
  --> ⊢ Sure i (items G✝ (ls h) ++ stk i π)
  rw [← ite1.1 o, loc_cat, ← e] at f
  --> f : fr i π = loc (loc G (res (Numerics.sq (sp h)) (pos k))) (Numerics.sq (sp h))
  simpa [c] using ((a.sat ok).2 _ f).1 (by rwa [Numerics.sure, if_pos c] at *)

theorem Path.short (a : Path i s π) (e : stk i π = []) : π.length ≤ 3 * (fr i []).len * (fr i π).len := by
  suffices ∀ d < 3, d ≠ atom s 6 → Out (fr i []) (fr i π) π.length d from (this (1 - atom s 6) (by omega) (by omega)).le
  induction π generalizing s with | nil => exact fun _ _ _ => out_self | cons t π ih
  --> t : ℕ
  --> ih : ∀ {s : ℕ}, Path i s π → stk i π = [] → ∀ d < 3, d ≠ atom s 6 → Out (fr i []) (fr i π) π.length d
  --> a : Path i s (t :: π);  e : stk i (t :: π) = []
  --> ⊢ ∀ d < 3, d ≠ atom s 6 → Out (fr i []) (fr i (t :: π)) (t :: π).length d
  obtain ⟨a, b, rfl, p, G, f⟩ := a
  --> a : t ≠ 0;  b : t < nE;  p : Path i (sp (es t)) π;  G : Frame;  f : fr i π = loc G (pos (es t))
  --> ⊢ ∀ d < 3, d ≠ atom (sp (ed t)) 6 → Out (fr i []) (fr i (t :: π)) (t :: π).length d
  obtain ⟨e1, e2⟩ := List.append_eq_nil_iff.1 e
  --> e1 : items (unloc (fr i π) (pos (es t))) (ls (es t)) = [];  e2 : stk i π = []
  obtain o | ⟨n, o⟩ := (ite1.1 (edge_ok ok a b)).2.2.2
  --> o : ls (es t) ≠ 0
  · simp [items_ne o] at e1
  --> n : pos (es t) ≠ pos (ed t)
  --> o : ∀ d < 3, d = atom (sp (ed t)) 6 ∨ away 130 (atom (sp (es t)) 6) (pos (es t)) d (pos (ed t)) = 1
  intro d lt ne
  --> d : ℕ;  lt : d < 3;  ne : d ≠ atom (sp (ed t)) 6
  simpa [n, fr.eq_2, f] using away_sound (f ▸ ih p e2) lt ((o d lt).resolve_left ne)

omit [Root] in
theorem var_ok (lt : n < nV) : var n = n ∧ rt n = pos (half n 0) ∧ ∀ σ, top n σ = σ := by
  obtain ⟨_, -, -, o, -⟩ := ite1.1 ok
  --> left✝ : nV ≤ nC ∧ nC ≤ nF;  o : ∀ n < nF, linkok n (par n) = 1
  obtain ⟨-, a, b, c⟩ := (ite1.1 (o n (by omega))).resolve_right fun h => lt.not_ge h.1
  --> a : var n = n;  b : rt n = pos (half n 0);  c : ∀ i < 2, cnt n i = 0
  exact ⟨a, b, fun σ => funext fun i => by simp [top, c i i.2]⟩

theorem link_ok (le : nV ≤ n) (lt : n < nF) : par n < n ∧ var n = var (par n) ∧ rt n = cat (pb n) (rt (par n)) ∧
    (∀ σ, top n σ = top (par n) (add n σ)) ∧ ∀ {G σ L}, Node n G σ L ↔ Node (par n) (loc G (pb n)) (add n σ) L := by
  obtain ⟨-, a, b, c, o⟩ := (ite1.1 ((ite1.1 ok).2.2.2.1 n lt)).resolve_left fun h => le.not_gt h.1
  --> a : par n < n;  b : var n = var (par n);  c : rt n = cat (pb n) (rt (par n))
  --> o : ∀ i < 2, hop (half n i) (eg n i) (pb n) (half (par n) i) = 1 ∧ cnt n i = cnt (par n) i + min 1 (eg n i) ∧ ∀ j < cnt (par n) i, letter n i j = letter (par n) i j
  refine ⟨a, b, c, fun σ => funext fun i => ?_, forall_congr' fun i => hop_sound (o i i.2).1⟩
  --> σ : P2;  i : Fin 2  ⊢ top n σ i = top (par n) (add n σ) i
  obtain ⟨-, a, b⟩ := o i i.2
  --> a : cnt n ↑i = cnt (par n) ↑i + min 1 (eg n ↑i)
  --> b : ∀ j < cnt (par n) ↑i, letter n (↑i) j = letter (par n) (↑i) j
  rw [top, top, a, List.range_add, List.map_append, List.map_congr_left (by simpa using b)]
  --> ⊢ List.map (letter (par n) ↑i) (List.range (cnt (par n) ↑i)) ++ List.map (letter n ↑i) (List.map (fun x => cnt (par n) ↑i + x) (List.range (min 1 (eg n ↑i)))) ++ σ i = List.map (letter (par n) ↑i) (List.range (cnt (par n) ↑i)) ++ add n σ i
  by_cases c : eg n i = 0 <;> simp [add, add1, c, Nat.one_le_iff_ne_zero]
  --> c : ¬eg n ↑i = 0  ⊢ letter n (↑i) (cnt (par n) ↑i) = eg n ↑i
  rw [eg, if_neg (by omega)]

theorem Node.top (a : Node n G σ L) (lt : n < nF) :
    var n < nV ∧ fr 0 (top n σ 0) = loc G (rt n) ∧ ∃ F, Node (var n) F (top n σ) L := by
  induction n using Nat.strong_induction_on generalizing G σ with | _ n ih
  --> ih : ∀ m < n, ∀ {G : Frame} {σ : P2}, Node m G σ L → m < nF → var m < nV ∧ fr 0 (Up.top m σ 0) = loc G (rt m) ∧ ∃ F, Node (var m) F (Up.top m σ) L
  obtain c | c := lt_or_ge n nV
  --> c : n < nV
  · simpa [var_ok ok c] using ⟨c, (a 0).2.1, G, a⟩
  --> c : nV ≤ n
  obtain ⟨b, e1, e2, e3, o⟩ := link_ok ok c lt
  --> b : par n < n;  e1 : var n = var (par n);  e2 : rt n = cat (pb n) (rt (par n))
  --> e3 : ∀ (σ : P2), Up.top n σ = Up.top (par n) (add n σ)
  --> o : ∀ {G : Frame} {σ : P2} {L : Fin 2 → List It}, Node n G σ L ↔ Node (par n) (loc G (pb n)) (add n σ) L
  simpa [e1, e2, e3] using ih _ b (o.1 a) (b.trans lt)

theorem Node.case (hg : 0 ≤ det g (0, 1)) (a : Node n G σ L) (lt : n < nC) (y : Y g k (L 0) (L 1) ≠ 0) :
    ∃ c < nC, op c = 8 ∧ ruleok c (nx c 0) = 1 ∧ ∃ F τ, Node c F τ L ∧ var c = var n ∧ Up.top c τ = Up.top n σ := by
  induction e : nC - n using Nat.strong_induction_on generalizing n G σ with | _ _ ih
  --> ih : ∀ m < n✝, ∀ {G : Frame} {n : ℕ} {σ : P2}, Node n G σ L → n < nC → nC - n = m → ∃ c < nC, op c = 8 ∧ ruleok c (nx c 0) = 1 ∧ ∃ F τ, Node c F τ L ∧ var c = var n ∧ Up.top c τ = Up.top n σ
  --> e : nC - n = n✝
  obtain ⟨⟨-, _⟩, -, -, -, o, -⟩ := ite1.1 ok
  --> right✝ : nC ≤ nF;  o : ∀ n < nC, caseok n = 1
  obtain o | o := ite1.1 (o n lt)
  --> o : op n = 8 ∧ ruleok n (nx n 0) = 1
  · exact ⟨n, lt, o.1, o.2, G, σ, a, rfl, rfl⟩
  --> o : op n = 7 ∧ popok n (ax n) (half n (ax n)) = 1 ∨ op n = 6 ∧ ∀ d < 2, child n (nx n d) (d + 1) 0 0 = 1
  suffices ∃ m F p, ∃ (i : Fin 2), ∃ e π, child n m p i e = 1 ∧ G = loc F p ∧ σ i = add1 e π by
    --> this : ∃ m F p i e π, child n m p (↑i) e = 1 ∧ G = loc F p ∧ σ i = add1 e π
    obtain ⟨m, F, p, i, t, π, o, rfl, f⟩ := this
    --> m : ℕ;  F : Frame;  p : ℕ;  i : Fin 2;  t : ℕ;  π : List ℕ;  o : child n m p (↑i) t = 1
    --> f : σ i = add1 t π;  a : Node n (loc F p) σ L
    obtain ⟨_, b, c, rfl, rfl, q⟩ := ite1.1 o
    --> b : nV ≤ m;  c : m < nC;  lt : par m < nC;  e : nC - par m = n✝
    --> o✝ : op (par m) = 7 ∧ popok (par m) (ax (par m)) (half (par m) (ax (par m))) = 1 ∨ op (par m) = 6 ∧ ∀ d < 2, child (par m) (nx (par m) d) (d + 1) 0 0 = 1
    --> left✝ : par m < m;  q : ∀ j < 2, eg m j = if j = ↑i then t else 0
    --> o : child (par m) m (pb m) (↑i) t = 1;  a : Node (par m) (loc F (pb m)) σ L
    --> ⊢ ∃ c < nC, op c = 8 ∧ ruleok c (nx c 0) = 1 ∧ ∃ F τ, Node c F τ L ∧ var c = var (par m) ∧ Up.top c τ = Up.top (par m) σ
    obtain ⟨-, e1, -, e2, b⟩ := link_ok ok b (by omega)
    --> e1 : var m = var (par m);  e2 : ∀ (σ : P2), Up.top m σ = Up.top (par m) (add m σ)
    --> b : ∀ {G : Frame} {σ : P2} {L : Fin 2 → List It}, Node m G σ L ↔ Node (par m) (loc G (pb m)) (add m σ) L
    have : add m (Function.update σ i π) = σ := funext fun j => by
      --> j : Fin 2  ⊢ add m (Function.update σ i π) j = σ j
      rw [add, q j j.2]; /-> ⊢ add1 (if ↑j = ↑i then t else 0) (Function.update σ i π j) = σ j -/ by_cases c : j = i <;> simp [Fin.val_inj, c, f, add1]
    rw [← this, ← b] at a
    --> a : Node m F (Function.update σ i π) L
    rw [← this, ← e1, ← e2]
    --> ⊢ ∃ c < nC, op c = 8 ∧ ruleok c (nx c 0) = 1 ∧ ∃ F τ, Node c F τ L ∧ var c = var m ∧ Up.top c τ = Up.top m (Function.update σ i π)
    exact ih _ (by omega) a c rfl
  obtain ⟨-, o⟩ | ⟨-, o⟩ := o
  swap
  --> o : ∀ d < 2, child n (nx n d) (d + 1) 0 0 = 1
  · exact ⟨_, G.up, _, 0, _, _, o _ G.dig.toNat_lt, by rw [show _ + 1 = kid 0 G.dig by simp [kid]]; simp, rfl⟩
  --> o : popok n (ax n) (half n (ax n)) = 1
  obtain ⟨hi, b, o⟩ := ite1.1 o
  --> hi : ax n < 2
  --> b : sp (half n (ax n)) ≠ sp (bot (ax n)) ∨ ls (half n (ax n)) = 0 ∧ sure (1 - ax n) (half n (1 - ax n)) = 1
  --> o : ∀ t < deg (sp (half n (ax n))), comp (pos (half n (ax n))) (pos (ed (inn (sp (half n (ax n))) t))) ≠ 1 ∨ child n (nx n t) (res (pos (half n (ax n))) (pos (ed (inn (sp (half n (ax n))) t)))) (ax n) (inn (sp (half n (ax n))) t) = 1
  obtain ⟨i, hi⟩ : ∃ i : Fin 2, ax n = i := ⟨⟨_, hi⟩, rfl⟩
  rw [hi] at b o
  --> o : ∀ t < deg (sp (half n ↑i)), comp (pos (half n ↑i)) (pos (ed (inn (sp (half n ↑i)) t))) ≠ 1 ∨ child n (nx n t) (res (pos (half n ↑i)) (pos (ed (inn (sp (half n ↑i)) t)))) (↑i) (inn (sp (half n ↑i)) t) = 1
  --> b : sp (half n ↑i) ≠ sp (bot ↑i) ∨ ls (half n ↑i) = 0 ∧ sure (1 - ↑i) (half n (1 - ↑i)) = 1
  obtain ⟨p, f, el⟩ := a i
  --> p : Path i (sp (half n ↑i)) (σ i);  f : fr i (σ i) = loc G (pos (half n ↑i))
  --> el : L i = items G (ls (half n ↑i)) ++ stk i (σ i)
  rcases s : σ i with _ | ⟨t, π⟩ <;> rw [s] at p f el
  --> p : Path i (sp (half n ↑i)) [];  f : fr i [] = loc G (pos (half n ↑i))
  --> el : L i = items G (ls (half n ↑i)) ++ stk i [];  s : σ i = []
  · obtain ⟨z, b⟩ := b.neg_resolve_left p
    --> z : ls (half n ↑i) = 0;  b : sure (1 - ↑i) (half n (1 - ↑i)) = 1
    simp [z, stk] at el
    --> el : L i = []
    match i with
    --> o : ∀ t < deg (sp (half n ↑0)), comp (pos (half n ↑0)) (pos (ed (inn (sp (half n ↑0)) t))) ≠ 1 ∨ child n (nx n t) (res (pos (half n ↑0)) (pos (ed (inn (sp (half n ↑0)) t)))) (↑0) (inn (sp (half n ↑0)) t) = 1
    --> b✝ : sp (half n ↑0) ≠ sp (bot ↑0) ∨ ls (half n ↑0) = 0 ∧ sure (1 - ↑0) (half n (1 - ↑0)) = 1
    --> hi : ax n = ↑0;  p : Path 0 (sp (half n ↑0)) [];  f : fr 0 [] = loc G (pos (half n ↑0));  s : σ 0 = []
    --> z : ls (half n ↑0) = 0;  b : sure (1 - ↑0) (half n (1 - ↑0)) = 1;  el : L 0 = []
    | 0 => exact (y (el ▸ Y_left ⟨root_fr, hg⟩ ((a 1).sure ok b))).elim
    --> o : ∀ t < deg (sp (half n ↑1)), comp (pos (half n ↑1)) (pos (ed (inn (sp (half n ↑1)) t))) ≠ 1 ∨ child n (nx n t) (res (pos (half n ↑1)) (pos (ed (inn (sp (half n ↑1)) t)))) (↑1) (inn (sp (half n ↑1)) t) = 1
    --> b✝ : sp (half n ↑1) ≠ sp (bot ↑1) ∨ ls (half n ↑1) = 0 ∧ sure (1 - ↑1) (half n (1 - ↑1)) = 1
    --> hi : ax n = ↑1;  p : Path 1 (sp (half n ↑1)) [];  f : fr 1 [] = loc G (pos (half n ↑1));  s : σ 1 = []
    --> z : ls (half n ↑1) = 0;  b : sure (1 - ↑1) (half n (1 - ↑1)) = 1;  el : L 1 = []
    | 1 => exact (y (el ▸ Y_dead ⟨root_fr, hg⟩ ((a 0).sure ok b) fun _ _ => id)).elim
  --> t : ℕ;  π : List ℕ;  el : L i = items G (ls (half n ↑i)) ++ stk i (t :: π)
  --> f : fr i (t :: π) = loc G (pos (half n ↑i));  p : Path i (sp (half n ↑i)) (t :: π);  s : σ i = t :: π
  obtain ⟨t0, t1, p, -⟩ := p
  --> t0 : t ≠ 0;  t1 : t < nE;  p : sp (half n ↑i) = sp (ed t)
  obtain ⟨r, q⟩ := (ite1.1 (edge_ok ok t0 t1)).2.1
  --> r : ri t < deg (sp (ed t));  q : inn (sp (ed t)) (ri t) = t
  obtain ⟨c, F, f, -⟩ := unify f.symm
  --> c : comp (pos (half n ↑i)) (pos (ed t)) = 1;  F : Frame
  --> f : G = loc F (res (pos (half n ↑i)) (pos (ed t)))
  replace o := o _ (p ▸ r)
  --> o : comp (pos (half n ↑i)) (pos (ed (inn (sp (half n ↑i)) (ri t)))) ≠ 1 ∨ child n (nx n (ri t)) (res (pos (half n ↑i)) (pos (ed (inn (sp (half n ↑i)) (ri t))))) (↑i) (inn (sp (half n ↑i)) (ri t)) = 1
  rw [p, q] at o
  --> o : comp (pos (half n ↑i)) (pos (ed t)) ≠ 1 ∨ child n (nx n (ri t)) (res (pos (half n ↑i)) (pos (ed t))) (↑i) t = 1
  exact ⟨_, F, _, i, t, π, o.neg_resolve_left c, f, by simpa [add1, t0]⟩

theorem Node.derive (hg : 0 ≤ det g (0, 1)) (T : ℕ → ℝ≥0) (f : ℝ≥0)
    (hT : ∀ j < nt c, ∀ G L, Node (t0 c + j) G σ L → Y g (k - mv (t0 c + j)) (L 0) (L 1) ≤ T j)
    (hf : ∀ n < nN, ∀ G L, Node n G σ L → stk 0 (σ 0) = [] ∧ stk 1 (σ 1) = [] → (loc G (ax n)).s = g → 1 ≤ f)
    (a : Node n G σ L) (le : nF ≤ n) (lt : n < nN) (hc : con n = c) :
    Y g (k - mv n) (L 0) (L 1) ≤ (∑ j ∈ .range (nt c), uses n j * T j) / 256 + 3 ^ n * f := by
  replace hg := And.intro root_fr hg
  --> hg : Fr (1, 0) (0, 1) ∧ 0 ≤ det g (0, 1)
  let B (n) : ℝ≥0 := (∑ j ∈ .range (nt c), uses n j * T j) / 256 + 3 ^ n * f
  induction n using Nat.strong_induction_on generalizing G L with | _ n ih
  --> ih : ∀ m < n, ∀ {G : Frame} {L : Fin 2 → List It}, Node m G σ L → nF ≤ m → m < nN → con m = c → Y g (k - mv m) (L 0) (L 1) ≤ (∑ j ∈ Finset.range (nt c), ↑(uses m j) * T j) / 256 + 3 ^ m * f
  have key {x y t} (o : dom n x y t = 1) : x / 2 * B (nx n 0) + y / 2 * B (nx n 1) + f ≤ B n ∧
      ∀ d < 2, ∀ {G L}, Node (nx n d) G σ L → Y g (k - mv n - t) (L 0) (L 1) ≤ B (nx n d) := by
    obtain ⟨hx, hy, a, b⟩ := ite1.1 o
    --> hx : x ≤ 2;  hy : y ≤ 2
    --> a : ∀ d < 2, nF ≤ nx n d ∧ nx n d < n ∧ con (nx n d) = con n ∧ mv (nx n d) = mv n + t
    --> b : ∀ j < nt (con n), x * uses (nx n 0) j + y * uses (nx n 1) j ≤ 2 * uses n j
    refine ⟨?_, fun d hd G L h => ?_⟩
    --> ⊢ ↑x / 2 * B (nx n 0) + ↑y / 2 * B (nx n 1) + f ≤ B n
    · have s := Finset.sum_le_sum fun j hj => mul_le_mul_left (Nat.cast_le (α := ℝ≥0) |>.2 (b j (Finset.mem_range.1 hj))) (T j)
      --> s : ∑ i ∈ Finset.range (nt (con n)), ↑(x * uses (nx n 0) i + y * uses (nx n 1) i) * T i ≤ ∑ i ∈ Finset.range (nt (con n)), ↑(2 * uses n i) * T i
      simp only [Nat.cast_add, Nat.cast_mul, add_mul, mul_assoc, Finset.sum_add_distrib, ← Finset.mul_sum, hc] at s
      --> s : ↑x * ∑ i ∈ Finset.range (nt c), ↑(uses (nx n 0) i) * T i + ↑y * ∑ i ∈ Finset.range (nt c), ↑(uses (nx n 1) i) * T i ≤ ↑2 * ∑ i ∈ Finset.range (nt c), ↑(uses n i) * T i
      have p (x d : ℕ) (hx : x ≤ 2) (hd : d < 2) : x * 3 ^ (nx n d + 1) * f ≤ (2 : ℕ) * 3 ^ n * f := by
        gcongr; /-> ⊢ 1 ≤ 3 -/ exacts [by norm_num, (a d hd).2.1]
      simp only [pow_succ, Nat.cast_ofNat, B] at p s ⊢
      --> s : ↑x * ∑ i ∈ Finset.range (nt c), ↑(uses (nx n 0) i) * T i + ↑y * ∑ i ∈ Finset.range (nt c), ↑(uses (nx n 1) i) * T i ≤ 2 * ∑ i ∈ Finset.range (nt c), ↑(uses n i) * T i
      --> p : ∀ (x d : ℕ), x ≤ 2 → d < 2 → ↑x * (3 ^ nx n d * 3) * f ≤ 2 * 3 ^ n * f
      --> ⊢ ↑x / 2 * ((∑ j ∈ Finset.range (nt c), ↑(uses (nx n 0) j) * T j) / 256 + 3 ^ nx n 0 * f) + ↑y / 2 * ((∑ j ∈ Finset.range (nt c), ↑(uses (nx n 1) j) * T j) / 256 + 3 ^ nx n 1 * f) + f ≤ (∑ j ∈ Finset.range (nt c), ↑(uses n j) * T j) / 256 + 3 ^ n * f
      have : (3 : ℝ≥0) ≤ 3 ^ n := le_self_pow₀ (by norm_num) (a 0 (by simp)).2.1.ne_zero
      linear_combination this * f / 3 + s / 512 + p x 0 hx (by simp) / 6 + p y 1 hy (by simp) / 6
    --> a✝ : Node n G✝ σ L✝;  d : ℕ;  hd : d < 2;  h : Node (nx n d) G σ L
    · obtain ⟨a, b, c, e⟩ := a d hd
      --> hT : ∀ j < nt c✝, ∀ (G : Frame) (L : Fin 2 → List It), Node (t0 c✝ + j) G σ L → Y g (k - mv (t0 c✝ + j)) (L 0) (L 1) ≤ T j
      --> ih : ∀ m < n, ∀ {G : Frame} {L : Fin 2 → List It}, Node m G σ L → nF ≤ m → m < nN → con m = c✝ → Y g (k - mv m) (L 0) (L 1) ≤ (∑ j ∈ Finset.range (nt c✝), ↑(uses m j) * T j) / 256 + 3 ^ m * f
      --> hc : con n = c✝;  a : nF ≤ nx n d;  b : nx n d < n;  c : con (nx n d) = con n
      --> e : mv (nx n d) = mv n + t
      rw [Nat.sub_sub, ← e]
      --> ⊢ Y g (k - mv (nx n d)) (L 0) (L 1) ≤ B (nx n d)
      exact ih _ b h a (b.trans lt) (c.trans hc)
  change _ ≤ B n
  --> ⊢ Y g (k - mv n) (L 0) (L 1) ≤ B n
  obtain ⟨-, k0, k1, s, o⟩ | ⟨-, j, u, e, o⟩ | ⟨-, o0, o1, o⟩ | ⟨v, o⟩ := ite1.1 (((ite1.1 ok).2.2.2.2.2.1 n lt).resolve_left le.not_gt)
  --> k0 : known (half n 0) = 1;  k1 : known (half n 1) = 1;  s : sure 0 (half n 0) = 1
  --> o : free 0 (half n 0) (view 1 (half n 1) 1) (view 1 (half n 1) 2) = 1
  · refine (Y_dead hg ((a 0).sure ok s) fun w p q => ?_).trans_le zero_le
    --> w : V;  p : Prom 0 (L 0) w;  q : Prom 1 (L 1) w  ⊢ False
    obtain ⟨-, -, x, y, -⟩ := ((a 1).sat ok k1).2 w q
    --> x : Ab G w (view (↑1) (half n ↑1) 1);  y : ¬Ab G w (view (↑1) (half n ↑1) 2)
    exact y ((((a 0).sat ok k0).2 w p).free o x)
  --> j : ax n < nt (con n);  u : uses n (ax n) = 256;  e : mv (t0 (con n) + ax n) = mv n
  --> o : Numerics.same n (pb n) (t0 (con n) + ax n) = 1
  · subst hc
    --> hT : ∀ j < nt (con n), ∀ (G : Frame) (L : Fin 2 → List It), Node (t0 (con n) + j) G σ L → Y g (k - mv (t0 (con n) + j)) (L 0) (L 1) ≤ T j
    --> ih : ∀ m < n, ∀ {G : Frame} {L : Fin 2 → List It}, Node m G σ L → nF ≤ m → m < nN → con m = con n → Y g (k - mv m) (L 0) (L 1) ≤ (∑ j ∈ Finset.range (nt (con n)), ↑(uses m j) * T j) / 256 + 3 ^ m * f
    unfold B
    --> ⊢ Y g (k - mv n) (L 0) (L 1) ≤ (∑ j ∈ Finset.range (nt (con n)), ↑(uses n j) * T j) / 256 + 3 ^ n * f
    grw [← e, hT _ j _ _ ((Node.same o).1 a), ← Finset.single_le_sum (by simp) (Finset.mem_range.2 j), u]
    --> ⊢ T (ax n) ≤ ↑256 * T (ax n) / 256 + 3 ^ n * f
    simp
  --> o0 : dom n 2 0 0 = 1;  o1 : dom n 0 2 0 = 1;  o : ∀ d < 2, Numerics.same (nx n d) (d + 1) n = 1
  · have d := G.dig.toNat_lt
    --> d : G.dig.toNat < 2
    refine ((key o0).2 _ d ((Node.same (G := G.up) (o _ d)).2 ?_)).trans (le_of_add_le_left (b := f) ?_)
    --> ⊢ Node n (loc G.up (G.dig.toNat + 1)) σ L
    · rw [show _ + 1 = kid 0 G.dig by simp [kid]]; /-> ⊢ Node n (loc G.up (kid 0 G.dig)) σ L -/ simpa
    --> ⊢ B (nx n G.dig.toNat) + f ≤ B n
    · cases G.dig; simpa using (key o0).1; /-> ⊢ B (nx n true.toNat) + f ≤ B n -/ simpa using (key o1).1
  --> v : ∀ d < 2, ∀ i < 2, atop (half n i) (half (nx n d) i) = 1
  --> o : stepok n (half n 0) (half n 1) (ls (half (nx n 0) 0)) (ls (half (nx n 0) 1)) = 1
  have sub {x y t} (o : dom n x y t = 1) (d) (hd : d < 2) := (key o).2 d hd fun i => (a i).atop (v d hd i i.2)
  --> sub : ∀ {x y t : ℕ}, dom n x y t = 1 → ∀ d < 2, Y g (k - mv n - t) (items G (ls (half (nx n d) ↑0)) ++ stk 0 (σ 0)) (items G (ls (half (nx n d) ↑1)) ++ stk 1 (σ 1)) ≤ B (nx n d)
  have e (i) := (a i).2.2
  --> e : ∀ (i : Fin 2), L i = items G (ls (half n ↑i)) ++ stk i (σ i)
  obtain ⟨-, d, e0, e1, o⟩ | ⟨-, d, o⟩ | ⟨-, d, z, ev, eR, eL, e0, f1, f2, e1⟩ | ⟨-, d, z0, z1, s0, s1, eL, ea, eb, e0, f1, e1⟩ := ite1.1 o <;>
    grw [← (key d).1, ← sub d 0 (by simp), ← sub d 1 (by simp)]
  --> d : dom n 2 2 0 = 1;  e0 : ls (half (nx n 0) 0) = ls (half n 0)
  --> e1 : ls (half (nx n 1) 0) = ls (half n 0)
  --> o : cover (half n 1) (ls (half (nx n 0) 1)) (ls (half (nx n 1) 1)) = 1
  --> ⊢ Y g (k - mv n) (L 0) (L 1) ≤ ↑2 / 2 * Y g (k - mv n - 0) (items G (ls (half (nx n 0) ↑0)) ++ stk 0 (σ 0)) (items G (ls (half (nx n 0) ↑1)) ++ stk 1 (σ 1)) + ↑2 / 2 * Y g (k - mv n - 0) (items G (ls (half (nx n 1) ↑0)) ++ stk 0 (σ 0)) (items G (ls (half (nx n 1) ↑1)) ++ stk 1 (σ 1)) + f
  · obtain ⟨z0, z1, z2, t1, t2, v1, v2, hM, hL, f0, f1, f2⟩ := ite1.1 o
    --> z0 : ls (half n 1) ≠ 0;  z1 : ls (half (nx n 0) 1) ≠ 0;  z2 : ls (half (nx n 1) 1) ≠ 0
    --> t1 : tl (ls (half (nx n 0) 1)) = tl (ls (half n 1))
    --> t2 : tl (ls (half (nx n 1) 1)) = tl (ls (half n 1))
    --> v1 : cell (ls (half (nx n 0) 1)) 0 = cell (ls (half n 1)) 0
    --> v2 : cell (ls (half (nx n 1) 1)) 0 = cell (ls (half n 1)) 0
    --> hM : cell (ls (half n 1)) 3 ≤ cell (ls (half (nx n 0) 1)) 3 + cell (ls (half (nx n 1) 1)) 3
    --> hL : cell (ls (half n 1)) 4 ≤ cell (ls (half (nx n 0) 1)) 4 + cell (ls (half (nx n 1) 1)) 4
    --> f0 : free 0 (half n 1) 0 (cell (ls (half (nx n 0) 1)) 1) = 1
    --> f1 : free 0 (half n 1) (cell (ls (half (nx n 0) 1)) 2) (cell (ls (half (nx n 1) 1)) 1) = 1
    --> f2 : free 0 (half n 1) (cell (ls (half (nx n 1) 1)) 2) 1 = 1
    simp [e, e0, e1, items_ne z0, items_ne z1, items_ne z2, t1, t2]
    --> ⊢ Y g (k - mv n) (items G (ls (half n 0)) ++ stk 0 (σ 0)) (item G (ls (half n 1)) :: (items G (tl (ls (half n 1))) ++ stk 1 (σ 1))) ≤ Y g (k - mv n) (items G (ls (half n 0)) ++ stk 0 (σ 0)) (item G (ls (half (nx n 0) 1)) :: (items G (tl (ls (half n 1))) ++ stk 1 (σ 1))) + Y g (k - mv n) (items G (ls (half n 0)) ++ stk 0 (σ 0)) (item G (ls (half (nx n 1) 1)) :: (items G (tl (ls (half n 1))) ++ stk 1 (σ 1))) + f
    refine le_add_right (Y_cover (congrArg (vec G) v1) (congrArg (vec G) v2) (fun w p q => ?_) ?_ ?_)
    --> w : V;  p : Fr (item G (ls (half n 1))).v w;  q : (item G (ls (half n 1))).R w
    --> ⊢ (item G (ls (half (nx n 0) 1))).R w ∨ (item G (ls (half (nx n 1) 1))).R w
    · have m := (sat_ne 0 G [] z0).2 w ⟨p, q⟩
      --> m : In G (view (↑0) (half n 1)) w
      exact (em _).symm.imp (⟨m.free f0 ab_zero.1, ·⟩) fun h => ⟨m.free f1 h, mt (m.free f2) ab_zero.2⟩
    --> ⊢ (item G (ls (half n 1))).M ≤ (item G (ls (half (nx n 0) 1))).M + (item G (ls (half (nx n 1) 1))).M
    all_goals simp only [item, ← add_div, ← Nat.cast_add]; gcongr
  --> d : dom n 2 0 0 = 1
  --> o : (if ax n = 0 then moved (ls (half n 0)) (ls (half n 1)) (ls (half (nx n 0) 0)) (ls (half (nx n 0) 1)) else moved (ls (half (nx n 0) 0)) (ls (half (nx n 0) 1)) (ls (half n 0)) (ls (half n 1))) = 1
  --> ⊢ Y g (k - mv n) (L 0) (L 1) ≤ ↑2 / 2 * Y g (k - mv n - 0) (items G (ls (half (nx n 0) ↑0)) ++ stk 0 (σ 0)) (items G (ls (half (nx n 0) ↑1)) ++ stk 1 (σ 1)) + ↑0 / 2 * Y g (k - mv n - 0) (items G (ls (half (nx n 1) ↑0)) ++ stk 0 (σ 0)) (items G (ls (half (nx n 1) ↑1)) ++ stk 1 (σ 1)) + f
  · split at o <;> obtain ⟨o, e0, e1⟩ := ite1.1 o <;> replace o := eqc_sound G o <;>
      rw [loc_zero, e0, e1] at o <;> simp [e, o, Y_shift]
  --> d : dom n (cell (ls (half n 1)) 3) 0 1 = 1;  z : ls (half n 1) ≠ 0
  --> ev : cell (ls (half n 1)) 0 = ax n + 3;  eR : cell (ls (half n 1)) 2 = 0
  --> eL : cell (ls (half n 1)) 4 = 0;  e0 : ls (half (nx n 0) 0) = ls (half n 0)
  --> f1 : fresh (ls (half (nx n 0) 1)) (side 1 (ax n)) 2 = 1
  --> f2 : fresh (tl (ls (half (nx n 0) 1))) (side 0 (ax n)) 2 = 1
  --> e1 : tl (tl (ls (half (nx n 0) 1))) = tl (ls (half n 1))
  --> ⊢ Y g (k - mv n) (L 0) (L 1) ≤ ↑(cell (ls (half n 1)) 3) / 2 * Y g (k - mv n - 1) (items G (ls (half (nx n 0) ↑0)) ++ stk 0 (σ 0)) (items G (ls (half (nx n 0) ↑1)) ++ stk 1 (σ 1)) + ↑0 / 2 * Y g (k - mv n - 1) (items G (ls (half (nx n 1) ↑0)) ++ stk 0 (σ 0)) (items G (ls (half (nx n 1) ↑1)) ++ stk 1 (σ 1)) + f
  · simp [e, e0, items_ne z, fresh_sound f1, fresh_sound f2, e1]
    --> ⊢ Y g (k - mv n) (items G (ls (half n 0)) ++ stk 0 (σ 0)) (item G (ls (half n 1)) :: (items G (tl (ls (half n 1))) ++ stk 1 (σ 1))) ≤ ↑(cell (ls (half n 1)) 3) / 2 * Y g (k - mv n - 1) (items G (ls (half n 0)) ++ stk 0 (σ 0)) (It.any 1 (loc G (ax n)).b :: It.any 1 (loc G (ax n)).a :: (items G (tl (ls (half n 1))) ++ stk 1 (σ 1))) + f
    refine le_add_right (Y_split hg ?_ ?_ ?_) <;> simp [item, ev, eR, eL]
  --> d : dom n 2 0 1 = 1;  z0 : ls (half n 0) ≠ 0;  z1 : ls (half n 1) ≠ 0;  s0 : sure 0 (half n 0) = 1
  --> s1 : sure 1 (half n 1) = 1;  eL : cell (ls (half n 1)) 4 = 1
  --> ea : cell (ls (half n 0)) 0 = side 0 (ax n);  eb : cell (ls (half n 1)) 0 = side 1 (ax n)
  --> e0 : ls (half (nx n 0) 0) = tl (ls (half n 0));  f1 : fresh (ls (half (nx n 0) 1)) (ax n + 3) 1 = 1
  --> e1 : tl (ls (half (nx n 0) 1)) = tl (ls (half n 1))
  --> ⊢ Y g (k - mv n) (L 0) (L 1) ≤ ↑2 / 2 * Y g (k - mv n - 1) (items G (ls (half (nx n 0) ↑0)) ++ stk 0 (σ 0)) (items G (ls (half (nx n 0) ↑1)) ++ stk 1 (σ 1)) + ↑0 / 2 * Y g (k - mv n - 1) (items G (ls (half (nx n 1) ↑0)) ++ stk 0 (σ 0)) (items G (ls (half (nx n 1) ↑1)) ++ stk 1 (σ 1)) + f
  · replace s0 := (a 0).sure ok s0
    --> s0 : Sure 0 (L 0)
    replace s1 := (a 1).sure ok s1
    --> s1 : Sure 1 (L 1)
    simp [e, e0, items_ne z0, items_ne z1, fresh_sound f1, e1] at s0 s1 ⊢
    --> s0 : Sure 0 (item G (ls (half n 0)) :: (items G (tl (ls (half n 0))) ++ stk 0 (σ 0)))
    --> s1 : Sure 1 (item G (ls (half n 1)) :: (items G (tl (ls (half n 1))) ++ stk 1 (σ 1)))
    --> ⊢ Y g (k - mv n) (item G (ls (half n 0)) :: (items G (tl (ls (half n 0))) ++ stk 0 (σ 0))) (item G (ls (half n 1)) :: (items G (tl (ls (half n 1))) ++ stk 1 (σ 1))) ≤ Y g (k - mv n - 1) (items G (tl (ls (half n 0))) ++ stk 0 (σ 0)) (It.any 2⁻¹ (loc G (ax n)).s :: (items G (tl (ls (half n 1))) ++ stk 1 (σ 1))) + f
    grw [Y_merge (f := loc G (ax n)) hg (by simp [item, ea]) (by simp [item, eb]) s0 s1 (by simp [item, eL])]
    --> ⊢ (… + if items G (tl (ls (half n 0))) ++ stk 0 (σ 0) = [] ∧ items G (tl (ls (half n 1))) ++ stk 1 (σ 1) = [] ∧ (loc G (ax n)).s = g then 1 else 0) ≤ Y g (k - mv n - 1) (items G (tl (ls (half n 0))) ++ stk 0 (σ 0)) (It.any 2⁻¹ (loc G (ax n)).s :: (items G (tl (ls (half n 1))) ++ stk 1 (σ 1))) + f
    split_ifs with c <;> simp at c ⊢
    --> hT : ∀ j < nt c✝, ∀ (G : Frame) (L : Fin 2 → List It), Node (t0 c✝ + j) G σ L → Y g (k - mv (t0 c✝ + j)) (L 0) (L 1) ≤ T j
    --> ih : ∀ m < n, ∀ {G : Frame} {L : Fin 2 → List It}, Node m G σ L → nF ≤ m → m < nN → con m = c✝ → Y g (k - mv m) (L 0) (L 1) ≤ (∑ j ∈ Finset.range (nt c✝), ↑(uses m j) * T j) / 256 + 3 ^ m * f
    --> hc : con n = c✝
    --> c : (items G (tl (ls (half n 0))) = [] ∧ stk 0 (σ 0) = []) ∧ (items G (tl (ls (half n 1))) = [] ∧ stk 1 (σ 1) = []) ∧ (loc G (ax n)).s = g
    --> ⊢ 1 ≤ f
    exact hf n lt _ _ a ⟨c.1.2, c.2.1.2⟩ c.2.2

def meas (v : ℕ) (σ : P2) (j : Fin nJ) : ℕ :=
  ∑ i, ((σ i).map (ew (ty v j))).sum + off v j + if 2 ≤ ty v j then 0 else (fr 0 (σ 0)).run (ty v j = 1)

theorem Node.less (a : Node n G σ L) (b : Node u F σ L') (hn : n < nF) (hu : u < nF) (o : decr n u = 1) (z : mv u = 0) :
    toLex (meas (var u) (Up.top u σ)) < toLex (meas (var n) (Up.top n σ)) := by
  obtain ⟨lt, e, o⟩ := (ite1.1 o).neg_resolve_left z
  --> lt : ax u < nJ;  e : pos (half u 0) = cat (res (pos (half n 0)) (pos (half u 0))) (pos (half n 0))
  --> o : ∀ j < ax u + 1, Numerics.less n u (cat (res (pos (half n 0)) (pos (half u 0))) (rt n)) j = 1
  generalize res _ _ = q at e o
  --> q : ℕ;  e : pos (half u 0) = cat q (pos (half n 0))
  --> o : ∀ j < ax u + 1, Numerics.less n u (cat q (rt n)) j = 1
  obtain rfl : G = loc F q := by simpa [e] using (a 0).2.1.symm.trans (b 0).2.1
  have key (j : Fin nJ) (le : j ≤ ax u) :
      meas (var u) (Up.top u σ) j + (if j = ax u then 1 else 0) ≤ meas (var n) (Up.top n σ) j := by
    obtain ⟨e, c, d⟩ := ite1.1 (o j (by omega))
    --> e : ty (var u) ↑j = ty (var n) ↑j
    --> c : 2 ≤ ty (var n) ↑j ∨ cat q (rt n) = rt u ∨ cat q (rt n) = 2 * rt u + ty (var n) ↑j + 1
    --> d : (size u (ty (var n) ↑j) + off (var u) ↑j + if ↑j = ax u then 1 else 0) ≤ size n (ty (var n) ↑j) + off (var n) ↑j + if 2 ≤ ty (var n) ↑j ∨ cat q (rt n) = rt u then 0 else 1
    have s (n t) : ∑ i, ((Up.top n σ i).map (ew t)).sum = size n t + ∑ i, ((σ i).map (ew t)).sum := by
      simp only [Up.top, List.map_append, List.sum_append, Finset.sum_add_distrib, List.map_map]; /-> ⊢ ∑ x, (List.map (ew t ∘ letter n ↑x) (List.range (cnt n ↑x))).sum + ∑ x, (List.map (ew t) (σ x)).sum = size n t + ∑ x, (List.map (ew t) (σ x)).sum -/ rfl
    rw [meas, meas, (a.top ok hn).2.1, (b.top ok hu).2.1, ← loc_cat, e, s, s]
    --> ⊢ ((size u (ty (var n) ↑j) + ∑ i, (List.map (ew (ty (var n) ↑j)) (σ i)).sum + off (var u) ↑j + if 2 ≤ ty (var n) ↑j then 0 else (loc F (rt u)).run (decide (ty (var n) ↑j = 1))) + if ↑j = ax u then 1 else 0) ≤ size n (ty (var n) ↑j) + ∑ i, (List.map (ew (ty (var n) ↑j)) (σ i)).sum + off (var n) ↑j + if 2 ≤ ty (var n) ↑j then 0 else (loc F (cat q (rt n))).run (decide (ty (var n) ↑j = 1))
    generalize ty (var n) j = t at *
    --> t : ℕ;  e : ty (var u) ↑j = t;  c : 2 ≤ t ∨ cat q (rt n) = rt u ∨ cat q (rt n) = 2 * rt u + t + 1
    --> d : (size u t + off (var u) ↑j + if ↑j = ax u then 1 else 0) ≤ size n t + off (var n) ↑j + if 2 ≤ t ∨ cat q (rt n) = rt u then 0 else 1
    --> ⊢ ((size u t + ∑ i, (List.map (ew t) (σ i)).sum + off (var u) ↑j + if 2 ≤ t then 0 else (loc F (rt u)).run (decide (t = 1))) + if ↑j = ax u then 1 else 0) ≤ size n t + ∑ i, (List.map (ew t) (σ i)).sum + off (var n) ↑j + if 2 ≤ t then 0 else (loc F (cat q (rt n))).run (decide (t = 1))
    by_cases h : 2 ≤ t <;> simp only [h, true_or, false_or, if_true, if_false] at c d ⊢
    --> h : 2 ≤ t;  c : True
    --> d : (size u t + off (var u) ↑j + if ↑j = ax u then 1 else 0) ≤ size n t + off (var n) ↑j + 0
    --> ⊢ (… + 0 + if ↑j = ax u then 1 else 0) ≤ … + 0
    · omega
    --> h : ¬2 ≤ t;  c : cat q (rt n) = rt u ∨ cat q (rt n) = 2 * rt u + t + 1
    --> d : … ≤ size n t + off (var n) ↑j + if cat q (rt n) = rt u then 0 else 1
    --> ⊢ (… + (loc F (rt u)).run (decide (t = 1)) + if ↑j = ax u then 1 else 0) ≤ … + …
    obtain c | c := c <;> rw [c] at d ⊢
    --> d : … ≤ size n t + off (var n) ↑j + if rt u = rt u then 0 else 1;  c : cat q (rt n) = rt u
    --> ⊢ … ≤ … + (loc F (rt u)).run (decide (t = 1))
    · rw [if_pos rfl] at d; /-> d : (size u t + off (var u) ↑j + if ↑j = ax u then 1 else 0) ≤ size n t + off (var n) ↑j + 0 -/ omega
    --> d : … ≤ size n t + off (var n) ↑j + if 2 * rt u + t + 1 = rt u then 0 else 1
    --> c : cat q (rt n) = 2 * rt u + t + 1  ⊢ … ≤ … + (loc F (2 * rt u + t + 1)).run (decide (t = 1))
    rw [show 2 * rt u + t + 1 = kid (rt u) (t = 1) by interval_cases t <;> rfl, loc_kid, Frame.run_child]
    --> ⊢ … ≤ … + ((loc F (rt u)).run (decide (t = 1)) + 1)
    split_ifs at d ⊢ <;> omega
  have k := key ⟨_, lt⟩ le_rfl
  --> k : (meas (var u) (Up.top u σ) ⟨ax u, lt⟩ + if ↑⟨ax u, lt⟩ = ax u then 1 else 0) ≤ meas (var n) (Up.top n σ) ⟨ax u, lt⟩
  rw [if_pos rfl] at k
  --> k : meas (var u) (Up.top u σ) ⟨ax u, lt⟩ + 1 ≤ meas (var n) (Up.top n σ) ⟨ax u, lt⟩
  refine lt_of_not_ge fun c => ?_
  --> c : toLex (meas (var n) (Up.top n σ)) ≤ toLex (meas (var u) (Up.top u σ))  ⊢ False
  obtain c | ⟨j, c, d⟩ := c.eq_or_lt
  --> c : toLex (meas (var n) (Up.top n σ)) = toLex (meas (var u) (Up.top u σ))
  · simp [toLex.injective c] at k
  --> j : Fin nJ
  --> c : ∀ (j_1 : Fin nJ), (fun x1 x2 => x1 < x2) j_1 j → toLex (meas (var n) (Up.top n σ)) j_1 = toLex (meas (var u) (Up.top u σ)) j_1
  --> d : toLex (meas (var n) (Up.top n σ)) j < toLex (meas (var u) (Up.top u σ)) j
  obtain h | h := le_or_gt j.1 (ax u)
  --> h : ↑j ≤ ax u
  exacts [d.not_ge (le_of_add_le_left (key j h)), (c ⟨_, lt⟩ h).not_gt k]

omit ok in
theorem Half.feed {d} (o : ∀ t < st 1 + 1, feed d t (seg d t 0 0) (seg d t 1 0) = 1) (a : Half 1 (seg d 0 0 0) G π l) (n) :
    ∃ π', π'.length ≤ π.length + n * st 2 ∧
      Half 1 (seg d (min n (st 1)) 0 0) G π' (.replicate n (.any 1 (vec G (side d (st 0)))) ++ l) := by
  induction n with | zero => exact ⟨π, by simpa⟩ | succ n ih
  --> ih : ∃ π', π'.length ≤ π.length + n * st 2 ∧ Half 1 (seg d (min n (st 1)) 0 0) G π' (List.replicate n (It.any 1 (vec G (side d (st 0)))) ++ l)
  --> ⊢ ∃ π', π'.length ≤ π.length + (n + 1) * st 2 ∧ Half 1 (seg d (min (n + 1) (st 1)) 0 0) G π' (List.replicate (n + 1) (It.any 1 (vec G (side d (st 0)))) ++ l)
  obtain ⟨ρ, le, a⟩ := ih
  --> ρ : List ℕ;  le : ρ.length ≤ π.length + n * st 2
  --> a : Half 1 (seg d (min n (st 1)) 0 0) G ρ (List.replicate n (It.any 1 (vec G (side d (st 0)))) ++ l)
  obtain ⟨v, f, e1, e2, o⟩ := ite1.1 (o (min n (st 1)) (by omega))
  --> v : Numerics.atop (seg d (min n (st 1)) 0 0) (seg d (min n (st 1)) 1 0) = 1
  --> f : fresh (ls (seg d (min n (st 1)) 1 0)) (side d (st 0)) 2 = 1
  --> e1 : tl (ls (seg d (min n (st 1)) 1 0)) = ls (seg d (min n (st 1)) 0 0)
  --> e2 : seg d (min n (st 1)) (st 2 + 1) 0 = seg d (min (min n (st 1) + 1) (st 1)) 0 0
  --> o : ∀ t < st 2, hop (seg d (min n (st 1)) (t + 1) 0) (seg d (min n (st 1)) (t + 2) 1) 0 (seg d (min n (st 1)) (t + 2) 0) = 1
  have b := a.atop v
  --> b : Half 1 (seg d (min n (st 1)) 1 0) G ρ (items G (ls (seg d (min n (st 1)) 1 0)) ++ stk 1 ρ)
  rw [fresh_sound f, e1, List.cons_append, ← a.2.2, Nat.cast_ofNat, div_self two_ne_zero, ← List.cons_append, ← List.replicate_succ] at b
  --> b : Half 1 (seg d (min n (st 1)) 1 0) G ρ (List.replicate (n + 1) (It.any 1 (vec G (side d (st 0)))) ++ l)
  rw [show min (n + 1) (st 1) = min (min n (st 1) + 1) (st 1) by omega, ← e2]
  --> ⊢ ∃ π', … ∧ Half 1 (seg d (min n (st 1)) (st 2 + 1) 0) G π' …
  generalize List.replicate (n + 1) _ ++ l = r at b
  --> r : List It;  b : Half 1 (seg d (min n (st 1)) 1 0) G ρ r
  --> ⊢ ∃ π', π'.length ≤ π.length + (n + 1) * st 2 ∧ Half 1 (seg d (min n (st 1)) (st 2 + 1) 0) G π' r
  suffices ∀ t ≤ st 2, ∃ π', π'.length ≤ ρ.length + t ∧ Half 1 (seg d (min n (st 1)) (t + 1) 0) G π' r from
    (this _ le_rfl).imp fun _ => .imp_left fun _ => by linarith
  --> ⊢ ∀ t ≤ st 2, ∃ π', π'.length ≤ ρ.length + t ∧ Half 1 (seg d (min n (st 1)) (t + 1) 0) G π' r
  intro t ht
  --> t : ℕ;  ht : t ≤ st 2
  induction t with | zero => exact ⟨ρ, le_rfl, b⟩ | succ t ih
  --> ih : t ≤ st 2 → ∃ π', π'.length ≤ ρ.length + t ∧ Half 1 (seg d (min n (st 1)) (t + 1) 0) G π' r
  --> ht : t + 1 ≤ st 2
  --> ⊢ ∃ π', π'.length ≤ ρ.length + (t + 1) ∧ Half 1 (seg d (min n (st 1)) (t + 1 + 1) 0) G π' r
  obtain ⟨ρ, le, a⟩ := ih (by omega)
  --> le✝ : ρ✝.length ≤ π.length + n * st 2
  --> a✝ : Half 1 (seg d (min n (st 1)) 0 0) G ρ✝ (List.replicate n (It.any 1 (vec G (side d (st 0)))) ++ l)
  --> b : Half 1 (seg d (min n (st 1)) 1 0) G ρ✝ r
  --> ih : t ≤ st 2 → ∃ π', π'.length ≤ ρ✝.length + t ∧ Half 1 (seg d (min n (st 1)) (t + 1) 0) G π' r
  --> le : ρ.length ≤ ρ✝.length + t;  a : Half 1 (seg d (min n (st 1)) (t + 1) 0) G ρ r
  --> ⊢ ∃ π', π'.length ≤ ρ✝.length + (t + 1) ∧ Half 1 (seg d (min n (st 1)) (t + 1 + 1) 0) G π' r
  exact ⟨_, by rw [add1]; split <;> simp +arith [le, le.trans], loc_zero (F := G) ▸ (hop_sound (o t ht)).1 a⟩

theorem Node.start (le : st 1 ≤ n) : st 3 < nV ∧ ∃ G σ, (∀ i, (σ i).length ≤ (2 * n + 1) * st 2) ∧
    Node (st 3) G σ ![[], .replicate n (.any 1 (1, 0)) ++ .replicate (n + 1) (.any 1 (0, 1))] := by
  obtain ⟨lt, e1, e0, h0, h1, o⟩ := ite1.1 (ite1.1 ok).2.2.2.2.2.2
  --> lt : st 3 < nV;  e1 : seg 1 0 0 0 = bot 1;  e0 : seg 0 0 0 0 = seg 1 (st 1) 0 0
  --> h0 : hop (bot 0) 0 (st 4) (half (st 3) 0) = 1
  --> h1 : hop (seg 0 (st 1) 0 0) 0 (st 4) (half (st 3) 1) = 1
  --> o : ∀ d < 2, ∀ i < st 1 + 1, feed d i (seg d i 0 0) (seg d i 1 0) = 1
  have b (i : Fin 2) : Half i (bot i) Root.G [] [] := ⟨rfl, rfl, by simp [(ite1.1 ok).2.1.2 i i.2, stk]⟩
  obtain ⟨π, l1, a⟩ := Half.feed (o 1 (by simp)) (e1 ▸ b 1) (n + 1)
  --> π : List ℕ;  l1 : π.length ≤ [].length + (n + 1) * st 2
  --> a : Half 1 (seg 1 (min (n + 1) (st 1)) 0 0) Root.G π (List.replicate (n + 1) (It.any 1 (vec Root.G (side 1 (st 0)))) ++ [])
  rw [min_eq_right (by omega), ← e0] at a
  --> a : Half 1 (seg 0 0 0 0) Root.G π (List.replicate (n + 1) (It.any 1 (vec Root.G (side 1 (st 0)))) ++ [])
  obtain ⟨ρ, l0, a⟩ := a.feed (o 0 (by simp)) n
  --> ρ : List ℕ;  l0 : ρ.length ≤ π.length + n * st 2
  --> a : Half 1 (seg 0 (min n (st 1)) 0 0) Root.G ρ (List.replicate n (It.any 1 (vec Root.G (side 0 (st 0)))) ++ …)
  simp [le, Root.ha, Root.hb] at a
  --> a : Half 1 (seg 0 (st 1) 0 0) Root.G ρ (List.replicate n (It.any 1 (1, 0)) ++ List.replicate (n + 1) (It.any 1 (0, 1)))
  exact ⟨lt, _, ![[], ρ], by simp at l1 ⊢; linarith, Fin.forall_fin_two.2 ⟨(hop_sound h0).1 (b 0), (hop_sound h1).1 a⟩⟩

theorem Node.meet {v} (o : meetok = 1) (a : Node u G σ L) (b : Node v F τ L') (hv : nT ≤ v) (lt : v < u) (hu : u < nF)
    (ev : var u = var v) (e : Up.top u σ = Up.top v τ) : grp u = grp v ∧ idx u ≠ idx v := by
  replace o := ite1.1 o (u - nT) (by omega) (v - nT) (by omega)
  --> o : apart (nT + (u - nT)) (nT + (v - nT)) = 1
  rw [Nat.add_sub_cancel' hv, Nat.add_sub_cancel' (hv.trans lt.le)] at o
  --> o : apart u v = 1
  have c := (a.top ok hu).2.1
  --> c : fr 0 (Up.top u σ 0) = loc G (rt u)
  rw [e, (b.top ok (lt.trans hu)).2.1] at c
  --> c : loc F (rt v) = loc G (rt u)
  refine ((ite1.1 o).neg_resolve_left ev).resolve_right fun h => h.neg_resolve_left (unify c.symm).1 ?_
  --> h : comp (rt u) (rt v) ≠ 1 ∨ clash u v ≠ 0  ⊢ clash u v = 0
  refine Finset.sum_eq_zero fun i hi => Finset.sum_eq_zero fun j hj => if_pos ?_
  --> i : ℕ;  hi : i ∈ Finset.range 2;  j : ℕ;  hj : j ∈ Finset.range (min (cnt u i) (cnt v i))
  --> ⊢ letter u i j = letter v i j
  simp at hj
  --> hj : j < cnt u i ∧ j < cnt v i
  simpa [Up.top, List.getElem?_append_left, hj] using congrArg (·[j]?) (congrFun e ⟨i, Finset.mem_range.1 hi⟩)

end
end Up

end

section -- Fast.Mean


/-! A stack defines an average over the states of its top space, and an offset. -/

namespace Up
noncomputable section
open Numerics Finset Real

abbrev Lin := (ℕ → ℝ) →ₗ[ℝ] ℝ

structure Mean (n : ℕ) (L : Lin) : Prop where
  const (c) : L (fun _ => c) = c
  mono {f g} : (∀ i < n, f i ≤ g i) → L f ≤ L g

def row (a i : ℕ) : Lin := let r := a - 1 + i; if a = 0 then .proj i else
  (65536 : ℝ)⁻¹ • ∑ k ∈ range (nnz r), ((ent (beg r + k) / 32768 : ℕ) : ℝ) • .proj (ent (beg r + k) % 32768)

def rowN (u a i : ℕ) (z : ℕ → ℕ) : ℕ := let r := a - 1 + i; if a = 0 then z i else
  rdiv u (∑ k ∈ range (nnz r), ent (beg r + k) / 32768 * z (ent (beg r + k) % 32768)) 65536

def shift (a i : ℕ) := about a i / 2147483648 % 8589934592

def eval : List ℕ → Lin
  | [] => .proj 0
  | e :: ρ => eval ρ ∘ₗ .pi (row (first e))

def offset : List ℕ → ℝ
  | [] => 0
  | e :: ρ => offset ρ + (eval ρ (shift (first e) ·) - 4294967296)

def entry (t i j : ℕ) : ℕ := if pitch t = 0 then 4294967296 - stored (twin t) j i else stored t i j
def eval2 (σ : P2) (T : ℕ → ℕ → ℝ) : ℝ := eval (σ 0) fun i => eval (σ 1) (T i)
def pot (t : ℕ) (σ : P2) : ℝ := eval2 σ (entry t · ·) + (offset (σ 0) - offset (σ 1))
def term (a b t i j : ℕ) : ℝ := (row b j fun j => row a i (entry t · j)) + shift a i - shift b j
def slotv (s : ℕ) := term (plan s 0) (plan s 1) (slot s 2)

variable {a b d e i j n s t u : ℕ} {ρ : List ℕ} {σ : P2} {f g : ℕ → ℝ} {L : Lin} {c : ℝ}

theorem lin_mul : L (fun i => c * f i) = c * L f := L.map_smul c f
theorem lin_add : L (fun i => f i + g i) = L f + L g := L.map_add f g
theorem lin_sub : L (fun i => f i - g i) = L f - L g := L.map_sub f g

theorem lin_sum {I : Finset ℕ} {T : ℕ → ℕ → ℝ} : L (fun i => ∑ k ∈ I, T k i) = ∑ k ∈ I, L (T k) := by
  rw [← map_sum, sum_fn]

theorem Mean.congr (h : Mean n L) (e : ∀ i < n, f i = g i) : L f = L g :=
  (h.mono fun i l => (e i l).le).antisymm (h.mono fun i l => (e i l).ge)

theorem Mean.abs (h : Mean n L) (e : ∀ i < n, |f i| ≤ c) : |L f| ≤ c :=
  abs_le.2 ⟨h.const (-c) ▸ h.mono fun i l => (abs_le.1 (e i l)).1, h.const c ▸ h.mono fun i l => (abs_le.1 (e i l)).2⟩

theorem Mean.jensen {I : Finset ℕ} {T : ℕ → ℕ → ℝ} (h : Mean n L) (le : ∀ i < n, ∑ k ∈ I, exp (T i k) ≤ 1) :
    ∑ k ∈ I, exp (L (T · k)) ≤ 1 := by
  grw [← h.const 1, ← h.mono le, lin_sum]
  --> ⊢ ∑ k ∈ I, rexp (L fun x => T x k) ≤ ∑ k ∈ I, L fun i => rexp (T i k)
  refine sum_le_sum fun k _ => ?_
  --> k : ℕ;  x✝ : k ∈ I  ⊢ rexp (L fun x => T x k) ≤ L fun i => rexp (T i k)
  generalize e : L _ = c
  --> c : ℝ;  e : (L fun x => T x k) = c  ⊢ rexp c ≤ L fun i => rexp (T i k)
  grw [← h.mono (f := fun i => exp c * (T i k - c + 1)) fun i _ => by grw [add_one_le_exp]; /-> i : ℕ;  x✝ : i < n  ⊢ rexp c * rexp (T i k - c) ≤ rexp (T i k) -/ simp [← exp_add]]
  --> ⊢ rexp c ≤ L fun i => rexp c * (T i k - c + 1)
  simp [lin_mul, lin_add, lin_sub, h.const, e]

@[simp] theorem row_zero : row 0 i f = f i := rfl

theorem row_ne (h : a ≠ 0) : row a i f = (65536 : ℝ)⁻¹ * ∑ k ∈ range (nnz (a - 1 + i)),
    (ent (beg (a - 1 + i) + k) / 32768 : ℕ) * f (ent (beg (a - 1 + i) + k) % 32768) := by
  simp [row, h]

theorem row_swap (L : Lin) (T : ℕ → ℕ → ℝ) : row e i (fun a => L (T a)) = L fun b => row e i (T · b) := by
  by_cases h : e = 0
  --> h : e = 0
  · simp [h]
  --> h : ¬e = 0
  · simp only [row_ne h, lin_mul, lin_sum]

theorem mat_ok (o : matok a n d = 1) (lt : i < n) : Mean d (row a i) := by
  obtain ⟨rfl, l⟩ | ⟨z, o⟩ := ite1.1 o i lt
  --> l : i < d;  o : matok 0 n d = 1  ⊢ Mean d (row 0 i)
  · exact ⟨fun _ => rfl, (· i l)⟩
  --> z : a ≠ 0;  o : rowok (a - 1 + i) d = 1
  obtain ⟨e, o⟩ := ite1.1 o
  --> e : ∑ k ∈ range (nnz (a - 1 + i)), ent (beg (a - 1 + i) + k) / 32768 = 65536
  --> o : ∀ k < nnz (a - 1 + i), ent (beg (a - 1 + i) + k) % 32768 < d
  refine ⟨fun c => ?_, fun le => ?_⟩
  --> c : ℝ  ⊢ ((row a i) fun x => c) = c
  · simp [row_ne z, ← sum_mul, ← Nat.cast_sum, e]
  --> f✝ g✝ : ℕ → ℝ;  le : ∀ i < d, f✝ i ≤ g✝ i  ⊢ (row a i) f✝ ≤ (row a i) g✝
  simp only [row_ne z]
  --> ⊢ 65536⁻¹ * ∑ k ∈ range (nnz (a - 1 + i)), ↑(ent (beg (a - 1 + i) + k) / 32768) * f✝ (ent (beg (a - 1 + i) + k) % 32768) ≤ 65536⁻¹ * ∑ k ∈ range (nnz (a - 1 + i)), ↑(ent (beg (a - 1 + i) + k) / 32768) * g✝ (ent (beg (a - 1 + i) + k) % 32768)
  gcongr with k hk
  --> k : ℕ;  hk : k ∈ range (nnz (a - 1 + i))
  --> ⊢ f✝ (ent (beg (a - 1 + i) + k) % 32768) ≤ g✝ (ent (beg (a - 1 + i) + k) % 32768)
  exact le _ (o k (mem_range.1 hk))

theorem le_rdiv : a / b ≤ (rdiv 1 a b : ℝ) := by
  obtain rfl | h := b.eq_zero_or_pos
  --> ⊢ ↑a / ↑0 ≤ ↑(rdiv 1 a 0)
  · simp
  --> h : b > 0
  rw [div_le_iff₀ (by positivity), rdiv, one_mul]
  --> ⊢ ↑a ≤ ↑((a + (b - 1)) / b) * ↑b
  have := Nat.lt_div_mul_add (a := a + (b - 1)) h
  --> this : a + (b - 1) < (a + (b - 1)) / b * b + b
  norm_cast; /-> ⊢ a ≤ (a + (b - 1)) / b * b -/ omega

theorem row1_eq : row1 u (info a) b s = rdiv u (∑ k ∈ range (nnz a), mac1 (ent (beg a + k)) b s) 65536 := by
  have e (q n) : ∑ k ∈ range (4 * n), mac1 (ent (q * 4 + k)) b s = many (q * 2) n b s := by
    induction n with | zero => rfl | succ n ih
    --> ih : ∑ k ∈ range (4 * n), mac1 (ent (q * 4 + k)) b s = many (q * 2) n b s
    --> ⊢ ∑ k ∈ range (4 * (n + 1)), mac1 (ent (q * 4 + k)) b s = many (q * 2) (n + 1) b s
    rw [mul_add, sum_range_add, ih]
    --> ⊢ many (q * 2) n b s + ∑ x ∈ range (4 * 1), mac1 (ent (q * 4 + (4 * n + x))) b s = many (q * 2) (n + 1) b s
    simp only [← add_assoc, show q * 4 + 4 * n = 2 * (q * 2 + 2 * n) by ring]
    --> ⊢ many (q * 2) n b s + ∑ x ∈ range (4 * 1), mac1 (ent (2 * (q * 2 + 2 * n) + x)) b s = many (q * 2) (n + 1) b s
    simp [many, sum_range_succ, four, mac1, peek, ent, Nat.mul_add_div, add_assoc]
  have m (q n) : many q (n + 1) b s = many (q + 2) n b s + four q b s := by
    simp [many, sum_range_succ', four, mac2, mac1, peek, mul_add, add_assoc, add_comm 2]
  rw [beg, nnz, e]
  --> ⊢ row1 u (info a) b s = rdiv u (many (info a % 2147483648 / 16 * 2) (info a % 16 + 1) b s) 65536
  simp only [row1, rdiv, Nat.reduceEqDiff, false_and, if_false]
  congr 2
  rcases info a % 16 with _ | _ | _ | _ | n <;> simp [m, show ∀ q, many q 0 b s = 0 from fun _ => rfl, four, mac2, mac1, peek, add_assoc]

theorem level_eq (z : pitch (slot s 2) ≠ 0) : level u s i j = (rowN u (plan s 1) j fun j => rowN u (plan s 0) i (entry (slot s 2) · j)) +
    shift (plan s 0) i + (8589934592 - shift (plan s 1) j) := by
  have e (u r q o w) : row2 u r q o w = (∑ k ∈ range (2 * (q % 16 + 1)), mac4 (duo (q % 2147483648 / 16 * 2 + k)) u r o w + u * 65535) / 65536 := by
    simp only [row2, mac4, mac3, min_self, zero_ne_one, false_and, if_false]
  have d (r o w q n) : ∑ k ∈ range n, mac4 (duo (q * 2 + k)) u r o w = ∑ k ∈ range (2 * n), mac3 (ent (q * 4 + k)) u r o w := by
    induction n with | zero => rfl | succ n ih
    --> ih : ∑ k ∈ range n, mac4 (duo (q * 2 + k)) u r o w = ∑ k ∈ range (2 * n), mac3 (ent (q * 4 + k)) u r o w
    --> ⊢ ∑ k ∈ range (n + 1), mac4 (duo (q * 2 + k)) u r o w = ∑ k ∈ range (2 * (n + 1)), mac3 (ent (q * 4 + k)) u r o w
    rw [sum_range_succ, mul_add, sum_range_add, ih]
    --> ⊢ ∑ k ∈ range (2 * n), mac3 (ent (q * 4 + k)) u r o w + mac4 (duo (q * 2 + n)) u r o w = ∑ x ∈ range (2 * n), mac3 (ent (q * 4 + x)) u r o w + ∑ x ∈ range (2 * 1), mac3 (ent (q * 4 + (2 * n + x))) u r o w
    simp only [← add_assoc, show q * 4 + 2 * n = 2 * (q * 2 + n) by ring]
    --> ⊢ … = ∑ k ∈ range (2 * n), mac3 (ent (q * 4 + k)) u r o w + ∑ x ∈ range (2 * 1), mac3 (ent (2 * (q * 2 + n) + x)) u r o w
    simp [sum_range_succ, mac4, ent, Nat.mul_add_div]
  have m (x r o w) : mac3 x u r o w = x / 32768 * row1 u r (o + x % 32768) w := ite_eq_right_iff.2 fun h => by simp [h]
  trans mixed u (plan s 0) (plan s 1) (plan s 2) (plan s 3) i j
  --> ⊢ level u s i j = mixed u (plan s 0) (plan s 1) (plan s 2) (plan s 3) i j
  · simp only [level, mixed, about, peek, min_self, zero_ne_one, false_and, if_false]
  --> ⊢ mixed u (plan s 0) (plan s 1) (plan s 2) (plan s 3) i j = …
  have t (i j) : entry (slot s 2) i j = peek (plan s 2 + j) i (plan s 3) := if_neg z
  have p (o w j) : peek (o + i * w) j 1 = peek (o + j) i w := congrArg (store · % _) (by simp [add_right_comm]; /-> o w : ℕ  ⊢ (o + j + i * w) % 4294967296 = (o + j + i * (w % 4294967296)) % 4294967296 -/ conv_rhs => rw [Nat.add_mod, Nat.mul_mod_mod, ← Nat.add_mod])
  simp only [mixed, shift, add_left_inj]
  --> ⊢ (if plan s 1 = 0 then if plan s 0 = 0 then peek (plan s 2 + j) i (plan s 3) else row1 u (about (plan s 0) i) (plan s 2 + j) (plan s 3) else if plan s 0 = 0 then row1 u (about (plan s 1) j) (plan s 2 + i * plan s 3) 1 else row2 u (about (plan s 0) i) (about (plan s 1) j) (plan s 2) (plan s 3)) = rowN u (plan s 1) j …
  split_ifs <;> simp only [*, about, if_false, if_true, row1_eq, rowN, mac1,
    rdiv, beg, nnz, ← mul_assoc, Nat.reduceMul, Nat.reduceSub]

theorem shift_le : shift a i ≤ 8589934592 := (Nat.mod_lt _ (by simp)).le

theorem level_ok (z : pitch (slot s 2) ≠ 0) : level 0 s i j ≤ slotv s i j + 8589934592 ∧ slotv s i j + 8589934592 ≤ level 1 s i j := by
  have k {e i} {f : ℕ → ℝ} {z : ℕ → ℕ} : ((∀ j, z j ≤ f j) → rowN 0 e i z ≤ row e i f) ∧ ((∀ j, f j ≤ z j) → row e i f ≤ rowN 1 e i z) := by
    by_cases h : e = 0 <;> simp only [rowN, h, if_true, if_false]
    --> h : e = 0
    --> ⊢ ((∀ (j : ℕ), ↑(z j) ≤ f j) → ↑(z i) ≤ (row 0 i) f) ∧ ((∀ (j : ℕ), f j ≤ ↑(z j)) → (row 0 i) f ≤ ↑(z i))
    · exact ⟨(· i), (· i)⟩
    --> h : ¬e = 0
    --> ⊢ ((∀ (j : ℕ), ↑(z j) ≤ f j) → ↑(rdiv 0 (∑ k ∈ range (nnz (e - 1 + i)), ent (beg (e - 1 + i) + k) / 32768 * z (ent (beg (e - 1 + i) + k) % 32768)) 65536) ≤ (row e i) f) ∧ ((∀ (j : ℕ), f j ≤ ↑(z j)) → (row e i) f ≤ ↑(rdiv 1 (∑ k ∈ range (nnz (e - 1 + i)), ent (beg (e - 1 + i) + k) / 32768 * z (ent (beg (e - 1 + i) + k) % 32768)) 65536))
    rw [row_ne h, inv_mul_eq_div]
    --> ⊢ ((∀ (j : ℕ), ↑(z j) ≤ f j) → … ≤ (∑ k ∈ range (nnz (e - 1 + i)), ↑(ent (beg (e - 1 + i) + k) / 32768) * f (ent (beg (e - 1 + i) + k) % 32768)) / 65536) ∧ ((∀ (j : ℕ), f j ≤ ↑(z j)) → (∑ k ∈ range (nnz (e - 1 + i)), ↑(ent (beg (e - 1 + i) + k) / 32768) * f (ent (beg (e - 1 + i) + k) % 32768)) / 65536 ≤ …)
    refine ⟨fun h => Nat.cast_div_le.trans ?_, fun h => le_rdiv.trans' ?_⟩ <;> simp <;> gcongr <;> apply h
  push_cast [level_eq z, shift_le, slotv, term, add_sub, sub_add_eq_add_sub]
  constructor <;> gcongr
  --> ⊢ ↑(rowN 0 (plan s 1) j fun j => rowN 0 (plan s 0) i fun x => entry (slot s 2) x j) ≤ (row (plan s 1) j) fun j => (row (plan s 0) i) fun x => ↑(entry (slot s 2) x j)
  exacts [k.1 fun _ => k.1 fun _ => le_rfl, k.2 fun _ => k.2 fun _ => le_rfl]

theorem bdd {α} {F : Filter α} (N : ℕ) {P : ℕ → α → Prop} (h : ∀ n < N, ∀ᶠ K in F, P n K) : ∀ᶠ K in F, ∀ n < N, P n K :=
  (Set.finite_Iio N).eventually_all.2 h

def nexp (x : ℝ) : NNReal := ⟨exp x, exp_nonneg _⟩
def psi (t : ℕ) (σ : P2) := nexp (unit * pot t σ)

@[simp] theorem coe_nexp : nexp c = exp c := rfl

variable [Root]

def Live (n : ℕ) (σ : P2) : Prop := ∃ G L, Node n G σ L

variable (po : posok = 1)
include po

theorem Path.mean {d} (h : Path d s ρ) : Mean (dim s) (eval ρ) := by
  induction ρ generalizing s with | nil => cases h; exact ⟨fun _ => rfl, (· 0 ((ite1.1 po).1 d d.2))⟩ | cons e ρ ih
  --> e : ℕ;  ih : ∀ {s : ℕ}, Path d s ρ → Mean (dim s) (eval ρ);  h : Path d s (e :: ρ)
  --> ⊢ Mean (dim s) (eval (e :: ρ))
  obtain ⟨a, b, rfl, h, -⟩ := h
  --> a : e ≠ 0;  b : e < nE;  h : Path d (sp (es e)) ρ  ⊢ Mean (dim (sp (ed e))) (eval (e :: ρ))
  have m (i) := mat_ok (i := i) (((ite1.1 po).2 e b).resolve_left a)
  --> m : ∀ i < dim (sp (es e)), Mean (dim (sp (ed e))) (row (first e) i)
  exact ⟨fun c => ((ih h).congr fun i l => (m i l).const c).trans ((ih h).const c), fun le => (ih h).mono fun i l => (m i l).mono le⟩

theorem Live.mean (h : Live n σ) (d : Fin 2) : Mean (dm n d) (eval (σ d)) := let ⟨_, _, h⟩ := h; (h d).1.mean po

theorem Live.pot (h : Live n σ) : pot (slot s 2) (fun i => add1 (slot s i) (σ i)) = eval2 σ (slotv s) + (offset (σ 0) - offset (σ 1)) := by
  have c (d) := (h.mean po d).const
  --> c : ∀ (d : Fin 2) (c : ℝ), ((eval (σ d)) fun x => c) = c
  have a (e ρ f) : eval (add1 e ρ) f = eval ρ fun i => row (first e) i f := by
    unfold add1; split; simp [*, first]; /-> h✝ : ¬e = 0  ⊢ (eval (e :: ρ)) f = (eval ρ) fun i => (row (first e) i) f -/ rfl
  have b (e d) : offset (add1 e (σ d)) = offset (σ d) + (eval (σ d) (shift (first e) ·) - 4294967296) := by
    unfold add1; split; simp [*, first, shift, about]; /-> h✝ : ¬e = 0  ⊢ offset (e :: σ d) = offset (σ d) + (((eval (σ d)) fun x => ↑(shift (first e) x)) - 4294967296) -/ rfl
  simp [Up.pot, eval2, a, b, slotv, plan]
  unfold term
  simp only [lin_add, lin_sub, c, row_swap (eval _), row_swap (row (first (slot s 0)) _)]
  ring

open Filter in
theorem psi_bound : ∀ᶠ K : NNReal in atTop, ∀ N, ∀ n < nV, ∀ σ, Live n σ → (∀ i, (σ i).length ≤ N) →
    psi n σ ≤ K ^ (2 * N + 1) ∧ 1 ≤ K ^ (2 * N + 1) * psi n σ := by
  obtain ⟨C, C1, C2⟩ := ((eventually_ge_atTop 12884901888).and <|
    bdd nV fun n _ => bdd (dm n 0) fun i _ => bdd (dm n 1) fun j _ => eventually_ge_atTop |(entry n i j : ℝ)|).exists
  --> C : ℝ;  C1 : 12884901888 ≤ C;  C2 : ∀ n < nV, ∀ n_1 < dm n 0, ∀ n_2 < dm n 1, |↑(entry n n_1 n_2)| ≤ C
  filter_upwards [eventually_ge_atTop (nexp (|unit| * C))] with K hK N n hn σ h le
  --> K : NNReal;  hK : nexp (|unit| * C) ≤ K;  N n : ℕ;  hn : n < nV;  σ : P2;  h : Live n σ
  --> le : ∀ (i : Fin 2), (σ i).length ≤ N
  have k {d s ρ} (h : Path d s ρ) : |offset ρ| ≤ ρ.length * C := by
    induction ρ generalizing s with | nil => simp [offset] | cons e ρ ih
    --> e : ℕ;  ih : ∀ {s : ℕ}, Path d s ρ → |offset ρ| ≤ ↑ρ.length * C;  h : Path d s (e :: ρ)
    --> ⊢ |offset (e :: ρ)| ≤ ↑(e :: ρ).length * C
    replace h := h.2.2.2.1
    --> h : Path d (sp (es e)) ρ
    grw [offset, abs_add_le, ih h, abs_sub, (h.mean po).abs (c := 8589934592) fun _ _ => mod_cast shift_le]
    --> ⊢ ↑ρ.length * C + (8589934592 + |4294967296|) ≤ ↑(e :: ρ).length * C
    simp; /-> ⊢ ↑ρ.length * C + (8589934592 + 4294967296) ≤ (↑ρ.length + 1) * C -/ linarith
  have C0 : 0 ≤ C := by linarith
  have : |unit * pot n σ| ≤ (2 * N + 1) * (|unit| * C) := by
    have ⟨_, _, a⟩ := h
    --> w✝¹ : Frame;  w✝ : Fin 2 → List It;  a : Node n w✝¹ σ w✝
    grw [abs_mul, pot, abs_add_le, abs_sub, k (a 0).1, k (a 1).1, le, le, eval2,
      (h.mean po 0).abs fun i l => (h.mean po 1).abs (C2 n hn i l)]
    --> ⊢ |unit| * (C + (↑N * C + ↑N * C)) ≤ (2 * ↑N + 1) * (|unit| * C)
    linarith
  grw [← hK]
  --> ⊢ psi n σ ≤ nexp (|unit| * C) ^ (2 * N + 1) ∧ 1 ≤ nexp (|unit| * C) ^ (2 * N + 1) * psi n σ
  simpa [psi, ← NNReal.coe_le_coe, ← exp_nat_mul, ← exp_add, neg_le_iff_add_nonneg] using abs_le'.1 this

end
end Up

end

section -- Fast.Block


/-! A block of norm at most 1 passes Schur's test, which is convex in the logarithms and symmetric in time. -/

namespace Up
noncomputable section
open Numerics Finset Real

def Psd : ℕ → (ℕ → ℕ → ℕ) → Prop
  | 0, G => G 0 0 ≤ 1073741824
  | n + 1, G => G (n + 1) (n + 1) < 1073741824 ∧ Psd n fun a c => elim (G a c) (G a (n + 1)) (G c (n + 1)) (G (n + 1) (n + 1))

theorem Psd.super {n G} (h : Psd n G) (sym : ∀ a c, G a c = G c a) :
    ∃ p : ℕ → ℝ, (∀ a, 0 < p a) ∧ ∀ a < n + 1, ∑ c ∈ range (n + 1), G a c * p c ≤ 1073741824 * p a := by
  induction n generalizing G with | zero => exact ⟨1, by simpa⟩ | succ n ih
  --> ih : ∀ {G : ℕ → ℕ → ℕ}, Psd n G → (∀ (a c : ℕ), G a c = G c a) → ∃ p, (∀ (a : ℕ), 0 < p a) ∧ ∀ a < n + 1, ∑ c ∈ range (n + 1), ↑(G a c) * p c ≤ 1073741824 * p a
  --> h : Psd (n + 1) G
  --> ⊢ ∃ p, (∀ (a : ℕ), 0 < p a) ∧ ∀ a < n + 1 + 1, ∑ c ∈ range (n + 1 + 1), ↑(G a c) * p c ≤ 1073741824 * p a
  obtain ⟨lt, h⟩ := h
  --> lt : G (n + 1) (n + 1) < 1073741824
  --> h : Psd n fun a c => elim (G a c) (G a (n + 1)) (G c (n + 1)) (G (n + 1) (n + 1))
  obtain ⟨p, p0, h⟩ := ih h fun a c => by rw [elim, elim, sym, mul_comm]
  --> p : ℕ → ℝ;  p0 : ∀ (a : ℕ), 0 < p a
  --> h : ∀ a < n + 1, ∑ c ∈ range (n + 1), ↑(elim (G a c) (G a (n + 1)) (G c (n + 1)) (G (n + 1) (n + 1))) * p c ≤ 1073741824 * p a
  generalize n + 1 = m at lt h
  --> m : ℕ;  lt : G m m < 1073741824
  --> h : ∀ a < m, ∑ c ∈ range m, ↑(elim (G a c) (G a m) (G c m) (G m m)) * p c ≤ 1073741824 * p a
  --> ⊢ ∃ p, (∀ (a : ℕ), 0 < p a) ∧ ∀ a < m + 1, ∑ c ∈ range (m + 1), ↑(G a c) * p c ≤ 1073741824 * p a
  have nn (c) (_ : c ∈ range m) : 0 ≤ G c m * p c := by simp [p0]
  have d : (0 : ℝ) < 1073741824 - G m m := by simpa
  obtain ⟨q, q0, q1, q2⟩ : ∃ q > 0, ∑ c ∈ range m, G c m * p c ≤ (1073741824 - G m m) * q ∧
      ∀ a < m, G a m * q = G a m * (∑ c ∈ range m, G c m * p c) / (1073741824 - G m m) := by
    obtain z | z := (sum_nonneg nn).eq_or_lt'
    --> z : ∑ i ∈ range m, ↑(G i m) * p i = 0
    · exact ⟨1, one_pos, by linarith, by simpa [z, (p0 _).ne'] using (sum_eq_zero_iff_of_nonneg nn).1 z⟩
    --> z : 0 < ∑ i ∈ range m, ↑(G i m) * p i
    · exact ⟨_, div_pos z d, (mul_div_cancel₀ _ d.ne').ge, by simp [mul_div]⟩
  refine ⟨fun a => if a ∈ range m then p a else q, fun a => by dsimp; split; exacts [p0 a, q0], fun a ha => ?_⟩
  --> a : ℕ;  ha : a < m + 1
  --> ⊢ ∑ c ∈ range (m + 1), ↑(G a c) * (fun a => if a ∈ range m then p a else q) c ≤ 1073741824 * (fun a => if a ∈ range m then p a else q) a
  simp +contextual only [sum_range_succ, if_true, notMem_range_self, if_false]
  --> ⊢ ∑ x ∈ range m, ↑(G a x) * p x + ↑(G a m) * q ≤ 1073741824 * if a ∈ range m then p a else q
  obtain ha | rfl := Nat.lt_succ_iff_lt_or_eq.1 ha
  swap; simp [sym a]; linarith
  --> ha : a < m
  grw [if_pos (mem_range.2 ha), ← h a ha, q2 a ha, mul_sum, sum_div, ← sum_add_distrib]
  --> ⊢ ∑ x ∈ range m, (↑(G a x) * p x + ↑(G a m) * (↑(G x m) * p x) / (1073741824 - ↑(G m m))) ≤ ∑ c ∈ range m, ↑(elim (G a c) (G a m) (G c m) (G m m)) * p c
  refine sum_le_sum fun c _ => ?_
  --> c : ℕ;  x✝ : c ∈ range m
  --> ⊢ ↑(G a c) * p c + ↑(G a m) * (↑(G c m) * p c) / (1073741824 - ↑(G m m)) ≤ …
  have := p0 c
  --> this : 0 < p c
  grw [elim, Nat.cast_add, ← le_rdiv]
  --> ⊢ … ≤ (↑(G a c) + ↑(G a m * G c m) / ↑(1073741824 - G m m)) * p c
  push_cast [lt.le]
  --> ⊢ … ≤ (↑(G a c) + ↑(G a m) * ↑(G c m) / (1073741824 - ↑(G m m))) * p c
  exact le_of_eq (by ring)

def Schur (b : ℕ) (x y : ℕ → ℝ) : Prop := ∃ α β : ℕ → ℕ → ℝ, ∀ k < 4,
  ∑ l ∈ range 4 with cost b (4 * k + l) ≠ 0, exp (α k l) ≤ 1 ∧ ∑ l ∈ range 4 with cost b (4 * l + k) ≠ 0, exp (β k l) ≤ 1 ∧
  ∀ l < 4, cost b (4 * k + l) ≠ 0 → unit * (y l - x k - (cost b (4 * k + l) - 1 : ℕ)) ≤ α k l + β l k

variable {b i j m n s t u : ℕ} {σ : P2}

theorem Mean.schur {L} {x y : ℕ → ℕ → ℝ} (h : Mean n L) (o : ∀ i < n, Schur b (x i) (y i)) :
    Schur b (fun k => L (x · k)) fun l => L (y · l) := by
  choose! α β o using o
  --> α β : ℕ → ℕ → ℕ → ℝ
  --> o : ∀ i < n, ∀ k < 4, ∑ l ∈ range 4 with cost b (4 * k + l) ≠ 0, rexp (α i k l) ≤ 1 ∧ ∑ l ∈ range 4 with cost b (4 * l + k) ≠ 0, rexp (β i k l) ≤ 1 ∧ ∀ l < 4, cost b (4 * k + l) ≠ 0 → unit * (y i l - x i k - ↑(cost b (4 * k + l) - 1)) ≤ α i k l + β i l k
  refine ⟨fun k l => L (α · k l), fun k l => L (β · k l), fun k hk =>
    ⟨h.jensen fun i m => (o i m k hk).1, h.jensen fun i m => (o i m k hk).2.1, fun l hl c => ?_⟩⟩
  --> k : ℕ;  hk : k < 4;  l : ℕ;  hl : l < 4;  c : cost b (4 * k + l) ≠ 0
  --> ⊢ unit * ((fun l => L fun x => y x l) l - (fun k => L fun x_1 => x x_1 k) k - ↑(cost b (4 * k + l) - 1)) ≤ (fun k l => L fun x => α x k l) k l + (fun k l => L fun x => β x k l) l k
  simpa only [lin_mul, lin_sub, lin_add, h.const] using h.mono fun i m => (o i m k hk).2.2 l hl c

theorem le_up30 : n / 1073741824 ≤ (up30 n : ℝ) := by simpa [rdiv, up30] using @le_rdiv n 1073741824

theorem Psd.schur {x y : ℕ → ℝ} (M : ℕ → ℕ → ℕ) (h : Psd 3 fun a c => up30 (∑ l ∈ range 4, M a l * M c l))
    (le : ∀ k < 4, ∀ l < 4, cost b (4 * k + l) ≠ 0 → 1073741824 * exp (unit * (y l - x k - (cost b (4 * k + l) - 1 : ℕ)) / 2) ≤ M k l) :
    Schur b x y := by
  obtain ⟨p, p0, h⟩ := h.super (by simp [mul_comm])
  --> p : ℕ → ℝ;  p0 : ∀ (a : ℕ), 0 < p a
  --> h : ∀ a < 3 + 1, ∑ c ∈ range (3 + 1), ↑(up30 (∑ l ∈ range 4, M a l * M c l)) * p c ≤ 1073741824 * p a
  let q (l) := ∑ k ∈ range 4, M k l / 1073741824 * p k
  have M0 (k hk l hl c) : (0 : ℝ) < M k l := (le k hk l hl c).trans_lt' (by positivity)
  have nn (l k) (_ : k ∈ range 4) : 0 ≤ M k l / 1073741824 * p k := by have := p0 k; /-> this : 0 < p k -/ positivity
  have q0 (k hk l hl c) : 0 < q l := sum_pos' (nn l) ⟨k, mem_range.2 hk, by simpa [p0] using M0 k hk l hl c⟩
  have key {a : ℕ → ℕ} {f : ℕ → ℝ} {r} (n : ∀ l ∈ range 4, 0 ≤ f l) (p : ∀ l < 4, a l ≠ 0 → 0 < f l / r) (h : ∑ l ∈ range 4, f l ≤ r) :
      ∑ l ∈ range 4 with a l ≠ 0, exp (log (f l / r)) ≤ 1 := by
    rw [sum_congr rfl fun l m => exp_log (by simp at m; exact p l m.1 m.2), ← sum_div]
    --> ⊢ (∑ i ∈ range 4 with a i ≠ 0, f i) / r ≤ 1
    exact div_le_one_of_le₀ (h.trans' (sum_le_sum_of_subset_of_nonneg (by simp) fun l m _ => n l m)) ((sum_nonneg n).trans h)
  refine ⟨fun k l => log (M k l / 1073741824 * q l / p k), fun l k => log (M k l / 1073741824 * p k / q l), fun k hk =>
    ⟨key (fun l _ => mul_nonneg (by positivity) (sum_nonneg (nn l))) (fun l hl c => ?_) ?_, key (nn k) (fun l hl c => ?_) le_rfl, fun l hl c => ?_⟩⟩
  --> k : ℕ;  hk : k < 4;  l : ℕ;  hl : l < 4;  c : cost b (4 * k + l) ≠ 0
  --> ⊢ 0 < ↑(M k l) / 1073741824 * q l / p k
  · simpa [p0, q0 k hk l hl c] using M0 k hk l hl c
  --> k : ℕ;  hk : k < 4  ⊢ ∑ l ∈ range 4, ↑(M k l) / 1073741824 * q l ≤ p k
  · have := (sum_le_sum fun c _ => mul_le_mul_of_nonneg_right le_up30 (p0 c).le).trans (h k hk)
    --> this : ∑ i ∈ range (3 + 1), ↑(∑ l ∈ range 4, M k l * M i l) / 1073741824 * p i ≤ 1073741824 * p k
    simp [q, sum_range_succ] at this ⊢
    linarith
  --> k : ℕ;  hk : k < 4;  l : ℕ;  hl : l < 4;  c : cost b (4 * l + k) ≠ 0
  --> ⊢ 0 < ↑(M l k) / 1073741824 * p l / q k
  · simpa [p0, q0 l hl k hk c] using M0 l hl k hk c
  --> k : ℕ;  hk : k < 4;  l : ℕ;  hl : l < 4;  c : cost b (4 * k + l) ≠ 0
  --> ⊢ unit * (y l - x k - ↑(cost b (4 * k + l) - 1)) ≤ (fun k l => log (↑(M k l) / 1073741824 * q l / p k)) k l + (fun l k => log (↑(M k l) / 1073741824 * p k / q l)) l k
  have a := M0 k hk l hl c
  --> a : 0 < ↑(M k l)
  have := log_le_log (by positivity) (le k hk l hl c)
  --> this : log (1073741824 * rexp (unit * (y l - x k - ↑(cost b (4 * k + l) - 1)) / 2)) ≤ log ↑(M k l)
  simp at a
  --> a : 0 < M k l
  simp [log_mul, log_div, a.ne', (p0 k).ne', (q0 k hk l hl c).ne'] at this ⊢
  --> this : log 1073741824 + unit * (y l - x k - ↑(cost b (4 * k + l) - 1)) / 2 ≤ log ↑(M k l)
  --> ⊢ … ≤ log ↑(M k l) - log 1073741824 + log (q l) - log (p k) + (log ↑(M k l) - log 1073741824 + log (p k) - log (q l))
  linarith

def Reals : Prop := (0 ≤ unit ∧ unit ≤ 1) ∧ lx ≤ 0 ∧
  (∀ k : ℕ, k < 32768 → k = 0 ∧ decay k = 1073741824 ∨
    1073741824 * exp (fuzz - k * unit / 2) ≤ fine k ∧ 1073741824 * exp (fuzz - (k * 32768 : ℕ) * unit / 2) ≤ decay k) ∧
  ∀ u < nF, u < nT ∨ (cost (grp u / 4) (4 * idx u + grp u % 4) - 1 : ℕ) * unit / 2 ≤ tp u * log (2 + fuzz) - xp u * lx

def ex := nexp lx
def wt (n : ℕ) := ex ^ xp n / 2 ^ tp n

theorem fits_ok (o : fits n s = 1) : var n = slot s 2 ∧ top n σ = fun i : Fin 2 => add1 (slot s i) (σ i) :=
  (ite1.1 o).imp_right fun o => funext fun i => by
    --> ⊢ top n σ i = add1 (slot s ↑i) (σ i)
    by_cases z : slot s i = 0 <;> simp [top, add1, o i i.2, z, Nat.one_le_iff_ne_zero]

variable (R : Reals)
include R

theorem le_gain1 : 1073741824 * exp (unit * (n - m) / 2) ≤ gain1 m n := by
  obtain ⟨⟨u0, u1⟩, -, o, -⟩ := R
  --> u0 : 0 ≤ unit;  u1 : unit ≤ 1
  --> o : ∀ k < 32768, k = 0 ∧ decay k = 1073741824 ∨ 1073741824 * rexp (fuzz - ↑k * unit / 2) ≤ ↑(fine k) ∧ 1073741824 * rexp (fuzz - ↑(k * 32768) * unit / 2) ≤ ↑(decay k)
  replace o (k : ℕ) (b : k < 32768) : 1073741824 * exp (-(k * unit / 2)) ≤ fine k ∧ 1073741824 * exp (-(k * 32768 * unit / 2)) ≤ decay k := by
    obtain ⟨rfl, o⟩ | o := o k b
    --> b : 0 < 32768;  o : decay 0 = 1073741824
    --> ⊢ 1073741824 * rexp (-(↑0 * unit / 2)) ≤ ↑(fine 0) ∧ 1073741824 * rexp (-(↑0 * 32768 * unit / 2)) ≤ ↑(decay 0)
    · simp [o, fine]
    --> o : 1073741824 * rexp (fuzz - ↑k * unit / 2) ≤ ↑(fine k) ∧ 1073741824 * rexp (fuzz - ↑(k * 32768) * unit / 2) ≤ ↑(decay k)
    · simpa [fuzz] using o
  simp only [gain1, min_self, zero_ne_one, false_and, if_false]
  --> ⊢ … ≤ ↑(if m < n then 1073741824 * 3 ^ (n - m) else (decay (min 32767 ((m - n) / 32768)) * (1073741824 - (24387948313144 - 251896 * ((m - n) % 32768)) * ((m - n) % 32768) / 1099511627776) + 1073741823) / 1073741824)
  split_ifs with c
  --> c : m < n  ⊢ 1073741824 * rexp (unit * (↑n - ↑m) / 2) ≤ ↑(1073741824 * 3 ^ (n - m))
  · push_cast
    --> ⊢ 1073741824 * rexp (unit * (↑n - ↑m) / 2) ≤ 1073741824 * 3 ^ (n - m)
    grw [← exp_one_lt_three, ← exp_nat_mul, ← Nat.cast_sub c.le, u1]
    --> ⊢ 1073741824 * rexp (1 * ↑(n - m) / 2) ≤ 1073741824 * rexp (↑(n - m) * 1)
    simp
  --> c : ¬m < n  ⊢ … ≤ ↑(… / 1073741824)
  rw [← up30, ← fine, ← neg_sub, ← Nat.cast_sub (not_lt.1 c)]
  --> ⊢ 1073741824 * rexp (unit * -↑(m - n) / 2) ≤ ↑(up30 (decay (min 32767 ((m - n) / 32768)) * fine ((m - n) % 32768)))
  generalize m - n = k
  --> k : ℕ
  --> ⊢ 1073741824 * rexp (unit * -↑k / 2) ≤ ↑(up30 (decay (min 32767 (k / 32768)) * fine (k % 32768)))
  have : (min 32767 (k / 32768) : ℕ) * 32768 + (k % 32768 : ℕ) ≤ (k : ℝ) := mod_cast (by omega : min 32767 (k / 32768) * 32768 + k % 32768 ≤ k)
  grw [← le_up30, Nat.cast_mul, ← (o _ (by omega)).2, ← (o _ (by omega)).1, mul_mul_mul_comm, ← exp_add, ← this]
  --> ⊢ 1073741824 * rexp (unit * -(↑(min 32767 (k / 32768)) * 32768 + ↑(k % 32768)) / 2) ≤ 1073741824 * 1073741824 * rexp (-(↑(min 32767 (k / 32768)) * 32768 * unit / 2) + -(↑(k % 32768) * unit / 2)) / 1073741824
  exact le_of_eq (by ring_nf)

theorem norm_ok (o : blockok b m n = 1) (hi : i < dim (block b 0)) (hj : j < dim (block b 1)) :
    Schur b (fun k => slotv (8 * b + k) i j) fun l => slotv (8 * b + 4 + l) i j := by
  obtain ⟨⟨m0, m1, p⟩, z, o⟩ := ite1.1 o
  --> m0 : 0 < m;  m1 : m < 5
  --> p : ∀ k < 4, pitch (slot (8 * b + k) 2) ≠ 0 ∧ pitch (slot (8 * b + 4 + k) 2) ≠ 0
  --> z : ∀ k < 4, ∀ l < 4, k < m ∧ l < n ∨ cost b (4 * k + l) = 0
  --> o : ∀ i < dim (block b 0), ∀ j < dim (block b 1), m = 1 ∧ n = 1 ∧ level 1 (8 * b + 4) i j ≤ level 0 (8 * b) i j + (cost b 0 - 1) ∨ normok b m n i j = 1
  have := R.1.1
  --> this : 0 ≤ unit
  obtain ⟨rfl, rfl, h⟩ | o := o i hi j hj
  --> m0 : 0 < 1;  m1 : 1 < 5;  h : level 1 (8 * b + 4) i j ≤ level 0 (8 * b) i j + (cost b 0 - 1)
  --> o✝ : blockok b 1 1 = 1;  z : ∀ k < 4, ∀ l < 4, k < 1 ∧ l < 1 ∨ cost b (4 * k + l) = 0
  --> o : ∀ i < dim (block b 0), ∀ j < dim (block b 1), 1 = 1 ∧ 1 = 1 ∧ … ∨ normok b 1 1 i j = 1
  · refine Psd.schur (fun k l => if k = 0 ∧ l = 0 then 1073741824 else 0) (by simp only [Psd]; decide) fun k hk l hl c => ?_
    --> k : ℕ;  hk : k < 4;  l : ℕ;  hl : l < 4;  c : cost b (4 * k + l) ≠ 0
    --> ⊢ 1073741824 * rexp (unit * (slotv (8 * b + 4 + l) i j - slotv (8 * b + k) i j - ↑(cost b (4 * k + l) - 1)) / 2) ≤ ↑(if k = 0 ∧ l = 0 then 1073741824 else 0)
    obtain ⟨rfl, rfl⟩ : k = 0 ∧ l = 0 := by simpa using (z k hk l hl).resolve_right c
    --> ⊢ 1073741824 * rexp (unit * (slotv (8 * b + 4 + 0) i j - slotv (8 * b + 0) i j - ↑(cost b (4 * 0 + 0) - 1)) / 2) ≤ ↑(if 0 = 0 ∧ 0 = 0 then 1073741824 else 0)
    replace h := (Nat.cast_le (α := ℝ)).2 h
    --> h : ↑(level 1 (8 * b + 4) i j) ≤ ↑(level 0 (8 * b) i j + (cost b 0 - 1))
    grw [Nat.cast_add, ← (level_ok (s := 8 * b + 4) (p 0 hk).2).2, (level_ok (s := 8 * b) (p 0 hk).1).1] at h
    --> h : slotv (8 * b + 4) i j + 8589934592 ≤ slotv (8 * b) i j + 8589934592 + ↑(cost b 0 - 1)
    simp
    --> ⊢ unit * (slotv (8 * b + 4) i j - slotv (8 * b) i j - ↑(cost b 0 - 1)) / 2 ≤ 0
    nlinarith
  --> o : normok b m n i j = 1
  refine Psd.schur (fun k l => if k < m then gain (cost b (4 * k + l)) (level 0 (8 * b + k) i j)
    (if l < n then level 1 (8 * b + 4 + l) i j else 0) else 0) ?_ fun k hk l hl c => ?_
  --> ⊢ Psd 3 fun a c => up30 (∑ l ∈ range 4, (if a < m then gain (cost b (4 * a + l)) (level 0 (8 * b + a) i j) (if l < n then level 1 (8 * b + 4 + l) i j else 0) else 0) * if c < m then gain (cost b (4 * c + l)) (level 0 (8 * b + c) i j) (if l < n then level 1 (8 * b + 4 + l) i j else 0) else 0)
  · simp only [normok, min_self, zero_ne_one, false_and, if_false, ite1, ← gain.eq_1, ← up30.eq_1, ← rdiv.eq_1, ← elim.eq_1] at o
    have e (g x) : elim g x 0 0 = g := by simp [elim, rdiv]
    interval_cases m <;> simpa [Psd, sum_range_succ, show up30 0 = 0 from rfl, e, ite1, -ite_eq_left_iff] using o
  --> k : ℕ;  hk : k < 4;  l : ℕ;  hl : l < 4;  c : cost b (4 * k + l) ≠ 0
  --> ⊢ 1073741824 * rexp (unit * (slotv (8 * b + 4 + l) i j - slotv (8 * b + k) i j - ↑(cost b (4 * k + l) - 1)) / 2) ≤ ↑(if k < m then gain (cost b (4 * k + l)) (level 0 (8 * b + k) i j) (if l < n then level 1 (8 * b + 4 + l) i j else 0) else 0)
  obtain ⟨a, b⟩ := (z k hk l hl).resolve_right c
  --> o✝¹ : blockok b✝ m n = 1;  hi : i < dim (block b✝ 0);  hj : j < dim (block b✝ 1)
  --> p : ∀ k < 4, pitch (slot (8 * b✝ + k) 2) ≠ 0 ∧ pitch (slot (8 * b✝ + 4 + k) 2) ≠ 0
  --> z : ∀ k < 4, ∀ l < 4, k < m ∧ l < n ∨ cost b✝ (4 * k + l) = 0
  --> o✝ : ∀ i < dim (block b✝ 0), ∀ j < dim (block b✝ 1), m = 1 ∧ n = 1 ∧ level 1 (8 * b✝ + 4) i j ≤ level 0 (8 * b✝) i j + (cost b✝ 0 - 1) ∨ normok b✝ m n i j = 1
  --> o : normok b✝ m n i j = 1;  c : cost b✝ (4 * k + l) ≠ 0;  a : k < m;  b : l < n
  --> ⊢ 1073741824 * rexp (unit * (slotv (8 * b✝ + 4 + l) i j - slotv (8 * b✝ + k) i j - ↑(cost b✝ (4 * k + l) - 1)) / 2) ≤ ↑(if k < m then gain (cost b✝ (4 * k + l)) (level 0 (8 * b✝ + k) i j) (if l < n then level 1 (8 * b✝ + 4 + l) i j else 0) else 0)
  grw [if_pos a, if_pos b, gain, if_neg c, ← le_gain1 R, Nat.cast_add, ← (level_ok (p l hl).2).2, (level_ok (p k hk).1).1]
  --> ⊢ … ≤ 1073741824 * rexp (unit * (slotv (8 * b✝ + 4 + l) i j + 8589934592 - (slotv (8 * b✝ + k) i j + 8589934592 + ↑(cost b✝ (4 * k + l) - 1))) / 2)
  exact le_of_eq (by ring_nf)

variable (bo : blocksok = 1)
include bo

theorem block_ok (lt : b < nB) (hi : i < dim (block b 0)) (hj : j < dim (block b 1)) :
    Schur b (fun k => slotv (8 * b + k) i j) fun l => slotv (8 * b + 4 + l) i j := by
  induction b using (measure turn).wf.induction generalizing i j with | _ b ih
  --> ih : ∀ (y : ℕ), WellFoundedRelation.rel y b → ∀ {i j : ℕ}, y < nB → i < dim (block y 0) → j < dim (block y 1) → Schur y (fun k => slotv (8 * y + k) i j) fun l => slotv (8 * y + 4 + l) i j
  obtain o | o := (ite1.1 bo).2 b lt
  swap; /-> o : blockok b (block b 2) (block b 3) = 1 -/ exact norm_ok R o hi hj
  --> o : mirrorok b ((b + nB / 2) % nB) = 1
  generalize (b + nB / 2) % nB = c at o
  --> c : ℕ;  o : mirrorok b c = 1
  obtain ⟨cb, d, o⟩ := ite1.1 o
  --> cb : c < nB ∧ turn c < turn b;  d : ∀ i < 2, dim (block c i) = dim (block b (1 - i))
  --> o : ∀ k < 4, flipok b (8 * b + k) (8 * c + 4 + k) = 1 ∧ flipok b (8 * b + 4 + k) (8 * c + k) = 1 ∧ ∀ l < 4, cost c (4 * l + k) = cost b (4 * k + l)
  have flip {s t} (o : flipok b s t = 1) : slotv t j i = 4294967296 - slotv s i j := by
    obtain ⟨lt, e, o⟩ := ite1.1 o
    --> lt : slot s 2 < nV;  e : slot t 2 = twin (slot s 2)
    --> o : ∀ i < 2, plan t (1 - i) = plan s i ∧ matok (plan s i) (dim (block b i)) (dm (slot s 2) i) = 1
    obtain ⟨⟨e0 : plan t 1 = _, m0⟩, e1 : plan t 0 = _, m1⟩ := And.intro (o 0 (by simp)) (o 1 (by simp))
    --> e0 : plan t 1 = plan s 0;  m0 : matok (plan s 0) (dim (block b 0)) (dm (slot s 2) 0) = 1
    --> e1 : plan t 0 = plan s 1;  m1 : matok (plan s 1) (dim (block b 1)) (dm (slot s 2) 1) = 1
    have ok {t s h w} (o : twinok t s h w = 1) : ∀ i < h, ∀ j < w, stored t i j + stored s j i = 4294967296 := by
      simpa only [twinok, stored, peek, min_self, zero_ne_one, false_and, if_false, ite1] using o
    have o (t) (lt : t < nV) (i) (hi : i < dm t 0) (j) (hj : j < dm t 1) : entry t i j + entry (twin t) j i = 4294967296 := by
      obtain ⟨⟨b, c⟩, z, o⟩ := (ite1.1 bo).1 (t / 2) (by omega)
      --> ih : ∀ (y : ℕ), WellFoundedRelation.rel y b✝ → …;  lt✝¹ : b✝ < nB;  hi✝ : i✝ < dim (block b✝ 0)
      --> hj✝ : j✝ < dim (block b✝ 1);  o✝³ : mirrorok b✝ c✝ = 1;  cb : c✝ < nB ∧ turn c✝ < turn b✝
      --> d : ∀ i < 2, dim (block c✝ i) = dim (block b✝ (1 - i))
      --> o✝² : ∀ k < 4, flipok b✝ (8 * b✝ + k) (8 * c✝ + 4 + k) = 1 ∧ flipok b✝ (8 * b✝ + 4 + k) (8 * c✝ + k) = 1 ∧ ∀ l < 4, cost c✝ (4 * l + k) = cost b✝ (4 * k + l)
      --> o✝¹ : flipok b✝ s t✝ = 1
      --> o✝ : ∀ i < 2, plan t✝ (1 - i) = plan s i ∧ matok (plan s i) (dim (block b✝ i)) (dm (slot s 2) i) = 1
      --> m0 : matok (plan s 0) (dim (block b✝ 0)) (dm (slot s 2) 0) = 1
      --> m1 : matok (plan s 1) (dim (block b✝ 1)) (dm (slot s 2) 1) = 1
      --> b : dm (2 * (t / 2) + 1) 1 = dm (2 * (t / 2)) 0;  c : dm (2 * (t / 2) + 1) 0 = dm (2 * (t / 2)) 1
      --> z : pitch (2 * (t / 2)) + pitch (2 * (t / 2) + 1) ≠ 0
      --> o : pitch (2 * (t / 2)) = 0 ∨ pitch (2 * (t / 2) + 1) = 0 ∨ twinok (2 * (t / 2)) (2 * (t / 2) + 1) (dm (2 * (t / 2)) 0) (dm (2 * (t / 2)) 1) = 1
      have s (t i j) : stored t i j ≤ 4294967296 := (Nat.mod_lt _ (by simp)).le
      obtain ⟨t, rfl | rfl⟩ := t.even_or_odd' <;> simp [entry, twin, Nat.mul_add_div] at b c z o ⊢ <;> split_ifs with x y y
      --> lt : 2 * t < nV;  hi : i < dm (2 * t) 0;  hj : j < dm (2 * t) 1;  b : dm (2 * t + 1) 1 = dm (2 * t) 0
      --> c : dm (2 * t + 1) 0 = dm (2 * t) 1;  z : pitch (2 * t) = 0 → ¬pitch (2 * t + 1) = 0
      --> o : pitch (2 * t) = 0 ∨ pitch (2 * t + 1) = 0 ∨ twinok (2 * t) (2 * t + 1) (dm (2 * t) 0) (dm (2 * t) 1) = 1
      --> x : pitch (2 * t) = 0;  y : pitch (2 * t + 1) = 0
      --> ⊢ 4294967296 - stored (2 * t + 1) j i + (4294967296 - stored (2 * t) i j) = 4294967296
      any_goals first | exact (z ‹_› ‹_›).elim | rw [Nat.sub_add_cancel (s ..)] | rw [Nat.add_sub_cancel' (s ..)]
      --> lt : 2 * t < nV;  hi : i < dm (2 * t) 0;  hj : j < dm (2 * t) 1;  b : dm (2 * t + 1) 1 = dm (2 * t) 0
      --> c : dm (2 * t + 1) 0 = dm (2 * t) 1;  z : pitch (2 * t) = 0 → ¬pitch (2 * t + 1) = 0
      --> o : pitch (2 * t) = 0 ∨ pitch (2 * t + 1) = 0 ∨ twinok (2 * t) (2 * t + 1) (dm (2 * t) 0) (dm (2 * t) 1) = 1
      --> x : ¬pitch (2 * t) = 0;  y : ¬pitch (2 * t + 1) = 0
      --> ⊢ stored (2 * t) i j + stored (2 * t + 1) j i = 4294967296
      all_goals simp only [x, y, false_or] at o
      --> o : twinok (2 * t) (2 * t + 1) (dm (2 * t) 0) (dm (2 * t) 1) = 1
      exacts [ok o i hi j hj, (add_comm ..).trans (ok o j (by omega) i (by omega))]
    replace m0 := mat_ok m0 hi
    --> m0 : Mean (dm (slot s 2) 0) (row (plan s 0) i)
    replace m1 := mat_ok m1 hj
    --> m1 : Mean (dm (slot s 2) 1) (row (plan s 1) j)
    have := m1.congr fun j hj => m0.congr fun i hi => congrArg (Nat.cast (R := ℝ)) (o _ lt i hi j hj)
    --> this : ((row (plan s 1) j) fun j => (row (plan s 0) i) fun i => ↑(entry (slot s 2) i j + entry (twin (slot s 2)) j i)) = (row (plan s 1) j) fun j => (row (plan s 0) i) fun i => ↑4294967296
    simp only [Nat.cast_add, lin_add, m0.const, m1.const, Nat.cast_ofNat] at this
    --> this : (((row (plan s 1) j) fun i_1 => (row (plan s 0) i) fun i => ↑(entry (slot s 2) i i_1)) + (row (plan s 1) j) fun i_1 => (row (plan s 0) i) fun i => ↑(entry (twin (slot s 2)) i_1 i)) = 4294967296
    simp only [slotv, term, e, e0, e1]
    --> ⊢ ((row (plan s 0) i) fun j_1 => (row (plan s 1) j) fun x => ↑(entry (twin (slot s 2)) x j_1)) + ↑(shift (plan s 1) j) - ↑(shift (plan s 0) i) = 4294967296 - (((row (plan s 1) j) fun j => (row (plan s 0) i) fun x => ↑(entry (slot s 2) x j)) + ↑(shift (plan s 0) i) - ↑(shift (plan s 1) j))
    rw [row_swap]
    --> ⊢ ((row (plan s 1) j) fun b => (row (plan s 0) i) fun x => ↑(entry (twin (slot s 2)) b x)) + ↑(shift (plan s 1) j) - ↑(shift (plan s 0) i) = …
    linarith
  obtain ⟨α, β, h⟩ := ih c cb.2 cb.1 (hj.trans_eq (d 0 (by simp)).symm) (hi.trans_eq (d 1 (by simp)).symm)
  --> α β : ℕ → ℕ → ℝ
  --> h : ∀ k < 4, ∑ l ∈ range 4 with cost c (4 * k + l) ≠ 0, rexp (α k l) ≤ 1 ∧ ∑ l ∈ range 4 with cost c (4 * l + k) ≠ 0, rexp (β k l) ≤ 1 ∧ ∀ l < 4, cost c (4 * k + l) ≠ 0 → unit * ((fun l => slotv (8 * c + 4 + l) j i) l - (fun k => slotv (8 * c + k) j i) k - ↑(cost c (4 * k + l) - 1)) ≤ α k l + β l k
  refine ⟨β, α, fun k hk => ⟨(h k hk).2.1.trans_eq' ?_, (h k hk).1.trans_eq' ?_, fun l hl z => ?_⟩⟩
  --> k : ℕ;  hk : k < 4
  --> ⊢ ∑ l ∈ range 4 with cost c (4 * l + k) ≠ 0, rexp (β k l) = ∑ l ∈ range 4 with cost b (4 * k + l) ≠ 0, rexp (β k l)
  iterate 2 exact sum_congr (filter_congr (by simp +contextual [o, hk])) (by simp)
  --> k : ℕ;  hk : k < 4;  l : ℕ;  hl : l < 4;  z : cost b (4 * k + l) ≠ 0
  --> ⊢ unit * ((fun l => slotv (8 * b + 4 + l) i j) l - (fun k => slotv (8 * b + k) i j) k - ↑(cost b (4 * k + l) - 1)) ≤ β k l + α l k
  obtain ⟨f, -, e⟩ := o k hk
  --> f : flipok b (8 * b + k) (8 * c + 4 + k) = 1;  e : ∀ l < 4, cost c (4 * l + k) = cost b (4 * k + l)
  have := (h l hl).2.2 k hk
  --> this : cost c (4 * l + k) ≠ 0 → unit * ((fun l => slotv (8 * c + 4 + l) j i) k - (fun k => slotv (8 * c + k) j i) l - ↑(cost c (4 * l + k) - 1)) ≤ α l k + β k l
  simp only [e l hl, flip f, flip (o l hl).2.1] at this
  --> this : cost b (4 * k + l) ≠ 0 → unit * (4294967296 - slotv (8 * b + k) i j - (4294967296 - slotv (8 * b + 4 + l) i j) - ↑(cost b (4 * k + l) - 1)) ≤ α l k + β k l
  linarith [this z]

variable [Root]

def Arc (u : ℕ) (σ : P2) : Prop := nT ≤ u ∧ u < nF ∧ Live u σ

/-- `a u σ` is the share of an arc in the join at its end. -/
theorem exists_shares (po : posok = 1) (ao : arcsok = 1) (E : Type) : ∃ a : ℕ → P2 → ℝ,
    (∀ c σ (J : Finset ℕ), (∀ j ∈ J, Arc (t0 c + j) σ ∧ con (t0 c + j) = c) →
      ∑ j ∈ J, wt (t0 c + j) ^ (2 : ℝ) * (psi (var (t0 c + j)) (top (t0 c + j) σ) / nexp (a (t0 c + j) σ)) ≤ psi (var c) (top c σ)) ∧
    ∀ u σ (I : Finset (E × ℕ × P2)), Arc u σ → (∀ e ∈ I, Arc e.2.1 e.2.2 ∧ grp e.2.1 = grp u ∧ top e.2.1 e.2.2 = top u σ) →
      Set.InjOn (idx ·.2.1) (I : Set (E × ℕ × P2)) → ∑ e ∈ I, nexp (a e.2.1 e.2.2) ≤ 1 := by
  have ok {u σ} (h : Arc u σ) := ite1.1 ((ite1.1 ao u h.2.1).resolve_left h.1.not_gt)
  --> ok : ∀ {u : ℕ} {σ : P2}, Arc u σ → (grp u / 4 < nB ∧ ∀ i < 2, dm u i = dim (block (grp u / 4) i)) ∧ idx u < 4 ∧ cost (grp u / 4) (4 * idx u + grp u % 4) ≠ 0 ∧ fits (con u) (8 * (grp u / 4) + idx u) = 1 ∧ fits u (8 * (grp u / 4) + 4 + grp u % 4) = 1 ∧ grp (con u) = grp u / 4 ∧ idx (con u) = idx u ∧ ∀ v < nF, v < nT ∨ con v ≠ con u ∨ grp v ≠ grp u ∨ v = u
  have (b σ) (h : ∃ u, Arc u σ ∧ grp u / 4 = b) : Schur b (fun k => eval2 σ (slotv (8 * b + k))) fun l => eval2 σ (slotv (8 * b + 4 + l)) := by
    obtain ⟨u, h, rfl⟩ := h
    --> u : ℕ;  h : Arc u σ
    --> ⊢ Schur (grp u / 4) (fun k => eval2 σ (slotv (8 * (grp u / 4) + k))) fun l => eval2 σ (slotv (8 * (grp u / 4) + 4 + l))
    obtain ⟨lt, d⟩ := (ok h).1
    --> lt : grp u / 4 < nB;  d : ∀ i < 2, dm u i = dim (block (grp u / 4) i)
    exact (h.2.2.mean po 0).schur fun i hi => (h.2.2.mean po 1).schur fun j hj => block_ok R bo lt (d 0 (by simp) ▸ hi) (d 1 (by simp) ▸ hj)
  choose! α β o using this
  --> α β : ℕ → P2 → ℕ → ℕ → ℝ
  --> o : ∀ (b : ℕ) (σ : P2), (∃ u, Arc u σ ∧ grp u / 4 = b) → ∀ k < 4, ∑ l ∈ range 4 with cost b (4 * k + l) ≠ 0, rexp (α b σ k l) ≤ 1 ∧ ∑ l ∈ range 4 with cost b (4 * l + k) ≠ 0, rexp (β b σ k l) ≤ 1 ∧ ∀ l < 4, cost b (4 * k + l) ≠ 0 → unit * ((fun l => eval2 σ (slotv (8 * b + 4 + l))) l - (fun k => eval2 σ (slotv (8 * b + k))) k - ↑(cost b (4 * k + l) - 1)) ≤ α b σ k l + β b σ l k
  have key {ι : Type} {I : Finset ι} {T} {f : ι → ℝ} {g : ℕ → ℝ} (le : ∑ l ∈ T, exp (g l) ≤ 1) (e) (inj : Set.InjOn e I)
      (h : ∀ i ∈ I, e i ∈ T ∧ f i ≤ exp (g (e i))) : ∑ i ∈ I, f i ≤ 1 := by
    grw [← le, ← sum_le_sum_of_subset_of_nonneg (image_subset_iff.2 fun i m => (h i m).1) fun _ _ _ => exp_nonneg _, sum_image inj]
    --> ⊢ ∑ i ∈ I, f i ≤ ∑ x ∈ I, rexp (g (e x))
    exact sum_le_sum fun i m => (h i m).2
  refine ⟨fun u σ => β (grp u / 4) σ (grp u % 4) (idx u), fun c σ J h => ?_, fun u σ I a h inj => ?_⟩ <;> rw [← NNReal.coe_le_coe, NNReal.coe_sum]
  --> c : ℕ;  σ : P2;  J : Finset ℕ;  h : ∀ j ∈ J, Arc (t0 c + j) σ ∧ con (t0 c + j) = c
  --> ⊢ ∑ i ∈ J, ↑(wt (t0 c + i) ^ 2 * (psi (var (t0 c + i)) (top (t0 c + i) σ) / nexp ((fun u σ => β (grp u / 4) σ (grp u % 4) (idx u)) (t0 c + i) σ))) ≤ ↑(psi (var c) (top c σ))
  · obtain rfl | ⟨j, m⟩ := J.eq_empty_or_nonempty
    --> h : ∀ j ∈ ∅, Arc (t0 c + j) σ ∧ con (t0 c + j) = c  ⊢ ∑ i ∈ ∅, … ≤ ↑(psi (var c) (top c σ))
    · simp
    --> j : ℕ;  m : j ∈ J
    obtain ⟨-, lt, -, -, -, eb, ek, -⟩ := ok (h j m).1
    --> lt : idx (t0 c + j) < 4;  eb : grp (con (t0 c + j)) = grp (t0 c + j) / 4
    --> ek : idx (con (t0 c + j)) = idx (t0 c + j)
    rw [(h j m).2] at eb ek
    --> eb : grp c = grp (t0 c + j) / 4;  ek : idx c = idx (t0 c + j)
    obtain ⟨o1, -, o2⟩ := o _ _ ⟨_, (h j m).1, eb.symm⟩ _ (ek.trans_lt lt)
    --> o1 : ∑ l ∈ range 4 with cost (grp c) (4 * idx c + l) ≠ 0, rexp (α (grp c) σ (idx c) l) ≤ 1
    --> o2 : ∀ l < 4, cost (grp c) (4 * idx c + l) ≠ 0 → unit * ((fun l => eval2 σ (slotv (8 * grp c + 4 + l))) l - (fun k => eval2 σ (slotv (8 * grp c + k))) (idx c) - ↑(cost (grp c) (4 * idx c + l) - 1)) ≤ α (grp c) σ (idx c) l + β (grp c) σ l (idx c)
    rw [← div_le_one (by exact exp_pos _), sum_div]
    --> ⊢ ∑ i ∈ J, … / ↑(psi (var c) (top c σ)) ≤ 1
    refine key o1 (fun j => grp (t0 c + j) % 4) (fun j m j' m' e => ?_) fun j m => ?_ <;> obtain ⟨a, ec⟩ := h j m <;>
      obtain ⟨-, -, z, f0, f1, eb, ek, inj⟩ := ok a <;> rw [ec] at f0 eb ek inj
    --> m✝ : j✝ ∈ J;  lt : idx (t0 c + j✝) < 4;  eb✝ : grp c = grp (t0 c + j✝) / 4
    --> ek✝ : idx c = idx (t0 c + j✝);  m : j ∈ ↑J;  j' : ℕ;  m' : j' ∈ ↑J
    --> e : (fun j => grp (t0 c + j) % 4) j = (fun j => grp (t0 c + j) % 4) j';  a : Arc (t0 c + j) σ
    --> ec : con (t0 c + j) = c;  z : cost (grp (t0 c + j) / 4) (4 * idx (t0 c + j) + grp (t0 c + j) % 4) ≠ 0
    --> f0 : fits c (8 * (grp (t0 c + j) / 4) + idx (t0 c + j)) = 1
    --> f1 : fits (t0 c + j) (8 * (grp (t0 c + j) / 4) + 4 + grp (t0 c + j) % 4) = 1
    --> inj : ∀ v < nF, v < nT ∨ con v ≠ c ∨ grp v ≠ grp (t0 c + j) ∨ v = t0 c + j  ⊢ j = j'
    · obtain ⟨a, ec⟩ := h j' m'
      --> a : Arc (t0 c + j') σ;  ec : con (t0 c + j') = c
      have := ec ▸ (ok a).2.2.2.2.2.1
      --> this : grp c = grp (t0 c + j') / 4
      have := (inj _ a.2.1).resolve_left a.1.not_gt
      --> this : con (t0 c + j') ≠ c ∨ grp (t0 c + j') ≠ grp (t0 c + j) ∨ t0 c + j' = t0 c + j
      dsimp at e; /-> e : grp (t0 c + j) % 4 = grp (t0 c + j') % 4 -/ omega
    --> m✝ : j✝ ∈ J;  lt : idx (t0 c + j✝) < 4;  eb✝ : grp c = grp (t0 c + j✝) / 4
    --> ek✝ : idx c = idx (t0 c + j✝);  a : Arc (t0 c + j) σ;  ec : con (t0 c + j) = c
    --> z : cost (grp (t0 c + j) / 4) (4 * idx (t0 c + j) + grp (t0 c + j) % 4) ≠ 0
    --> f0 : fits c (8 * (grp (t0 c + j) / 4) + idx (t0 c + j)) = 1
    --> f1 : fits (t0 c + j) (8 * (grp (t0 c + j) / 4) + 4 + grp (t0 c + j) % 4) = 1
    --> inj : ∀ v < nF, v < nT ∨ con v ≠ c ∨ grp v ≠ grp (t0 c + j) ∨ v = t0 c + j
    --> ⊢ grp (t0 c + j) % 4 ∈ {l ∈ range 4 | cost (grp c) (4 * idx c + l) ≠ 0} ∧ ↑(wt (t0 c + j) ^ 2 * (psi (var (t0 c + j)) (top (t0 c + j) σ) / nexp (… (t0 c + j) σ))) / ↑(psi (var c) (top c σ)) ≤ rexp (α (grp c) σ (idx c) (grp (t0 c + j) % 4))
    generalize t0 c + j = u at *
    --> u : ℕ;  a : Arc u σ;  ec : con u = c;  z : cost (grp u / 4) (4 * idx u + grp u % 4) ≠ 0
    --> f0 : fits c (8 * (grp u / 4) + idx u) = 1;  f1 : fits u (8 * (grp u / 4) + 4 + grp u % 4) = 1
    --> eb : grp c = grp u / 4;  ek : idx c = idx u
    --> inj : ∀ v < nF, v < nT ∨ con v ≠ c ∨ grp v ≠ grp u ∨ v = u
    --> ⊢ grp u % 4 ∈ … ∧ ↑(wt u ^ 2 * (psi (var u) (top u σ) / nexp (… u σ))) / ↑(psi (var c) (top c σ)) ≤ rexp (α (grp c) σ (idx c) (grp u % 4))
    have l := (grp u).mod_lt four_pos
    --> l : grp u % 4 < 4
    have w := (R.2.2.2 u a.2.1).resolve_left a.1.not_gt
    --> w : ↑(cost (grp u / 4) (4 * idx u + grp u % 4) - 1) * unit / 2 ≤ ↑(tp u) * log (2 + fuzz) - ↑(xp u) * lx
    rw [eb, ek] at o2 ⊢
    --> o2 : ∀ l < 4, cost (grp u / 4) (4 * idx u + l) ≠ 0 → unit * ((fun l => eval2 σ (slotv (8 * (grp u / 4) + 4 + l))) l - (fun k => eval2 σ (slotv (8 * (grp u / 4) + k))) (idx u) - ↑(cost (grp u / 4) (4 * idx u + l) - 1)) ≤ α (grp u / 4) σ (idx u) l + β (grp u / 4) σ l (idx u)
    --> ⊢ grp u % 4 ∈ {l ∈ range 4 | cost (grp u / 4) (4 * idx u + l) ≠ 0} ∧ … ≤ rexp (α (grp u / 4) σ (idx u) (grp u % 4))
    have e : (wt u : ℝ) = exp (xp u * lx - tp u * log 2) := by simp [wt, ex, exp_sub, exp_nat_mul, exp_log]
    simp [fuzz, l, z, e, psi, ← exp_nat_mul, ← exp_add, ← exp_sub, fits_ok (σ := σ) f0, fits_ok (σ := σ) f1, a.2.2.pot po] at w ⊢
    --> w : ↑(cost (grp u / 4) (4 * idx u + grp u % 4) - 1) * unit / 2 ≤ ↑(tp u) * log 2 - ↑(xp u) * lx
    --> ⊢ 2 * (↑(xp u) * lx - ↑(tp u) * log 2) + (unit * (eval2 σ (slotv (8 * (grp u / 4) + 4 + grp u % 4)) + (offset (σ 0) - offset (σ 1))) - β (grp u / 4) σ (grp u % 4) (idx u)) ≤ α (grp u / 4) σ (idx u) (grp u % 4) + unit * (eval2 σ (slotv (8 * (grp u / 4) + idx u)) + (offset (σ 0) - offset (σ 1)))
    linarith [o2 _ l z]
  --> u : ℕ;  σ : P2;  I : Finset (E × ℕ × P2);  a : Arc u σ
  --> h : ∀ e ∈ I, Arc e.2.1 e.2.2 ∧ grp e.2.1 = grp u ∧ top e.2.1 e.2.2 = top u σ
  --> inj : Set.InjOn (fun x => idx x.2.1) ↑I
  --> ⊢ ∑ i ∈ I, ↑(nexp ((fun u σ => β (grp u / 4) σ (grp u % 4) (idx u)) i.2.1 i.2.2)) ≤ ↑1
  refine key (o _ _ ⟨u, a, rfl⟩ _ ((grp u).mod_lt four_pos)).2.1 _ inj fun e m => ?_
  --> e : E × ℕ × P2;  m : e ∈ I
  --> ⊢ idx e.2.1 ∈ {l ∈ range 4 | cost (grp u / 4) (4 * l + grp u % 4) ≠ 0} ∧ ↑(nexp (… e.2.1 e.2.2)) ≤ rexp (β (grp u / 4) σ (grp u % 4) (idx e.2.1))
  obtain ⟨b, g, t⟩ := h e m
  --> b : Arc e.2.1 e.2.2;  g : grp e.2.1 = grp u;  t : top e.2.1 e.2.2 = top u σ
  obtain ⟨-, lt, z, -, f, -⟩ := ok b
  --> lt : idx e.2.1 < 4;  z : cost (grp e.2.1 / 4) (4 * idx e.2.1 + grp e.2.1 % 4) ≠ 0
  --> f : fits e.2.1 (8 * (grp e.2.1 / 4) + 4 + grp e.2.1 % 4) = 1
  rw [(fits_ok (ok a).2.2.2.2.1).2, ← g, ← (fits_ok f).2] at t
  --> t : top e.2.1 e.2.2 = top e.2.1 σ
  simp [← g, lt, z, show e.2.2 = σ from funext fun i => by simpa [top] using congrFun t i]

end
end Up

end

section -- Two.Flow


/-! The two-sided test. If `y s` is the weight of the paths from the start to `s`, then `y s ^ p * Ψ s` is a flow that can only leak. -/

namespace Up
open NNReal Finset

theorem flow {S E : Type} [DecidableEq S] (r : S → S → Prop) (wf : WellFounded r) (src dst : E → S) (ok : S → Prop) (A : E → Prop)
    (V Ψ : S → ℝ≥0) (w Φ : E → ℝ≥0) (T : Finset S) {p : ℝ} {c B : ℝ≥0} {s0 : S} (hp : 1 ≤ p) (hB : 1 ≤ B) (h0 : ok s0)
    (step : ∀ s, ok s → ∃ J : Finset E, (∀ e ∈ J, (A e ∧ ok (dst e)) ∧ src e = s ∧ r (dst e) s) ∧
      V s ≤ ∑ e ∈ J, w e * V (dst e) + (if s ∈ T then c else 0) ∧ ∑ e ∈ J, w e ^ p * Φ e ≤ Ψ s)
    (join : ∀ s, ok s → ∀ (I : Finset E) (z : E → ℝ≥0), (∀ e ∈ I, A e ∧ dst e = s) →
      (∑ e ∈ I, z e) ^ p * Ψ s ≤ ∑ e ∈ I, z e ^ p * Φ e)
    (fin : ∀ s ∈ T, ok s → Ψ s0 < B * Ψ s) : V s0 ≤ #T * (B * c) := by
  have : IsWellFounded S r := ⟨wf⟩
  obtain ⟨_, _, ext⟩ : ∃ _ : LinearOrder S, WellFoundedLT S ∧ ∀ s t, r s t → s < t :=
    ⟨IsWellFounded.wellOrderExtension r, IsWellFounded.wellOrderExtension.isWellFounded_lt r,
      fun _ _ h => Prod.Lex.left _ _ (IsWellFounded.rank_lt_of_rel h)⟩
  --> w✝ : LinearOrder S;  left✝ : WellFoundedLT S;  ext : ∀ (s t : S), r s t → s < t
  classical
  suffices ∀ s y (I : Finset E) (z : E → ℝ≥0), ok s → (∀ e ∈ I, (A e ∧ ok (dst e)) ∧ dst e < s ∧ s < src e) →
      y ^ p * Ψ s + ∑ e ∈ I, z e ^ p * Φ e ≤ Ψ s0 → y * V s + ∑ e ∈ I, z e * V (dst e) ≤ ∑ t ∈ T, if t ≤ s then B * c else 0 by
    --> this : ∀ (s : S) (y : ℝ≥0) (I : Finset E) (z : E → ℝ≥0), ok s → (∀ e ∈ I, (A e ∧ ok (dst e)) ∧ dst e < s ∧ s < src e) → y ^ p * Ψ s + ∑ e ∈ I, z e ^ p * Φ e ≤ Ψ s0 → y * V s + ∑ e ∈ I, z e * V (dst e) ≤ ∑ t ∈ T, if t ≤ s then B * c else 0
    replace := this s0 1 ∅ 0 h0 (by simp) (by simp)
    --> this : 1 * V s0 + ∑ e ∈ ∅, 0 e * V (dst e) ≤ ∑ t ∈ T, if t ≤ s0 then B * c else 0
    grw [← sum_filter, filter_subset] at this
    --> this : 1 * V s0 + ∑ e ∈ ∅, 0 e * V (dst e) ≤ ∑ a ∈ T, B * c
    simpa
  intro s
  --> s : S  ⊢ ∀ (y : ℝ≥0) (I : Finset E) (z : E → ℝ≥0), …
  induction s using WellFoundedLT.induction with | _ s ih
  --> ih : ∀ y < s, ∀ (y_1 : ℝ≥0) (I : Finset E) (z : E → ℝ≥0), ok y → (∀ e ∈ I, (A e ∧ ok (dst e)) ∧ dst e < y ∧ y < src e) → y_1 ^ p * Ψ y + ∑ e ∈ I, z e ^ p * Φ e ≤ Ψ s0 → y_1 * V y + ∑ e ∈ I, z e * V (dst e) ≤ ∑ t ∈ T, if t ≤ y then B * c else 0
  have key (I : Finset E) (z : E → ℝ≥0) (h : ∀ e ∈ I, (A e ∧ ok (dst e)) ∧ dst e < s ∧ s ≤ src e)
      (le : ∑ e ∈ I, z e ^ p * Φ e ≤ Ψ s0) : ∑ e ∈ I, z e * V (dst e) ≤ ∑ t ∈ T, if t < s then B * c else 0 := by
    obtain rfl | ne := I.eq_empty_or_nonempty
    --> h : ∀ e ∈ ∅, (A e ∧ ok (dst e)) ∧ dst e < s ∧ s ≤ src e;  le : ∑ e ∈ ∅, z e ^ p * Φ e ≤ Ψ s0
    --> ⊢ ∑ e ∈ ∅, z e * V (dst e) ≤ ∑ t ∈ T, if t < s then B * c else 0
    · simp
    --> ne : I.Nonempty
    obtain ⟨m, hm, mx⟩ := I.exists_max_image dst ne
    --> m : E;  hm : m ∈ I;  mx : ∀ x' ∈ I, dst x' ≤ dst m
    obtain ⟨⟨-, o⟩, lt, -⟩ := h m hm
    --> o : ok (dst m);  lt : dst m < s
    rw [← I.sum_filter_add_sum_filter_not (dst · = dst m)] at le ⊢
    --> le : ∑ x ∈ I with dst x = dst m, z x ^ p * Φ x + ∑ x ∈ I with ¬dst x = dst m, z x ^ p * Φ x ≤ Ψ s0
    --> ⊢ ∑ x ∈ I with dst x = dst m, z x * V (dst x) + ∑ x ∈ I with ¬dst x = dst m, z x * V (dst x) ≤ ∑ t ∈ T, if t < s then B * c else 0
    grw [← join _ o _ _ (by simp +contextual [h])] at le
    --> le : (∑ e ∈ I with dst e = dst m, z e) ^ p * Ψ (dst m) + ∑ x ∈ I with ¬dst x = dst m, z x ^ p * Φ x ≤ Ψ s0
    rw [sum_congr rfl fun e he => by rw [(mem_filter.1 he).2], ← sum_mul]
    --> ⊢ (∑ i ∈ I with dst i = dst m, z i) * V (dst m) + … ≤ ∑ t ∈ T, if t < s then B * c else 0
    refine (ih _ lt _ _ _ o (fun e he => ?_) le).trans ?_
    --> e : E;  he : e ∈ {x ∈ I | ¬dst x = dst m}  ⊢ (A e ∧ ok (dst e)) ∧ dst e < dst m ∧ dst m < src e
    · obtain ⟨a, b⟩ := mem_filter.1 he
      --> a : e ∈ I;  b : ¬dst e = dst m
      exact ⟨(h e a).1, (mx e a).lt_of_ne b, lt.trans_le (h e a).2.2⟩
    --> ⊢ (∑ t ∈ T, if t ≤ dst m then B * c else 0) ≤ ∑ t ∈ T, if t < s then B * c else 0
    · exact sum_le_sum fun t _ => by split; rw [if_pos (lt.trans_le' ‹_›)]; /-> t : S;  x✝ : t ∈ T;  h✝ : ¬t ≤ dst m  ⊢ 0 ≤ if t < s then B * c else 0 -/ simp
  intro y I z o h le
  --> y : ℝ≥0;  I : Finset E;  z : E → ℝ≥0;  o : ok s
  --> h : ∀ e ∈ I, (A e ∧ ok (dst e)) ∧ dst e < s ∧ s < src e
  --> le : y ^ p * Ψ s + ∑ e ∈ I, z e ^ p * Φ e ≤ Ψ s0
  obtain ⟨J, a, b, e⟩ := step s o
  --> J : Finset E;  a : ∀ e ∈ J, (A e ∧ ok (dst e)) ∧ src e = s ∧ r (dst e) s
  --> b : V s ≤ ∑ e ∈ J, w e * V (dst e) + if s ∈ T then c else 0;  e : ∑ e ∈ J, w e ^ p * Φ e ≤ Ψ s
  have n (e) (he : e ∈ I) : e ∉ J := fun m => (h e he).2.2.ne' (a e m).2.1
  have k := key (J ∪ I) (fun e => if e ∈ J then y * w e else z e) (forall_mem_union.2
    ⟨fun e m => ⟨(a e m).1, ext _ _ (a e m).2.2, (a e m).2.1.ge⟩, fun e m => (h e m).imp_right (.imp_right le_of_lt)⟩)
  --> k : ∑ e ∈ J ∪ I, (if e ∈ J then y * w e else z e) ^ p * Φ e ≤ Ψ s0 → ∑ e ∈ J ∪ I, (if e ∈ J then y * w e else z e) * V (dst e) ≤ ∑ t ∈ T, if t < s then B * c else 0
  simp +contextual only [sum_union (disjoint_right.2 n), n, if_true, if_false, mul_rpow, mul_assoc, ← mul_sum] at k
  --> k : y ^ p * ∑ i ∈ J, w i ^ p * Φ i + ∑ x ∈ I, z x ^ p * Φ x ≤ Ψ s0 → y * ∑ i ∈ J, w i * V (dst i) + ∑ x ∈ I, z x * V (dst x) ≤ ∑ t ∈ T, if t < s then B * c else 0
  grw [b, mul_add, add_right_comm, k (by grw [e, le])]
  --> ⊢ ((∑ t ∈ T, if t < s then B * c else 0) + y * if s ∈ T then c else 0) ≤ ∑ t ∈ T, if t ≤ s then B * c else 0
  have : y * (if s ∈ T then c else 0) ≤ ∑ t ∈ T, if t = s then B * c else 0 := by
    rw [sum_ite_eq']
    --> ⊢ (y * if s ∈ T then c else 0) ≤ if s ∈ T then B * c else 0
    split_ifs with m
    swap; /-> m : s ∉ T  ⊢ y * 0 ≤ 0 -/ simp
    --> m : s ∈ T  ⊢ y * c ≤ B * c
    gcongr
    --> ⊢ y ≤ B
    by_contra! lt
    --> lt : B < y  ⊢ False
    refine (fin s m o).not_ge ?_
    --> ⊢ B * Ψ s ≤ Ψ s0
    grw [← le, ← le_self_add, ← rpow_le_rpow_of_exponent_le (hB.trans lt.le) hp, lt, rpow_one]
  grw [this, ← sum_add_distrib]
  --> ⊢ ∑ x ∈ T, ((if x < s then B * c else 0) + if x = s then B * c else 0) ≤ ∑ t ∈ T, if t ≤ s then B * c else 0
  exact sum_le_sum fun t _ => by split_ifs <;> first | (exfalso; order) | simp

theorem holder {E : Type} {p : ℝ} (hp : 1 < p) (I : Finset E) (z a D : E → ℝ≥0) {C : ℝ≥0} (ha : ∑ e ∈ I, a e ≤ 1)
    (h : ∀ e ∈ I, C ≤ a e ^ (p - 1) * D e) : (∑ e ∈ I, z e) ^ p * C ≤ ∑ e ∈ I, z e ^ p * D e := by
  obtain rfl | C0 := eq_or_ne C 0
  --> h : ∀ e ∈ I, 0 ≤ a e ^ (p - 1) * D e  ⊢ (∑ e ∈ I, z e) ^ p * 0 ≤ ∑ e ∈ I, z e ^ p * D e
  · simp
  --> C0 : C ≠ 0
  have n (e) (he : e ∈ I) : a e ≠ 0 := fun k => by simpa [k, (sub_pos.2 hp).ne', C0] using h e he
  have k := inner_le_weight_mul_Lp I hp.le a fun e => z e / a e
  --> k : ∑ i ∈ I, a i * (z i / a i) ≤ (∑ i ∈ I, a i) ^ (1 - p⁻¹) * (∑ i ∈ I, a i * (z i / a i) ^ p) ^ p⁻¹
  grw [rpow_le_one ha (sub_nonneg.2 (inv_le_one_of_one_le₀ hp.le)), one_mul, le_rpow_inv_iff (by linarith),
    sum_congr rfl fun e he => mul_div_cancel₀ _ (n e he)] at k
  --> k : I.sum z ^ p ≤ ∑ i ∈ I, a i * (z i / a i) ^ p
  grw [k, sum_mul]
  --> ⊢ ∑ i ∈ I, a i * (z i / a i) ^ p * C ≤ ∑ e ∈ I, z e ^ p * D e
  refine sum_le_sum fun e he => ?_
  --> e : E;  he : e ∈ I  ⊢ a e * (z e / a e) ^ p * C ≤ z e ^ p * D e
  grw [h e he, div_rpow, rpow_sub_one (n e he)]
  --> ⊢ a e * (z e ^ p / a e ^ p) * (a e ^ p / a e * D e) ≤ z e ^ p * D e
  have := (n e he).pos
  --> this : 0 < a e
  exact le_of_eq (by field_simp)

end Up

end

section -- Two.Wall


/-! Many copies of the square fit between the front `e1^n e2^(n+1)` and its chord. -/

namespace Up
noncomputable section
open Problem Classical
variable [Dir]

theorem count_pow_le {ι} [Fintype ι] (o : ι → V) (L : ℕ) (B : Box) (F : Front) (hF : B.P + tot F = B.Q)
    (sep : ∀ i j, |(o i).1 - (o j).1| < L → |(o i).2 - (o j).2| < L → i = j)
    (hU : ∀ i (a b : square L), Prim a b → (o i + a, o i + b) ∈ B.U ∧ o i + a ≠ B.P) (hP : (B.P, B.Q) ∈ B.U)
    (top : ∀ s t, (s, t) ∈ B.U → Le s t B.P B.Q) (fits : ∀ G ⊆ B.U, Fits G B.P F) :
    count L ^ Fintype.card ι ≤ (B.S F).card := by
  let φ (G : ι → {G : SimpleGraph (square L) // Plane G}) : Gr :=
    B.U.filter fun g => g = (B.P, B.Q) ∨ ∃ i a b, (G i).1.Adj a b ∧ g = (o i + a, o i + b)
  have tr {o x} {a b : square L} (h : x ∈ line (o + a) (o + b)) :
      x - point o ∈ line a b ∧ x - point o ∈ Set.Ico (0 : ℝ) L ×ˢ Set.Ico (0 : ℝ) L := by
    have : x - point o ∈ line a b := (mem_openSegment_translate ℝ (point o)).1 (by simpa [line, point] using h)
    have m (a : square L) : point a ∈ Set.Ico (0 : ℝ) L ×ˢ Set.Ico (0 : ℝ) L := by
      have := Finset.mem_product.1 a.2
      --> this : (↑a).1 ∈ Finset.Ico 0 ↑L ∧ (↑a).2 ∈ Finset.Ico 0 ↑L
      simp [point] at this ⊢; /-> this : (0 ≤ (↑a).1 ∧ (↑a).1 < ↑L) ∧ 0 ≤ (↑a).2 ∧ (↑a).2 < ↑L  ⊢ (0 ≤ (↑a).1 ∧ ↑(↑a).1 < ↑L) ∧ 0 ≤ (↑a).2 ∧ ↑(↑a).2 < ↑L -/ exact_mod_cast this
    exact ⟨this, ((convex_Ico _ _).prod (convex_Ico _ _)).openSegment_subset (m a) (m b) this⟩
  have good (G) : φ G ∈ B.S F := by
    refine Box.mem_S.2 ⟨Finset.filter_subset _ _, Finset.mem_filter.2 ⟨hP, .inl rfl⟩, ?_, hF, fits _ (Finset.filter_subset _ _)⟩
    --> ⊢ ∀ (p q s t : V), (p, q) ∈ φ G → (s, t) ∈ φ G → Le p q s t ∨ Le s t p q
    simp only [φ, Finset.mem_filter]
    --> ⊢ ∀ (p q s t : V), (p, q) ∈ B.U ∧ ((p, q) = (B.P, B.Q) ∨ ∃ i a b, (↑(G i)).Adj a b ∧ (p, q) = (o i + ↑a, o i + ↑b)) → (s, t) ∈ B.U ∧ ((s, t) = (B.P, B.Q) ∨ ∃ i a b, (↑(G i)).Adj a b ∧ (s, t) = (o i + ↑a, o i + ↑b)) → Le p q s t ∨ Le s t p q
    rintro p q s t ⟨m1, e1 | ⟨i, a, b, ab, e1⟩⟩ ⟨m2, e2⟩ <;> cases e1
    --> s t : V;  m2 : (s, t) ∈ B.U
    --> e2 : (s, t) = (B.P, B.Q) ∨ ∃ i a b, (↑(G i)).Adj a b ∧ (s, t) = (o i + ↑a, o i + ↑b)
    --> m1 : (B.P, B.Q) ∈ B.U  ⊢ Le B.P B.Q s t ∨ Le s t B.P B.Q
    · exact .inr (top _ _ m2)
    --> s t : V;  i : ι;  a b : ↥(square L);  ab : (↑(G i)).Adj a b;  m2 : (s, t) ∈ B.U
    --> e2 : (s, t) = (B.P, B.Q) ∨ ∃ i a b, (↑(G i)).Adj a b ∧ (s, t) = (o i + ↑a, o i + ↑b)
    --> m1 : (o i + ↑a, o i + ↑b) ∈ B.U  ⊢ Le (o i + ↑a) (o i + ↑b) s t ∨ Le s t (o i + ↑a) (o i + ↑b)
    rcases e2 with e2 | ⟨j, c, d, cd, e2⟩ <;> cases e2
    --> m2 : (B.P, B.Q) ∈ B.U  ⊢ Le (o i + ↑a) (o i + ↑b) B.P B.Q ∨ Le B.P B.Q (o i + ↑a) (o i + ↑b)
    · exact .inl (top _ _ m1)
    --> j : ι;  c d : ↥(square L);  cd : (↑(G j)).Adj c d;  m2 : (o j + ↑c, o j + ↑d) ∈ B.U
    --> ⊢ Le (o i + ↑a) (o i + ↑b) (o j + ↑c) (o j + ↑d) ∨ Le (o j + ↑c) (o j + ↑d) (o i + ↑a) (o i + ↑b)
    by_contra n
    --> n : ¬(Le (o i + ↑a) (o i + ↑b) (o j + ↑c) (o j + ↑d) ∨ Le (o j + ↑c) (o j + ↑d) (o i + ↑a) (o i + ↑b))
    --> ⊢ False
    refine n (le_total_of_disjoint (Set.disjoint_left.2 fun x h1 h2 => ?_))
    --> x : ℝ × ℝ;  h1 : x ∈ line (o i + ↑a) (o i + ↑b);  h2 : x ∈ line (o j + ↑c) (o j + ↑d)
    obtain ⟨h1, ⟨_, _⟩, _, _⟩ := tr h1
    --> h1 : x - point (o i) ∈ line ↑a ↑b;  left✝¹ : 0 ≤ (x - point (o i)).1
    --> right✝¹ : (x - point (o i)).1 < ↑L;  left✝ : 0 ≤ (x - point (o i)).2
    --> right✝ : (x - point (o i)).2 < ↑L
    obtain ⟨h2, ⟨_, _⟩, _, _⟩ := tr h2
    --> h2 : x - point (o j) ∈ line ↑c ↑d;  left✝¹ : 0 ≤ (x - point (o j)).1
    --> right✝¹ : (x - point (o j)).1 < ↑L;  left✝ : 0 ≤ (x - point (o j)).2
    --> right✝ : (x - point (o j)).2 < ↑L
    obtain rfl : i = j := by apply sep <;> dsimp [point] at * <;> rw [abs_lt] <;> rify <;> constructor <;> linarith
    refine Set.disjoint_left.1 (((G i).2 a b ab).2 c d cd fun e => ?_) h1 h2
    --> e : s(a, b) = s(c, d)
    rcases Sym2.eq_iff.1 e with ⟨rfl, rfl⟩ | ⟨rfl, rfl⟩
    --> cd : (↑(G i)).Adj a b;  m2 : (o i + ↑a, o i + ↑b) ∈ B.U
    --> n : ¬(Le (o i + ↑a) (o i + ↑b) (o i + ↑a) (o i + ↑b) ∨ Le (o i + ↑a) (o i + ↑b) (o i + ↑a) (o i + ↑b))
    --> h2 : x - point (o i) ∈ line ↑a ↑b;  e : s(a, b) = s(a, b)
    · exact n (.inl fun _ _ _ _ _ => le_rfl)
    --> cd : (↑(G i)).Adj b a;  m2 : (o i + ↑b, o i + ↑a) ∈ B.U
    --> n : ¬(Le (o i + ↑a) (o i + ↑b) (o i + ↑b) (o i + ↑a) ∨ Le (o i + ↑b) (o i + ↑a) (o i + ↑a) (o i + ↑b))
    --> h2✝ : x ∈ line (o i + ↑b) (o i + ↑a);  h2 : x - point (o i) ∈ line ↑b ↑a;  e : s(a, b) = s(b, a)
    · exact (B.prim _ _ m1).1.asymm (B.prim _ _ m2).1
  have inj {G G'} (i) (e : φ G = φ G') : (G i).1 ≤ (G' i).1 := by
    suffices ∀ a b, (G i).1.Adj a b → X a.1 < X b.1 → (G' i).1.Adj a b from fun a b ab =>
      (lt_or_gt_of_ne fun k => ab.ne (Subtype.ext (X_inj k))).elim (this a b ab) fun h => (this b a ab.symm h).symm
    intro a b ab lt
    --> a b : ↥(square L);  ab : (↑(G i)).Adj a b;  lt : X ↑a < X ↑b
    have h := hU i a b (prim_of_line lt ((G i).2 a b ab).1)
    --> h : (o i + ↑a, o i + ↑b) ∈ B.U ∧ o i + ↑a ≠ B.P
    have : _ ∈ φ G := Finset.mem_filter.2 ⟨h.1, .inr ⟨i, a, b, ab, rfl⟩⟩
    --> this : (o i + ↑a, o i + ↑b) ∈ φ G
    obtain ⟨-, k | ⟨j, c, d, cd, k⟩⟩ := Finset.mem_filter.1 (e ▸ this) <;> rw [Prod.mk.injEq] at k
    --> k : o i + ↑a = B.P ∧ o i + ↑b = B.Q
    · exact (h.2 k.1).elim
    --> j : ι;  c d : ↥(square L);  cd : (↑(G' j)).Adj c d;  k : o i + ↑a = o j + ↑c ∧ o i + ↑b = o j + ↑d
    obtain rfl : i = j := by
      have ha := Finset.mem_product.1 a.2
      --> ha : (↑a).1 ∈ Finset.Ico 0 ↑L ∧ (↑a).2 ∈ Finset.Ico 0 ↑L
      have hc := Finset.mem_product.1 c.2
      --> hc : (↑c).1 ∈ Finset.Ico 0 ↑L ∧ (↑c).2 ∈ Finset.Ico 0 ↑L
      simp [Prod.ext_iff] at ha hc k
      --> ha : (0 ≤ (↑a).1 ∧ (↑a).1 < ↑L) ∧ 0 ≤ (↑a).2 ∧ (↑a).2 < ↑L
      --> hc : (0 ≤ (↑c).1 ∧ (↑c).1 < ↑L) ∧ 0 ≤ (↑c).2 ∧ (↑c).2 < ↑L
      --> k : ((o i).1 + (↑a).1 = (o j).1 + (↑c).1 ∧ (o i).2 + (↑a).2 = (o j).2 + (↑c).2) ∧ (o i).1 + (↑b).1 = (o j).1 + (↑d).1 ∧ (o i).2 + (↑b).2 = (o j).2 + (↑d).2
      apply sep <;> rw [abs_lt] <;> omega
    simp at k; /-> k : a = c ∧ b = d -/ rwa [k.1, k.2]
  rw [← Nat.card_eq_finsetCard, count, ← Nat.card_eq_fintype_card (α := ι), ← Nat.card_fun]
  --> ⊢ Nat.card (ι → { G // Plane G }) ≤ Nat.card ↥(B.S F)
  refine Nat.card_le_card_of_injective (fun G => ⟨φ G, good G⟩) fun G G' e => funext fun i => Subtype.ext ?_
  --> G G' : ι → { G // Plane G };  e : (fun G => ⟨φ G, ⋯⟩) G = (fun G => ⟨φ G, ⋯⟩) G';  i : ι
  --> ⊢ ↑(G i) = ↑(G' i)
  have e := congrArg Subtype.val e
  --> e : ↑((fun G => ⟨φ G, ⋯⟩) G) = ↑((fun G => ⟨φ G, ⋯⟩) G')
  exact (inj i e).antisymm (inj i e.symm)

def wall (n : ℕ) : List V := .replicate n (1, 0) ++ .replicate (n + 1) (0, 1)

omit [Dir] in
@[simp] theorem tot_rep (n v c) : tot (.replicate n (v, c)) = (n * v.1, n * v.2) ∧ area (.replicate n (v, c)) = 0 := by
  induction n <;> simp [*, List.replicate_succ, det, Prod.ext_iff]; /-> a✝ : tot (List.replicate n✝ (v, c)) = (↑n✝ * v.1, ↑n✝ * v.2) ∧ area (List.replicate n✝ (v, c)) = 0  ⊢ (v.1 + ↑n✝ * v.1 = (↑n✝ + 1) * v.1 ∧ v.2 + ↑n✝ * v.2 = (↑n✝ + 1) * v.2) ∧ v.1 * (↑n✝ * v.2) - v.2 * (↑n✝ * v.1) = 0 -/ refine ⟨⟨?_, ?_⟩, ?_⟩ <;> ring

theorem fits_rep {G} {p v : V} (n) (h : ∀ i : ℕ, i < n → Ok G (p + ((i * v.1, i * v.2) : V)) (p + ((i * v.1, i * v.2) : V) + v) .A) :
    Fits G p (.replicate n (v, .A)) := by
  induction n with | zero => trivial | succ n ih
  --> ih : (∀ i < n, Ok G (p + (↑i * v.1, ↑i * v.2)) (p + (↑i * v.1, ↑i * v.2) + v) Lab.A) → Fits G p (List.replicate n (v, Lab.A))
  --> h : ∀ i < n + 1, Ok G (p + (↑i * v.1, ↑i * v.2)) (p + (↑i * v.1, ↑i * v.2) + v) Lab.A
  --> ⊢ Fits G p (List.replicate (n + 1) (v, Lab.A))
  rw [List.replicate_succ', fits_append]
  --> ⊢ Fits G p (List.replicate n (v, Lab.A)) ∧ Fits G (p + tot (List.replicate n (v, Lab.A))) [(v, Lab.A)]
  exact ⟨ih fun i lt => h i (by omega), by simpa using h n, trivial⟩

theorem wall_box (h0 : 0 < Dir.θ) {L k n : ℕ} (hn : k * L = n) (pos : 0 < n) : ∃ B : Box, B.Q - B.P = ((n, n + 1) : V) ∧
    count L ^ (∑ i ∈ .range k, i) ≤ (B.S ((wall n).map (·, .A))).card := by
  let Q : V := (n, n + 1)
  have mono {u w : V} (a : u.1 ≤ w.1) (b : u.2 ≤ w.2) : X u ≤ X w := by unfold X; /-> ⊢ ↑u.1 + Dir.θ * ↑u.2 ≤ ↑w.1 + Dir.θ * ↑w.2 -/ gcongr
  have x : X 0 < X Q := by simp [X, Q]; /-> ⊢ 0 < ↑n + Dir.θ * (↑n + 1) -/ positivity
  let T (w : V) := 0 < w.2 ∧ w.2 ≤ w.1 ∧ w.1 < n
  have sq {w} (m : T w) : X 0 ≤ X w ∧ X w ≤ X Q ∧ H 0 Q w < 0 := by
    obtain ⟨a, b, c⟩ := m
    --> a : 0 < w.2;  b : w.2 ≤ w.1;  c : w.1 < ↑n
    exact ⟨mono (a.le.trans b) a.le, mono c.le (by simp [Q]; omega), not_le.1 (mt (H_sign x).1.1 (by simp [det, Q]; /-> ⊢ ↑n * w.2 < (↑n + 1) * w.1 -/ nlinarith))⟩
  obtain ⟨U, hU⟩ : ∃ U : Gr, ∀ s t, (s, t) ∈ U ↔ (s, t) = (0, Q) ∨ T s ∧ T t ∧ Prim s t :=
    ⟨insert (0, Q) ((square n ×ˢ square n).filter fun g => T g.1 ∧ T g.2 ∧ Prim g.1 g.2), fun s t => by
      --> s t : V
      --> ⊢ (s, t) ∈ insert (0, Q) ({g ∈ square n ×ˢ square n | T g.1 ∧ T g.2 ∧ Prim g.1 g.2}) ↔ (s, t) = (0, Q) ∨ T s ∧ T t ∧ Prim s t
      rw [Finset.mem_insert, Finset.mem_filter, and_iff_right_of_imp]; simp [T, square]; /-> ⊢ 0 < s.2 → s.2 ≤ s.1 → s.1 < ↑n → 0 < t.2 → t.2 ≤ t.1 → t.1 < ↑n → Prim s t → ((0 ≤ s.1 ∧ s.1 < ↑n) ∧ 0 ≤ s.2 ∧ s.2 < ↑n) ∧ (0 ≤ t.1 ∧ t.1 < ↑n) ∧ 0 ≤ t.2 ∧ t.2 < ↑n -/ omega⟩
  have ind {P : V → V → Prop} (a : P 0 Q) (b : ∀ s t, Prim s t → T s → T t → P s t) (s t) (m : (s, t) ∈ U) : P s t := by
    obtain e | ⟨m1, m2, p⟩ := (hU s t).1 m
    --> e : (s, t) = (0, Q)
    · cases e; /-> m : (0, Q) ∈ U  ⊢ P 0 Q -/ exact a
    --> m1 : T s;  m2 : T t;  p : Prim s t
    · exact b s t p m1 m2
  let B : Box := ⟨0, Q, U, ind ⟨x, (-1, -1), by simp [det, Q]⟩ fun _ _ p _ _ => p,
    ind ⟨le_rfl, le_rfl⟩ fun _ _ _ a b => ⟨(sq a).1, (sq b).2.1⟩,
    ind (fun _ => rfl) fun s t p a _ l => ((sq a).2.2.not_ge (l.above p.1 (.inl rfl) (sq a).1 (sq a).2.1)).elim⟩
  refine ⟨B, sub_zero _, le_of_eq_of_le (by simp [Finset.sum_range]) <| count_pow_le (ι := Σ i : Fin k, Fin i)
    (fun i => (i.1.1 * L, i.2.1 * L + 1)) L B _ (by simp [B, Q, wall]) ?_ ?_ ((hU _ _).2 (.inl rfl))
    (ind (fun _ _ _ _ _ => le_rfl) fun _ _ _ a b _ c d _ _ => H_conv c d (by simpa using (sq a).2.2.le) (by simpa using (sq b).2.2.le))
    fun G hG => ?_⟩
  --> ⊢ ∀ (i j : (i : Fin k) × Fin ↑i), |(↑↑i.fst * ↑L, ↑↑i.snd * ↑L + 1).1 - (↑↑j.fst * ↑L, ↑↑j.snd * ↑L + 1).1| < ↑L → |(↑↑i.fst * ↑L, ↑↑i.snd * ↑L + 1).2 - (↑↑j.fst * ↑L, ↑↑j.snd * ↑L + 1).2| < ↑L → i = j
  · have key {i j : ℕ} (h : |(i * L - j * L : ℤ)| < L) : i = j := by
      obtain ⟨a, b⟩ := abs_lt.1 h
      --> a : -↑L < ↑i * ↑L - ↑j * ↑L;  b : ↑i * ↑L - ↑j * ↑L < ↑L
      apply le_antisymm <;> by_contra! c <;> nlinarith only [a, b, c]
    rintro ⟨i, j⟩ ⟨i', j'⟩ a b
    --> i : Fin k;  j : Fin ↑i;  i' : Fin k;  j' : Fin ↑i'
    --> a : |(↑↑⟨i, j⟩.fst * ↑L, ↑↑⟨i, j⟩.snd * ↑L + 1).1 - (↑↑⟨i', j'⟩.fst * ↑L, ↑↑⟨i', j'⟩.snd * ↑L + 1).1| < ↑L
    --> b : |(↑↑⟨i, j⟩.fst * ↑L, ↑↑⟨i, j⟩.snd * ↑L + 1).2 - (↑↑⟨i', j'⟩.fst * ↑L, ↑↑⟨i', j'⟩.snd * ↑L + 1).2| < ↑L
    --> ⊢ ⟨i, j⟩ = ⟨i', j'⟩
    obtain rfl : i = i' := Fin.ext (key a)
    --> ⊢ ⟨i, j⟩ = ⟨i, j'⟩
    rw [show j = j' from Fin.ext (key (by simpa using b))]
  --> ⊢ ∀ (i : (i : Fin k) × Fin ↑i) (a b : ↥(square L)), Prim ↑a ↑b → ((↑↑i.fst * ↑L, ↑↑i.snd * ↑L + 1) + ↑a, (↑↑i.fst * ↑L, ↑↑i.snd * ↑L + 1) + ↑b) ∈ B.U ∧ (↑↑i.fst * ↑L, ↑↑i.snd * ↑L + 1) + ↑a ≠ B.P
  · intro ⟨⟨i, hi⟩, j, (hj : j < i)⟩ a b p
    --> i : ℕ;  hi : i < k;  j : ℕ;  hj : j < i;  a b : ↥(square L);  p : Prim ↑a ↑b
    --> ⊢ ((↑↑⟨⟨i, hi⟩, ⟨j, hj⟩⟩.fst * ↑L, ↑↑⟨⟨i, hi⟩, ⟨j, hj⟩⟩.snd * ↑L + 1) + ↑a, (↑↑⟨⟨i, hi⟩, ⟨j, hj⟩⟩.fst * ↑L, ↑↑⟨⟨i, hi⟩, ⟨j, hj⟩⟩.snd * ↑L + 1) + ↑b) ∈ B.U ∧ (↑↑⟨⟨i, hi⟩, ⟨j, hj⟩⟩.fst * ↑L, ↑↑⟨⟨i, hi⟩, ⟨j, hj⟩⟩.snd * ↑L + 1) + ↑a ≠ B.P
    have m (a : square L) : T (((i * L, j * L + 1) : V) + a.1) := by
      have := Finset.mem_product.1 a.2
      --> this : (↑a).1 ∈ Finset.Ico 0 ↑L ∧ (↑a).2 ∈ Finset.Ico 0 ↑L
      simp [T] at this ⊢
      --> this : (0 ≤ (↑a).1 ∧ (↑a).1 < ↑L) ∧ 0 ≤ (↑a).2 ∧ (↑a).2 < ↑L
      --> ⊢ 0 < ↑j * ↑L + 1 + (↑a).2 ∧ ↑j * ↑L + 1 + (↑a).2 ≤ ↑i * ↑L + (↑a).1 ∧ ↑i * ↑L + (↑a).1 < ↑n
      have a := Nat.mul_le_mul_right L hi; have b := Nat.mul_le_mul_right L hj
      --> p : Prim ↑a✝¹ ↑b✝;  this : (0 ≤ (↑a✝).1 ∧ (↑a✝).1 < ↑L) ∧ 0 ≤ (↑a✝).2 ∧ (↑a✝).2 < ↑L
      --> a : i.succ * L ≤ k * L;  b : j.succ * L ≤ i * L
      --> ⊢ 0 < ↑j * ↑L + 1 + (↑a✝).2 ∧ ↑j * ↑L + 1 + (↑a✝).2 ≤ ↑i * ↑L + (↑a✝).1 ∧ ↑i * ↑L + (↑a✝).1 < ↑n
      simp only [Nat.succ_mul, ← Nat.cast_mul] at a b ⊢; /-> a : i * L + L ≤ k * L;  b : j * L + L ≤ i * L  ⊢ 0 < ↑(j * L) + 1 + (↑a✝).2 ∧ ↑(j * L) + 1 + (↑a✝).2 ≤ ↑(i * L) + (↑a✝).1 ∧ ↑(i * L) + (↑a✝).1 < ↑n -/ omega
    exact ⟨(hU _ _).2 (.inr ⟨m a, m b, by simpa using p.1, by simpa using p.2⟩), fun e => (m a).1.ne' (congrArg Prod.snd e)⟩
  --> G : Gr;  hG : G ⊆ B.U  ⊢ Fits G B.P (List.map (fun x => (x, Lab.A)) (wall n))
  have ok {p v : V} (hv : v = (1, 0) ∧ p.2 = 0 ∨ v = (0, 1) ∧ p.1 = n) : Ok G p (p + v) .A := by
    have lt : X p < X (p + v) := by obtain h | h := hv <;> simp [h, X, h0]
    suffices ∀ s t, (s, t) ∈ U → (s, t) ≠ (p, p + v) ∧ 0 ≤ H p (p + v) s ∧ 0 ≤ H p (p + v) t from
      ⟨lt, fun m => (this _ _ (hG m)).1 rfl, fun s t m w _ _ a b => by apply H_conv a b <;> simp [this _ _ (hG m)], trivial⟩
    --> ⊢ ∀ (s t : V), (s, t) ∈ U → (s, t) ≠ (p, p + v) ∧ 0 ≤ H p (p + v) s ∧ 0 ≤ H p (p + v) t
    simp only [(H_sign lt).1]
    --> ⊢ ∀ (s t : V), (s, t) ∈ U → (s, t) ≠ (p, p + v) ∧ 0 ≤ det (p + v - p) (s - p) ∧ 0 ≤ det (p + v - p) (t - p)
    refine ind ?_ fun s t _ ⟨_, _, _⟩ ⟨_, _, _⟩ => ?_ <;> obtain ⟨rfl, h⟩ | ⟨rfl, h⟩ := hv <;> simp [h, det, Q, Prod.ext_iff] <;> omega
  simp only [wall, List.map_append, List.map_replicate, fits_append]
  --> ⊢ Fits G B.P (List.replicate n ((1, 0), Lab.A)) ∧ Fits G (B.P + tot (List.replicate n ((1, 0), Lab.A))) (List.replicate (n + 1) ((0, 1), Lab.A))
  constructor <;> refine fits_rep _ fun _ _ => ok ?_ <;> simp [B]

theorem wall_le (h0 : 0 < Dir.θ) {L k n : ℕ} (hn : k * L = n) (pos : 0 < n) :
    Real.exp (k * (k - 1) / 2 * .log (count L) - .log 2 * (3 * n ^ 2 + n - 2) / 2) ≤
      Y (n, n + 1) (n * (n + 1) + 1) [] ((wall n).map (.any 1)) := by
  obtain ⟨B, e, le⟩ := wall_box h0 hn pos
  --> B : Box;  e : B.Q - B.P = (↑n, ↑n + 1)
  --> le : count L ^ ∑ i ∈ Finset.range k, i ≤ (B.S (List.map (fun x => (x, Lab.A)) (wall n))).card
  have s := B.sys (-3 / 2 * .log 2) (.log 2 / 2)
  --> s : Sys (4 * Real.exp (-3 / 2 * Real.log 2 - Real.log 2 / 2)) (2 * Real.exp (-3 / 2 * Real.log 2 + Real.log 2 / 2)) (B.Q - B.P) fun F => ↑(B.S F).card * gauge (-3 / 2 * Real.log 2) (Real.log 2 / 2) F
  rw [e, show -3 / 2 * Real.log 2 - .log 2 / 2 = -(.log 2 + .log 2) by ring, show -3 / 2 * Real.log 2 + .log 2 / 2 = -.log 2 by ring] at s
  --> s : Sys (4 * Real.exp (-(Real.log 2 + Real.log 2))) (2 * Real.exp (-Real.log 2)) (↑n, ↑n + 1) …
  norm_num [Real.exp_neg, Real.exp_add, Real.exp_log] at s
  --> s : Sys 1 1 (↑n, ↑n + 1) fun F => ↑(B.S F).card * gauge (-(3 / 2 * Real.log 2)) (Real.log 2 / 2) F
  let f : Frame := ⟨(1, 0), (0, 1), by simpa [Fr, X, det]⟩
  obtain ⟨v, r, e⟩ := List.exists_cons_of_ne_nil (l := wall n) (by simp [wall])
  --> v : V;  r : List V;  e : wall n = v :: r
  have ef : front .A (.map It.v []) v r = (wall n).map (·, .A) := e ▸ rfl
  have := s.le_W (k := n * (n + 1) + 1) (l := []) (v := v) (r := r) 1 (by rw [ef]; simp [wall, det]) (by simp) fun w m => by
    --> w : V;  m : w ∈ v :: r  ⊢ ∃ f, f.s = w
    simp [← e, wall] at m
    --> m : ¬n = 0 ∧ w = (1, 0) ∨ w = (0, 1)
    obtain ⟨-, rfl⟩ | rfl := m
    --> ⊢ ∃ f, f.s = (1, 0)
    exacts [f.exists_own false, f.exists_own true]
  rw [NNReal.coe_one, one_mul] at this
  rw [e]
  --> ⊢ … ≤ ↑(Y (↑n, ↑n + 1) (n * (n + 1) + 1) [] (List.map (It.any 1) (v :: r)))
  refine le_trans ?_ ((s.any ..).trans this)
  --> ⊢ … ≤ ↑(B.S (List.map (fun x => (x, Lab.R)) (List.map It.v []).reverse ++ (v, Lab.A) :: List.map (fun x => (x, Lab.A)) r)).card * gauge (-(3 / 2 * Real.log 2)) (Real.log 2 / 2) (List.map (fun x => (x, Lab.R)) (List.map It.v []).reverse ++ (v, Lab.A) :: List.map (fun x => (x, Lab.A)) r)
  grw [← front, ef, gauge, ← le, Nat.cast_pow]
  --> ⊢ … ≤ (↑(count L) ^ ∑ i ∈ Finset.range k, i) * Real.exp (-(3 / 2 * Real.log 2) * (↑(area (List.map (fun x => (x, Lab.A)) (wall n))) - 1) + Real.log 2 / 2 * (↑(List.map (fun x => (x, Lab.A)) (wall n)).length - 2))
  nth_rw 2 [← Real.exp_log (x := count L) (mod_cast one_le_count L)]
  --> ⊢ … ≤ (Real.exp (Real.log ↑(count L)) ^ ∑ i ∈ Finset.range k, i) * …
  have (k : ℕ) : ∑ i ∈ .range k, (i : ℝ) = k * (k - 1) / 2 := by induction k <;> simp [*, Finset.sum_range_succ]; /-> hn : k * L = n;  le : count L ^ ∑ i ∈ Finset.range k, i ≤ (B.S (List.map (fun x => (x, Lab.A)) (wall n))).card;  a✝ : ∑ i ∈ Finset.range n✝, ↑i = ↑n✝ * (↑n✝ - 1) / 2  ⊢ ↑n✝ * (↑n✝ - 1) / 2 + ↑n✝ = (↑n✝ + 1) * ↑n✝ / 2 -/ ring
  simp [← Real.exp_nat_mul, ← Real.exp_add, wall, det, this]
  --> ⊢ … ≤ ↑k * (↑k - 1) / 2 * Real.log ↑(count L) + (-(3 / 2 * Real.log 2 * (↑n * (↑n + 1) - 1)) + Real.log 2 / 2 * (↑n + (↑n + 1) - 2)) + …
  linarith

open Filter in
theorem wall_upper (h0 : 0 < Dir.θ) {c C b : ℝ} (hb : .log 8 + 2 * c ≤ b) (h : ∀ᶠ n : ℕ in atTop,
    Y (n, n + 1) (n * (n + 1) + 1) [] ((wall n).map (.any 1)) ≤ Real.exp (c * n ^ 2 + C * n)) : Upper b := by
  refine hb.trans' (limsup_le_of_le (isCoboundedUnder_le_of_le _ fun L =>
    div_nonneg (Real.log_natCast_nonneg _) (sq_nonneg _)) ?_)
  --> ⊢ ∀ᶠ (n : ℕ) in atTop, Real.log ↑(count n) / ↑n ^ 2 ≤ Real.log 8 + 2 * c
  filter_upwards [eventually_gt_atTop 0] with L hL
  --> L : ℕ;  hL : 0 < L  ⊢ Real.log ↑(count L) / ↑L ^ 2 ≤ Real.log 8 + 2 * c
  rw [div_le_iff₀ (by positivity), show (8 : ℝ) = 2 ^ 3 by norm_num, Real.log_pow]
  --> ⊢ Real.log ↑(count L) ≤ (↑3 * Real.log 2 + 2 * c) * ↑L ^ 2
  by_contra! lt
  --> lt : (↑3 * Real.log 2 + 2 * c) * ↑L ^ 2 < Real.log ↑(count L)  ⊢ False
  obtain ⟨k, a, b, d⟩ := ((tendsto_id.atTop_mul_const' hL).eventually h |>.and <| (eventually_gt_atTop 0).and <|
    (tendsto_natCast_atTop_atTop.atTop_mul_const (sub_pos.2 lt)).eventually_gt_atTop (.log (count L) + (2 * C + .log 2) * L)).exists
  --> hb : Real.log 8 + 2 * c ≤ b✝;  k : ℕ
  --> a : ↑(Y (↑(id k * L), ↑(id k * L) + 1) (id k * L * (id k * L + 1) + 1) [] (List.map (It.any 1) (wall (id k * L)))) ≤ Real.exp (c * ↑(id k * L) ^ 2 + C * ↑(id k * L))
  --> b : 0 < k
  --> d : Real.log ↑(count L) + (2 * C + Real.log 2) * ↑L < ↑k * (Real.log ↑(count L) - (↑3 * Real.log 2 + 2 * c) * ↑L ^ 2)
  have := Real.exp_le_exp.1 ((wall_le h0 rfl (Nat.mul_pos b hL)).trans a)
  --> this : ↑k * (↑k - 1) / 2 * Real.log ↑(count L) - Real.log 2 * (3 * ↑(k * L) ^ 2 + ↑(k * L) - 2) / 2 ≤ c * ↑(id k * L) ^ 2 + C * ↑(id k * L)
  rify at b this d
  --> d : … < ↑k * (Real.log ↑(count L) - (3 * Real.log 2 + 2 * c) * ↑L ^ 2);  b : 0 < ↑k
  --> this : … - Real.log 2 * (3 * (↑k * ↑L) ^ 2 + ↑k * ↑L - 2) / 2 ≤ c * (↑(id k) * ↑L) ^ 2 + C * (↑(id k) * ↑L)
  simp only [id] at this
  --> this : … ≤ c * (↑k * ↑L) ^ 2 + C * (↑k * ↑L)
  nlinarith [Real.log_pos one_lt_two]

end
end Up

end

section -- Fast.Cert




/-! The flow bound for the automaton. A state is (triangles so far, control, paths), and an arc is (triangles so far, term, paths under it). -/

namespace Up
noncomputable section
open Numerics Finset NNReal Filter

theorem exists_words (N : ℕ) : ∃ T : Finset (List ℕ), #T ≤ (nE + 1) ^ N ∧ ∀ π, π ∈ T ↔ π.length ≤ N ∧ ∀ e ∈ π, e < nE := by
  induction N with | zero => exact ⟨{[]}, le_rfl, by simp +contextual⟩ | succ N ih
  --> ih : ∃ T, #T ≤ (nE + 1) ^ N ∧ ∀ (π : List ℕ), π ∈ T ↔ π.length ≤ N ∧ ∀ e ∈ π, e < nE
  --> ⊢ ∃ T, #T ≤ (nE + 1) ^ (N + 1) ∧ ∀ (π : List ℕ), π ∈ T ↔ π.length ≤ N + 1 ∧ ∀ e ∈ π, e < nE
  obtain ⟨T, a, b⟩ := ih
  --> T : Finset (List ℕ);  a : #T ≤ (nE + 1) ^ N
  --> b : ∀ (π : List ℕ), π ∈ T ↔ π.length ≤ N ∧ ∀ e ∈ π, e < nE
  refine ⟨insert [] (image₂ .cons (range nE) T), ?_, fun π => by cases π <;> simp [b]; /-> tail✝ : List ℕ  ⊢ (head✝ < nE ∧ tail✝.length ≤ N ∧ ∀ e ∈ tail✝, e < nE) ↔ tail✝.length ≤ N ∧ head✝ < nE ∧ ∀ e ∈ tail✝, e < nE -/ tauto⟩
  --> ⊢ #(insert [] (image₂ List.cons (range nE) T)) ≤ (nE + 1) ^ (N + 1)
  grw [card_insert_le, card_image₂_le, a, card_range, pow_succ', add_mul, one_mul]
  --> ⊢ nE * (nE + 1) ^ N + 1 ≤ nE * (nE + 1) ^ N + (nE + 1) ^ N
  exact Nat.add_le_add_left (Nat.one_le_pow' ..) _

section
variable [Root]

def cont (n : ℕ) (σ : P2) (i : Fin 2) : List It := items (unloc (fr i (σ i)) (pos (half n i))) (ls (half n i)) ++ stk i (σ i)

theorem Node.cont {n G σ L} (a : Node n G σ L) : cont n σ = L := funext fun i => by simp [Up.cont, (a i).2]

theorem Path.lt {i s π} (a : Path i s π) : ∀ e ∈ π, e < nE := by
  induction π generalizing s with | nil => simp | cons e π ih => exact List.forall_mem_cons.2 ⟨a.2.1, ih a.2.2.2.1⟩

variable (ok : skelok = 1)
include ok

theorem Node.short (c t : ℕ) (i) : ∀ᶠ K : ℕ in atTop, ∀ (n : ℕ) G σ L, 0 < n → Node t G σ L → stk i (σ i) = [] →
    (loc G (ax t)).s = ((n, n + 1) : V) → cnt c i + (σ i).length ≤ K * n := by
  filter_upwards [eventually_ge_atTop (cnt c i + 12 * (fr i []).len * 2 ^ pos (half t i) * 2 ^ ax t)] with K hK n G σ L n0 a e f
  --> K : ℕ;  hK : cnt c ↑i + 12 * (fr i []).len * 2 ^ pos (half t ↑i) * 2 ^ ax t ≤ K;  n : ℕ;  G : Frame
  --> σ : P2;  L : Fin 2 → List It;  n0 : 0 < n;  a : Node t G σ L;  e : stk i (σ i) = []
  --> f : (loc G (ax t)).s = (↑n, ↑n + 1)
  have x : 0 < Dir.θ := by simpa [X] using root_fr.2.1
  have n1 : (0 : ℝ) ≤ n - 1 := by simpa
  replace f := Frame.s_inj (f := loc G (ax t))
    (g := ⟨(1, 1), (n - 1, n), by simp [Fr, X, det]; constructor <;> positivity⟩) (f.trans (by simp [Frame.s, add_comm]))
  --> f : loc G (ax t) = { a := (1, 1), b := (↑n - 1, ↑n), ok := ⋯ }
  have : (loc G (ax t)).len ≤ 4 * n := by simp [f, Frame.len, len]; /-> ⊢ 2 + ((↑n - 1).natAbs + n) ≤ 4 * n -/ omega
  grw [(a i).1.short ok e, (a i).2.1, (len_loc G _).1, (len_loc G (ax t)).2, this, ← hK]
  --> ⊢ cnt c ↑i + 3 * (fr i []).len * (2 ^ pos (half t ↑i) * (2 ^ ax t * (4 * n))) ≤ (cnt c ↑i + 12 * (fr i []).len * 2 ^ pos (half t ↑i) * 2 ^ ax t) * n
  nlinarith

variable (mo : meetok = 1) (po : posok = 1) (ao : arcsok = 1) (bo : blocksok = 1) (R : Reals)
include mo po ao bo R

theorem Y_le : ∃ K : ℕ, 0 < K ∧ ∀ᶠ n : ℕ in atTop,
    Y (n, n + 1) (n * (n + 1) + 1) [] ((wall n).map (.any 1)) ≤ ex⁻¹ ^ n ^ 2 * K ^ (9 * K * n) := by
  classical
  have y1 : 1 ≤ ex⁻¹ := by simpa [ex, ← coe_le_coe, ← Real.exp_neg] using R.2.1
  have x0 : 0 < ex := Real.exp_pos _
  obtain ⟨K, ⟨K1, K2⟩, K3, K4, K5⟩ := (tendsto_natCast_atTop_atTop.eventually ((psi_bound po).and (eventually_ge_atTop ex⁻¹)) |>.and <|
    (bdd nC fun c _ => bdd nN fun t _ => Filter.eventually_all.2 (Node.short ok c t)).and <| (bdd nV fun v _ => eventually_ge_atTop (pre v)).and <|
    eventually_ge_atTop (3 ^ nN + (nV + nE + 3 * st 2 + 9))).exists
  --> K : ℕ
  --> K1 : ∀ (N n : ℕ), n < nV → ∀ (σ : P2), Live n σ → (∀ (i : Fin 2), (σ i).length ≤ N) → psi n σ ≤ ↑K ^ (2 * N + 1) ∧ 1 ≤ ↑K ^ (2 * N + 1) * psi n σ
  --> K2 : ex⁻¹ ≤ ↑K
  --> K3 : ∀ n < nC, ∀ n_1 < nN, ∀ (i : Fin 2) (n_2 : ℕ) (G : Frame) (σ : P2) (L : Fin 2 → List It), 0 < n_2 → Node n_1 G σ L → stk i (σ i) = [] → (loc G (ax n_1)).s = (↑n_2, ↑n_2 + 1) → cnt n ↑i + (σ i).length ≤ K * n_2
  --> K4 : ∀ n < nV, pre n ≤ K;  K5 : 3 ^ nN + (nV + nE + 3 * st 2 + 9) ≤ K
  have K6 := le_of_add_le_right K5
  --> K6 : nV + nE + 3 * st 2 + 9 ≤ K
  refine ⟨K, by omega, ?_⟩
  --> ⊢ ∀ᶠ (n : ℕ) in atTop, Y (↑n, ↑n + 1) (n * (n + 1) + 1) [] (List.map (It.any 1) (wall n)) ≤ ex⁻¹ ^ n ^ 2 * ↑K ^ (9 * K * n)
  filter_upwards [eventually_gt_atTop (st 1)] with n hn
  --> n : ℕ;  hn : st 1 < n
  have n0 : 0 < n := by omega
  obtain ⟨v0, G0, σ0, l0, a0⟩ := Node.start ok hn.le
  --> v0 : st 3 < nV;  G0 : Frame;  σ0 : P2;  l0 : ∀ (i : Fin 2), (σ0 i).length ≤ (2 * n + 1) * st 2
  --> a0 : Node (st 3) G0 σ0 ![[], List.replicate n (It.any 1 (1, 0)) ++ List.replicate (n + 1) (It.any 1 (0, 1))]
  obtain ⟨T, T1, T2⟩ := exists_words (K * n)
  --> T : Finset (List ℕ);  T1 : #T ≤ (nE + 1) ^ (K * n)
  --> T2 : ∀ (π : List ℕ), π ∈ T ↔ π.length ≤ K * n ∧ ∀ e ∈ π, e < nE
  have hg : 0 ≤ det (n, n + 1) (0, 1) := by simp [det]
  generalize eg : ((n, n + 1) : V) = g at hg
  --> g : ℤ × ℤ;  eg : (↑n, ↑n + 1) = g;  hg : 0 ≤ det g (0, 1)
  --> ⊢ Y g (n * (n + 1) + 1) [] (List.map (It.any 1) (wall n)) ≤ ex⁻¹ ^ n ^ 2 * ↑K ^ (9 * K * n)
  generalize ek : n * (n + 1) + 1 = k
  --> k : ℕ;  ek : n * (n + 1) + 1 = k
  --> ⊢ Y g k [] (List.map (It.any 1) (wall n)) ≤ ex⁻¹ ^ n ^ 2 * ↑K ^ (9 * K * n)
  let val (k v σ) := Y g k (cont v σ 0) (cont v σ 1)
  obtain ⟨β, split, join⟩ := exists_shares R bo po ao ℕ
  --> β : ℕ → P2 → ℝ
  --> split : ∀ (c : ℕ) (σ : P2) (J : Finset ℕ), (∀ j ∈ J, Arc (t0 c + j) σ ∧ con (t0 c + j) = c) → ∑ j ∈ J, wt (t0 c + j) ^ 2 * (psi (var (t0 c + j)) (top (t0 c + j) σ) / nexp (β (t0 c + j) σ)) ≤ psi (var c) (top c σ)
  --> join : ∀ (u : ℕ) (σ : P2) (I : Finset (ℕ × ℕ × P2)), Arc u σ → (∀ e ∈ I, Arc e.2.1 e.2.2 ∧ grp e.2.1 = grp u ∧ top e.2.1 e.2.2 = top u σ) → Set.InjOn (fun x => idx x.2.1) ↑I → ∑ e ∈ I, nexp (β e.2.1 e.2.2) ≤ 1
  have := flow (S := ℕ × ℕ × P2) (E := ℕ × ℕ × P2) _ (InvImage.wf (fun s => toLex (k - s.1, toLex (meas s.2.1 s.2.2))) wellFounded_lt)
    (fun e => (e.1, var (con e.2.1), top (con e.2.1) e.2.2)) (fun e => (e.1 + mv e.2.1, var e.2.1, top e.2.1 e.2.2))
    (fun s => s.2.1 < nV ∧ Live s.2.1 s.2.2) (fun e => Arc e.2.1 e.2.2)
    (fun s => ex⁻¹ ^ (s.1 + pre s.2.1) * val (k - s.1) s.2.1 s.2.2) (fun s => psi s.2.1 s.2.2)
    (fun e => wt e.2.1) (fun e => psi (var e.2.1) (top e.2.1 e.2.2) / nexp (β e.2.1 e.2.2)) (range k ×ˢ range nV ×ˢ Fintype.piFinset fun _ => T)
    (c := ex⁻¹ ^ (k + K) * K) (B := K ^ (4 * (K * n) + 3)) (s0 := (0, st 3, σ0)) one_le_two (one_le_pow₀ (y1.trans K2)) ⟨v0, _, _, a0⟩ ?_ ?_ ?_
  --> this : ex⁻¹ ^ ((0, st 3, σ0).1 + pre (0, st 3, σ0).2.1) * val (k - (0, st 3, σ0).1) (0, st 3, σ0).2.1 (0, st 3, σ0).2.2 ≤ ↑(#(range k ×ˢ range nV ×ˢ Fintype.piFinset fun x => T)) * (↑K ^ (4 * (K * n) + 3) * (ex⁻¹ ^ (k + K) * ↑K))
  · have k1 : k ≤ K ^ n * K ^ n := by nlinarith only [ek, n.lt_pow_self (a := K) (by omega)]
    simp [val, a0.cont, -inv_pow] at this
    --> this : ex⁻¹ ^ pre (st 3) * Y g k [] (List.replicate n (It.any 1 (1, 0)) ++ List.replicate (n + 1) (It.any 1 (0, 1))) ≤ ↑k * (↑nV * ↑(#T) ^ 2) * …
    simp only [wall, List.map_append, List.map_replicate]
    --> ⊢ Y g k [] (List.replicate n (It.any 1 (1, 0)) ++ List.replicate (n + 1) (It.any 1 (0, 1))) ≤ ex⁻¹ ^ n ^ 2 * ↑K ^ (9 * K * n)
    grw [le_of_mul_le_of_one_le_right this (one_le_pow₀ y1), show k + K = n ^ 2 + (n + 1 + K) by linarith, pow_add ex⁻¹,
      pow_le_pow_left' K2 (n + 1 + K), k1, T1, show nV ≤ K by omega, show nE + 1 ≤ K by omega,
      ← pow_le_pow_right₀ (y1.trans K2) (show 6 * K * n + 3 * n + K + 6 ≤ 9 * K * n by nlinarith only [n0, le_of_add_le_right K6])]
    --> ⊢ ↑(K ^ n * K ^ n) * (↑K * ↑(K ^ (K * n)) ^ 2) * (↑K ^ (4 * (K * n) + 3) * (ex⁻¹ ^ n ^ 2 * ↑K ^ (n + 1 + K) * ↑K)) ≤ ex⁻¹ ^ n ^ 2 * ↑K ^ (6 * K * n + 3 * n + K + 6)
    exact le_of_eq (by push_cast; /-> ⊢ ↑K ^ n * ↑K ^ n * (↑K * (↑K ^ (K * n)) ^ 2) * … = … -/ ring)
  · rintro ⟨j, v, π⟩ ⟨hv, G, L, a⟩
    --> j v : ℕ;  π : P2;  hv : (j, v, π).2.1 < nV;  G : Frame;  L : Fin 2 → List It
    --> a : Node (j, v, π).2.1 G (j, v, π).2.2 L  ⊢ (long)
    dsimp only at hv a ⊢
    --> hv : v < nV;  a : Node v G π L  ⊢ (long)
    rw [show val (k - j) v π = Y g (k - j) (L 0) (L 1) by rw [← a.cont]]
    by_cases y : Y g (k - j) (L 0) (L 1) = 0
    --> y : Y g (k - j) (L 0) (L 1) = 0  ⊢ (long)
    · exact ⟨∅, by simp [y]⟩
    --> y : ¬Y g (k - j) (L 0) (L 1) = 0  ⊢ (long)
    have jk : j < k := Nat.lt_of_sub_ne_zero fun e => y (by simp [e, Y])
    obtain ⟨VC, CF⟩ := (ite1.1 ok).1
    --> VC : nV ≤ nC;  CF : nC ≤ nF  ⊢ (long)
    obtain ⟨c, hc, e, o, F, σ, b, ev, eπ⟩ := a.case ok hg (hv.trans_le VC) y
    --> c : ℕ;  hc : c < nC;  e : op c = 8;  o : ruleok c (nx c 0) = 1;  F : Frame;  σ : P2;  b : Node c F σ L
    --> ev : var c = var v;  eπ : top c σ = top v π  ⊢ (long)
    obtain rfl := eπ.trans ((var_ok ok hv).2.2 π)
    --> a : Node v G (top c σ) L;  eπ : top c σ = top v (top c σ)  ⊢ (long)
    obtain rfl := ev.trans (var_ok ok hv).1
    --> hv : var c < nV;  ev : var c = var (var c);  a : Node (var c) G (top c σ) L
    --> eπ : top c σ = top (var c) (top c σ)  ⊢ (long)
    obtain ⟨m0, m1, m2, m3, m4, ts⟩ := ite1.1 o
    --> m0 : nF ≤ nx c 0;  m1 : nx c 0 < nN;  m2 : con (nx c 0) = c;  m3 : mv (nx c 0) = 0
    --> m4 : same c 0 (nx c 0) = 1;  ts : ∀ j < nt c, termok c (t0 c + j) (uses (nx c 0) j) = 1  ⊢ (long)
    let J := (range (nt c)).filter fun i => Live (t0 c + i) σ
    have ts' {i} (m : i ∈ J) := ite1.1 (ts i (mem_range.1 (mem_filter.1 m).1))
    --> ts' : ∀ {i : ℕ}, i ∈ J → nT ≤ t0 c + i ∧ t0 c + i < nF ∧ con (t0 c + i) = c ∧ decr c (t0 c + i) = 1 ∧ uses (nx c 0) i * 2 ^ tp (t0 c + i) ≤ 256 ∧ xp (t0 c + i) + pre (var c) = mv (t0 c + i) + pre (var (t0 c + i))
    --> ⊢ (long)
    have hJ (i) (m : i ∈ J) := And.intro (ts' m).1 (And.intro (ts' m).2.1 (mem_filter.1 m).2)
    --> hJ : ∀ i ∈ J, nT ≤ t0 c + i ∧ t0 c + i < nF ∧ Live (t0 c + i) σ  ⊢ (long)
    refine ⟨J.image fun i => (j, t0 c + i, σ), forall_mem_image.2 fun i m => ?_, ?_⟩
    --> i : ℕ;  m : i ∈ J  ⊢ (long)
    · obtain ⟨-, lt, e, d, -⟩ := ts' m
      --> lt : t0 c + i < nF;  e : con (t0 c + i) = c;  d : decr c (t0 c + i) = 1  ⊢ (long)
      obtain ⟨_, _, h⟩ := (hJ i m).2.2
      --> h : Node (t0 c + i) w✝¹ σ w✝  ⊢ (long)
      obtain ⟨v, -, _, t⟩ := h.top ok lt
      --> h : Node (t0 c + i) w✝² σ w✝¹;  v : var (t0 c + i) < nV
      --> t : Node (var (t0 c + i)) w✝ (top (t0 c + i) σ) w✝¹  ⊢ (long)
      refine ⟨⟨hJ i m, v, _, _, t⟩, by rw [e], Prod.Lex.toLex_lt_toLex'.2 ⟨by dsimp; omega, fun e => ?_⟩⟩
      exact b.less ok h (hc.trans_le CF) lt d (by simp at e ⊢; /-> e : k - (j + mv (t0 c + i)) = k - j  ⊢ mv (t0 c + i) = 0 -/ omega)
    rw [sum_image fun _ => by simp, sum_image fun _ => by simp]
    refine ⟨?_, split c σ J fun i m => ⟨hJ i m, (ts' m).2.2.1⟩⟩
    --> ⊢ ex⁻¹ ^ (j + pre (var c)) * Y g (k - j) (L 0) (L 1) ≤ ∑ x ∈ J, wt (j, t0 c + x, σ).2.1 * (ex⁻¹ ^ ((j, t0 c + x, σ).1 + mv (j, t0 c + x, σ).2.1 + pre (var (j, t0 c + x, σ).2.1)) * val (k - ((j, t0 c + x, σ).1 + mv (j, t0 c + x, σ).2.1)) (var (j, t0 c + x, σ).2.1) (top (j, t0 c + x, σ).2.1 (j, t0 c + x, σ).2.2)) + if (j, var c, top c σ) ∈ range k ×ˢ range nV ×ˢ Fintype.piFinset fun x => T then ex⁻¹ ^ (k + K) * ↑K else 0
    have d := ((Node.same m4).1 b).derive (k := k - j) ok hg
      (fun i => if Live (t0 c + i) σ then val (k - (j + mv (t0 c + i))) (var (t0 c + i)) (top (t0 c + i) σ) else 0)
      (if ∀ i, top c σ i ∈ T then 1 else 0) (fun i hi _ _ h => ?_) (fun t ht _ _ h e f => ?_) m0 m1 m2
    --> d : Y g (k - j - mv (nx c 0)) (L 0) (L 1) ≤ (∑ j_1 ∈ range (nt c), ↑(uses (nx c 0) j_1) * if Live (t0 c + j_1) σ then val (k - (j + mv (t0 c + j_1))) (var (t0 c + j_1)) (top (t0 c + j_1) σ) else 0) / 256 + 3 ^ nx c 0 * if ∀ (i : Fin 2), top c σ i ∈ T then 1 else 0
    · rw [m3, Nat.sub_zero] at d
      --> d : Y g (k - j) (L 0) (L 1) ≤ …
      grw [d, mul_add]
      --> ⊢ ex⁻¹ ^ (j + pre (var c)) * ((∑ j_1 ∈ range (nt c), ↑(uses (nx c 0) j_1) * if Live (t0 c + j_1) σ then val (k - (j + mv (t0 c + j_1))) (var (t0 c + j_1)) (top (t0 c + j_1) σ) else 0) / 256) + ex⁻¹ ^ (j + pre (var c)) * (3 ^ nx c 0 * if ∀ (i : Fin 2), top c σ i ∈ T then 1 else 0) ≤ …
      refine add_le_add ?_ ?_
      · simp only [mul_ite, mul_zero, ← sum_filter, sum_div, mul_sum]
        --> ⊢ ∑ i ∈ range (nt c) with Live (t0 c + i) σ, ex⁻¹ ^ (j + pre (var c)) * (↑(uses (nx c 0) i) * val (k - (j + mv (t0 c + i))) (var (t0 c + i)) (top (t0 c + i) σ) / 256) ≤ ∑ x ∈ J, wt (t0 c + x) * (ex⁻¹ ^ (j + mv (t0 c + x) + pre (var (t0 c + x))) * val (k - (j + mv (t0 c + x))) (var (t0 c + x)) (top (t0 c + x) σ))
        refine sum_le_sum fun i m => ?_
        --> i : ℕ;  m : i ∈ {a ∈ range (nt c) | Live (t0 c + a) σ}
        --> ⊢ … ≤ wt (t0 c + i) * (ex⁻¹ ^ (j + mv (t0 c + i) + pre (var (t0 c + i))) * val (k - (j + mv (t0 c + i))) (var (t0 c + i)) (top (t0 c + i) σ))
        obtain ⟨-, -, -, -, u, e⟩ := ts' m
        --> u : uses (nx c 0) i * 2 ^ tp (t0 c + i) ≤ 256
        --> e : xp (t0 c + i) + pre (var c) = mv (t0 c + i) + pre (var (t0 c + i))
        grw [show uses (nx c 0) i ≤ (256 / 2 ^ tp (t0 c + i) : ℝ≥0) from (le_div_iff₀ (by simp)).2 (mod_cast u), add_assoc j, ← e]
        --> ⊢ ex⁻¹ ^ (j + pre (var c)) * (256 / 2 ^ tp (t0 c + i) * … / 256) ≤ wt (t0 c + i) * (ex⁻¹ ^ (j + (xp (t0 c + i) + pre (var c))) * …)
        simp only [wt, pow_add, inv_pow]
        --> ⊢ (ex ^ j)⁻¹ * (ex ^ pre (var c))⁻¹ * … ≤ ex ^ xp (t0 c + i) / 2 ^ tp (t0 c + i) * ((ex ^ j)⁻¹ * ((ex ^ xp (t0 c + i))⁻¹ * (ex ^ pre (var c))⁻¹) * …)
        exact le_of_eq (by field_simp)
      --> ⊢ ex⁻¹ ^ (j + pre (var c)) * (3 ^ nx c 0 * if ∀ (i : Fin 2), top c σ i ∈ T then 1 else 0) ≤ if (j, var c, top c σ) ∈ range k ×ˢ range nV ×ˢ Fintype.piFinset fun x => T then ex⁻¹ ^ (k + K) * ↑K else 0
      · simp only [mem_product, mem_range, jk, hv, Fintype.mem_piFinset, true_and]
        --> ⊢ … ≤ if ∀ (i : Fin 2), top c σ i ∈ T then ex⁻¹ ^ (k + K) * ↑K else 0
        split
        swap; /-> h✝ : ¬∀ (i : Fin 2), top c σ i ∈ T  ⊢ ex⁻¹ ^ (j + pre (var c)) * (3 ^ nx c 0 * 0) ≤ 0 -/ simp
        --> h✝ : ∀ (i : Fin 2), top c σ i ∈ T
        --> ⊢ ex⁻¹ ^ (j + pre (var c)) * (3 ^ nx c 0 * 1) ≤ ex⁻¹ ^ (k + K) * ↑K
        refine mul_le_mul' (pow_le_pow_right₀ y1 (Nat.add_le_add jk.le (K4 _ hv))) ?_
        --> ⊢ 3 ^ nx c 0 * 1 ≤ ↑K
        grw [m1, ← le_of_add_le_left K5] <;> simp
    --> i : ℕ;  hi : i < nt c;  h : Node (t0 c + i) x✝¹ σ x✝
    --> ⊢ Y g (k - j - mv (t0 c + i)) (x✝ 0) (x✝ 1) ≤ if Live (t0 c + i) σ then val (k - (j + mv (t0 c + i))) (var (t0 c + i)) (top (t0 c + i) σ) else 0
    · obtain ⟨-, -, _, t⟩ := h.top ok (ite1.1 (ts i hi)).2.1
      --> t : Node (var (t0 c + i)) w✝ (top (t0 c + i) σ) x✝
      rw [if_pos ⟨_, _, h⟩, ← t.cont, Nat.sub_sub]
    --> t : ℕ;  ht : t < nN;  h : Node t x✝¹ σ x✝;  e : stk 0 (σ 0) = [] ∧ stk 1 (σ 1) = []
    --> f : (loc x✝¹ (ax t)).s = g  ⊢ 1 ≤ if ∀ (i : Fin 2), top c σ i ∈ T then 1 else 0
    · refine (if_pos fun i => (T2 _).2 ⟨?_, (a i).1.lt⟩).ge
      --> i : Fin 2  ⊢ (top c σ i).length ≤ K * n
      simpa [top] using K3 c hc t ht i n _ _ _ n0 h (by fin_cases i; exacts [e.1, e.2]) (f.trans eg.symm)
  --> ⊢ ∀ (s : ℕ × ℕ × P2), s.2.1 < nV ∧ Live s.2.1 s.2.2 → ∀ (I : Finset (ℕ × ℕ × P2)) (z : ℕ × ℕ × P2 → ℝ≥0), (∀ e ∈ I, Arc e.2.1 e.2.2 ∧ (e.1 + mv e.2.1, var e.2.1, top e.2.1 e.2.2) = s) → (∑ e ∈ I, z e) ^ 2 * psi s.2.1 s.2.2 ≤ ∑ e ∈ I, z e ^ 2 * (psi (var e.2.1) (top e.2.1 e.2.2) / nexp (β e.2.1 e.2.2))
  · rintro s ⟨-, h⟩ I z hI
    --> s : ℕ × ℕ × P2;  h : Live s.2.1 s.2.2;  I : Finset (ℕ × ℕ × P2);  z : ℕ × ℕ × P2 → ℝ≥0
    --> hI : ∀ e ∈ I, Arc e.2.1 e.2.2 ∧ (e.1 + mv e.2.1, var e.2.1, top e.2.1 e.2.2) = s
    obtain rfl | ⟨e, m⟩ := I.eq_empty_or_nonempty
    --> hI : ∀ e ∈ ∅, Arc e.2.1 e.2.2 ∧ (e.1 + mv e.2.1, var e.2.1, top e.2.1 e.2.2) = s
    --> ⊢ (∑ e ∈ ∅, z e) ^ 2 * psi s.2.1 s.2.2 ≤ ∑ e ∈ ∅, …
    · simp
    --> e : ℕ × ℕ × P2;  m : e ∈ I
    have key {e f} (he : e ∈ I) (hf : f ∈ I) : e = f ∨ grp e.2.1 = grp f.2.1 ∧ idx e.2.1 ≠ idx f.2.1 := by
      obtain ⟨⟨a1, a2, _, _, a⟩, rfl⟩ := hI e he
      --> a1 : nT ≤ e.2.1;  a2 : e.2.1 < nF;  w✝ : Fin 2 → List It;  a : Node e.2.1 w✝¹ e.2.2 w✝
      --> h : Live (e.1 + mv e.2.1, var e.2.1, top e.2.1 e.2.2).2.1 (e.1 + mv e.2.1, var e.2.1, top e.2.1 e.2.2).2.2
      --> hI : ∀ e_1 ∈ I, Arc e_1.2.1 e_1.2.2 ∧ (e_1.1 + mv e_1.2.1, var e_1.2.1, top e_1.2.1 e_1.2.2) = …
      obtain ⟨⟨b1, b2, _, _, b⟩, c⟩ := hI f hf
      --> a : Node e.2.1 w✝³ e.2.2 w✝²
      --> c : (f.1 + mv f.2.1, var f.2.1, top f.2.1 f.2.2) = (e.1 + mv e.2.1, var e.2.1, top e.2.1 e.2.2)
      --> b1 : nT ≤ f.2.1;  b2 : f.2.1 < nF;  b : Node f.2.1 w✝¹ f.2.2 w✝
      simp only [Prod.mk.injEq] at c
      --> c : f.1 + mv f.2.1 = e.1 + mv e.2.1 ∧ var f.2.1 = var e.2.1 ∧ top f.2.1 f.2.2 = top e.2.1 e.2.2
      obtain d | d | d := lt_trichotomy f.2.1 e.2.1
      --> d : f.2.1 < e.2.1
      · exact .inr (a.meet ok mo b b1 d a2 c.2.1.symm c.2.2.symm)
      --> d : f.2.1 = e.2.1
      · simp only [d, funext_iff, top, List.append_cancel_left_eq] at c
        --> c : f.1 + mv e.2.1 = e.1 + mv e.2.1 ∧ True ∧ ∀ (x : Fin 2), f.2.2 x = e.2.2 x
        exact .inl (Prod.ext (by omega) (Prod.ext d (funext c.2.2))).symm
      --> d : e.2.1 < f.2.1
      · exact .inr ((b.meet ok mo a a1 d b2 c.2.1 c.2.2).imp .symm .symm)
    refine holder one_lt_two I z _ _ (join _ _ I (hI e m).1 (fun f n => ⟨(hI f n).1, (key n m).elim (· ▸ rfl) (·.1),
      congrArg (·.2.2) ((hI f n).2.trans (hI e m).2.symm)⟩) fun _ a _ b c => (key a b).resolve_right (·.2 c)) fun f n => ?_
    --> hn : st 1 < n✝;  n0 : 0 < n✝;  l0 : ∀ (i : Fin 2), (σ0 i).length ≤ (2 * n✝ + 1) * st 2
    --> a0 : Node (st 3) G0 σ0 ![[], List.replicate n✝ (It.any 1 (1, 0)) ++ List.replicate (n✝ + 1) (It.any 1 (0, 1))]
    --> T1 : #T ≤ (nE + 1) ^ (K * n✝);  T2 : ∀ (π : List ℕ), π ∈ T ↔ π.length ≤ K * n✝ ∧ ∀ e ∈ π, e < nE
    --> eg : (↑n✝, ↑n✝ + 1) = g;  ek : n✝ * (n✝ + 1) + 1 = k;  f : ℕ × ℕ × P2;  n : f ∈ I
    --> ⊢ psi s.2.1 s.2.2 ≤ nexp (β f.2.1 f.2.2) ^ (2 - 1) * (psi (var f.2.1) (top f.2.1 f.2.2) / nexp (β f.2.1 f.2.2))
    norm_num [← (hI f n).2, ← coe_le_coe, mul_div_cancel₀]
  --> ⊢ ∀ s ∈ range k ×ˢ range nV ×ˢ Fintype.piFinset fun x => T, s.2.1 < nV ∧ Live s.2.1 s.2.2 → psi (0, st 3, σ0).2.1 (0, st 3, σ0).2.2 < ↑K ^ (4 * (K * n) + 3) * psi s.2.1 s.2.2
  · intro s m ⟨lt, h⟩
    --> s : ℕ × ℕ × P2;  m : s ∈ range k ×ˢ range nV ×ˢ Fintype.piFinset fun x => T;  lt : s.2.1 < nV
    --> h : Live s.2.1 s.2.2
    have a := (K1 (K * n) _ v0 _ ⟨_, _, a0⟩ fun i => (l0 i).trans (by nlinarith only [n0, K6])).1
    --> a : psi (st 3) σ0 ≤ ↑K ^ (2 * (K * n) + 1)
    have b := (K1 (K * n) _ lt _ h fun i => ((T2 _).1 (Fintype.mem_piFinset.1 (mem_product.1 (mem_product.1 m).2).2 i)).1).2
    --> b : 1 ≤ ↑K ^ (2 * (K * n) + 1) * psi s.2.1 s.2.2
    refine a.trans_lt ((pow_lt_pow_right₀ (Nat.one_lt_cast.2 (by omega)) (lt_add_one _)).trans_le ?_)
    --> ⊢ ↑K ^ (2 * (K * n) + 1 + 1) ≤ ↑K ^ (4 * (K * n) + 3) * psi s.2.1 s.2.2
    exact (le_mul_of_one_le_right' b).trans_eq (by ring)

end

theorem cert_upper {b} (h : skelok = 1 ∧ meetok = 1 ∧ posok = 1 ∧ arcsok = 1 ∧ blocksok = 1 ∧ Reals ∧
    .log 8 - 2 * lx ≤ b ∧ True) : Upper b := by
  obtain ⟨a, b, c, d, e, R, hb, -⟩ := h
  --> a : skelok = 1;  b : meetok = 1;  c : posok = 1;  d : arcsok = 1;  e : blocksok = 1;  R : Reals
  --> hb : Real.log 8 - 2 * lx ≤ b✝  ⊢ Upper b✝
  obtain ⟨_⟩ := exists_root
  --> val✝ : Root
  obtain ⟨K, K0, h⟩ := Y_le a b c d e R
  --> K : ℕ;  K0 : 0 < K
  --> h : ∀ᶠ (n : ℕ) in atTop, Y (↑n, ↑n + 1) (n * (n + 1) + 1) [] (List.map (It.any 1) (wall n)) ≤ ex⁻¹ ^ n ^ 2 * ↑K ^ (9 * K * n)
  refine wall_upper (c := -lx) (C := 9 * K * .log K) (by simpa [X] using root_fr.2.1) (by linarith) (h.mono fun n h => ?_)
  --> n : ℕ
  --> h : Y (↑n, ↑n + 1) (n * (n + 1) + 1) [] (List.map (It.any 1) (wall n)) ≤ ex⁻¹ ^ n ^ 2 * ↑K ^ (9 * K * n)
  --> ⊢ ↑(Y (↑n, ↑n + 1) (n * (n + 1) + 1) [] (List.map (It.any 1) (wall n))) ≤ Real.exp (-lx * ↑n ^ 2 + 9 * ↑K * Real.log ↑K * ↑n)
  grw [h, ← Real.log_le_iff_le_exp (by simp [ex, K0, Real.exp_pos])]
  --> ⊢ Real.log ↑(ex⁻¹ ^ n ^ 2 * ↑K ^ (9 * K * n)) ≤ -lx * ↑n ^ 2 + 9 * ↑K * Real.log ↑K * ↑n
  simp [ex, Real.log_mul, K0.ne']
  --> ⊢ lx * ↑n ^ 2 + (-(↑n ^ 2 * lx) + 9 * ↑K * ↑n * Real.log ↑K) ≤ 9 * ↑K * Real.log ↑K * ↑n
  linarith

end
end Up

end

theorem main : Facts → Upper (3.27193624) :=
  Up.cert_upper
```
